# Orientation of a cold polar molecule in an electric field: bounds proved in Lean

## Problem

I want a rigorous lower bound on how well an electric field orients a cold polar molecule: the thermal mean of cos θ, where θ is the angle between its dipole and the field. The molecule is a linear rigid rotor, with H = J² − F cos θ in units of its rotational constant. The dipole times the field is F = 5, and the temperature is T = 2 in the same units, so the rotation is far from classical. The mean is in the Gibbs state, exp(−H/T) / Tr exp(−H/T). The known value, from my own diagonalization in spherical harmonics, is 0.538600338501.

Please use a thermal bootstrap, as Fawzi, Fawzi and Scalet did, with no diagonalization of H and no estimate of its partition function. It has only commutation relations, the positivity of matrices of moments, and the correlation inequalities that a Gibbs state obeys, such as the balance of energy and entropy of Roepstorff, Araki and Sewell. I want the tightest bound that this approach can give.

## Result

The exact value is 0.538600338501312232684281807778513148521164417194997485452326545253547687326266… The proved lower and upper bounds agree to 2476 decimal places. The bounds differ by 2.6e-2477 of the upper one. The known value quoted above is only approximate. The proof may go beyond the method asked for, which alone could give a much weaker bound.

## The claim in Lean 4

```lean
import Mathlib

open MeasureTheory

abbrev Space := EuclideanSpace ℝ (Fin 3)

/-- The dipole times the electric field, in units of the rotational constant. -/
noncomputable def field : ℝ := 5

/-- The temperature, in units of the rotational constant. -/
noncomputable def temperature : ℝ := 2

/-- The integral over the unit sphere. -/
noncomputable def overSphere (f : Space → ℝ) : ℝ :=
  ∫ n, f n.1 ∂(volume : Measure Space).toSphere

/-- Component `k` of n × ∇, which is i times the angular momentum. Indices are taken modulo 3. -/
noncomputable def turn (k : Fin 3) (ψ : Space → ℝ) (n : Space) : ℝ :=
  n (k + 1) * fderiv ℝ ψ n (EuclideanSpace.single (k + 2) 1) -
    n (k + 2) * fderiv ℝ ψ n (EuclideanSpace.single (k + 1) 1)

/-- On the unit sphere this is J² - field × cos θ, and depends only on the values of `ψ` there. -/
noncomputable def hamiltonian (ψ : Space → ℝ) (n : Space) : ℝ :=
  -(∑ k, turn k (turn k ψ) n) - field * n 2 * ψ n

/-- On the unit sphere, the `ψ a` are a complete orthonormal set of eigenfunctions, with energies `E a`. -/
structure IsEigenbasis (E : ℕ → ℝ) (ψ : ℕ → Space → ℝ) : Prop where
  smooth : ∀ a, ContDiff ℝ (⊤ : ℕ∞) (ψ a)
  eigen : ∀ a n, ‖n‖ = 1 → hamiltonian (ψ a) n = E a * ψ a n
  orthonormal : ∀ a b, overSphere (ψ a * ψ b) = if a = b then 1 else 0
  complete : ∀ f, Continuous f → HasSum (fun a => overSphere (ψ a * f) ^ 2) (overSphere (f * f))
  /-- Every such set has a finite partition function, so a proof may assume that. -/
  summable : ∀ β : ℝ, 0 < β → Summable fun a => Real.exp (-β * E a)

def Claim (bound : ℝ) : Prop :=
  ∀ E ψ, IsEigenbasis E ψ →
    bound ≤ (∑' a, Real.exp (-E a / temperature) * overSphere fun n => n 2 * ψ a n ^ 2) /
      ∑' a, Real.exp (-E a / temperature)
```

## Numerical facts

These assertions were checked in ball arithmetic. The proof assumes them, as the proposition `Facts` about exact real numbers, with their definitions in the namespace `Numerics`. A body of `...` stands for an array in the certificate.

```python
# A dual certificate of the thermal bootstrap. solver/README.md explains the names.
bits = 13248
num = real(5)
den = real(1)
F = num / den
T = 2 / 1
center = real(0.538600338501312232684281…(2666 characters))
theta = real(0.00572000)
beta = 1 / T
gamma = beta - theta
FF = F * F

# M sectors J_z = m, and Q pairs of energy-entropy inequalities between neighbouring sectors.
def M() -> Nat: ...
def Q() -> Nat: ...
def degMax() -> Nat: ...
def filtMax() -> Nat: ...
def polyMax() -> Nat: ...
def jobMax() -> Nat: ...
def invMax() -> Nat: ...
def taylorMax() -> Nat: ...
def bigCount() -> Nat: ...
def deg(i: Nat) -> Nat: ...
def filtLen(i: Nat) -> Nat: ...
def order(i: Nat) -> Nat: ...
def taylorLen(i: Nat) -> Nat: ...
def invLen(i: Nat) -> Nat: ...
def link(i: Nat) -> Nat: ...
def flip(i: Nat) -> Nat: ...
def chiAt(i: Nat) -> Nat: ...
def filtAt(i: Nat) -> Nat: ...
def sigmaAt(i: Nat) -> Nat: ...
def rhoAt(i: Nat) -> Nat: ...
def floorAt(i: Nat) -> Nat: ...
def start(i: Nat) -> Nat: ...
def power(i: Nat) -> Nat: ...
def sign(i: Nat) -> Nat: ...
def limb(i: Nat) -> Nat: ...
def cen(i: Nat) -> Real: ...
def rad(i: Nat) -> Real: ...
def step(i: Nat) -> Real: ...

def lam(x: Real) -> Real:
    return x * (x + 1)

# Pair q has the probes 2 q, in sector link(q), and 2 q + 1, in the next sector.
def sec(p: Nat) -> Nat:
    return link(p // 2) + p % 2

def mate(p: Nat) -> Nat:
    return p + 1 - 2 * (p % 2)

def side(p: Nat) -> Nat:
    return 2 * link(p // 2) + p % 2

def sideMu(b: Nat) -> Real:
    return real(b // 2) + 1 if b % 2 == 1 else -real(b // 2)

def polyLen(m: Nat) -> Nat:
    return 2 * filtLen(m) - 2 + 2 * deg(m)

def node(j: Nat) -> Real:
    return -real(j // 2) if j % 2 == 0 else real(j // 2) + 1

def slope(m: Nat) -> Real:
    return beta * rad(m)

# ---- Hints. The proof assumes nothing about how these are computed. ----
@table(215)
def word(i: Nat) -> Real:
    return 1 / real(2) ** (64 * i)

@table(bigCount())
def big(j: Nat) -> Real:
    return (1 - 2 * real(sign(j))) * sum(limb(start(j) + i) * word(i) for i in range(start(j + 1) - start(j))) * (real(2) ** power(j) / real(2) ** 100000)

@table(M(), degMax() + 1)
def chi(m: Nat, k: Nat) -> Real:
    return big(chiAt(m) + k) if k < deg(m) else (1 if k == deg(m) else 0)

@table(M(), 2, degMax())
def sigma(m: Nat, r: Nat, k: Nat) -> Real:
    return big(sigmaAt(2 * m + r) + k) if k < deg(m) else 0

@table(M(), degMax() + 1)
def graeffe0(m: Nat, k: Nat) -> Real:
    return chi(m, deg(m) - k) if k <= deg(m) else 0

@table(M(), degMax() + 1)
def mirror0(m: Nat, k: Nat) -> Real:
    return graeffe0(m, k) if k % 2 == 0 else -graeffe0(m, k)

@table(M(), degMax() + 1)
def graeffe1(m: Nat, k: Nat) -> Real:
    return mirror0(m, k) * graeffe0(m, k) + 2 * sum(mirror0(m, k - 1 - i) * graeffe0(m, k + 1 + i) for i in range(min(k, deg(m) - k)))

# Left out here: 104 repetitive lines, which define mirror1, graeffe2, mirror2, graeffe3, mirror3, graeffe4, mirror4, graeffe5, mirror5, graeffe6, mirror6, graeffe7 and more.

@table(M(), 1)
def series14(m: Nat, k: Nat) -> Real:
    return 1

@table(M(), max(invMax() + degMax(), 8 * (taylorMax() + degMax())) // 8192 + 1)
def series13(m: Nat, k: Nat) -> Real:
    return sum(mirror13(m, 2 * i + k % 2) * series14(m, k // 2 - i) for i in range((min(k, deg(m)) + 2 - k % 2) // 2)) if k <= max(invLen(m) + deg(m), 8 * (taylorLen(m) + deg(m))) // 8192 else 0

# Left out here: 40 repetitive lines, which define series12, series11, series10, series9, series8, series7, series6, series5, series4, series3.

@table(M(), (invMax() + degMax()) // 4 + 1)
def series2(m: Nat, k: Nat) -> Real:
    return sum(mirror2(m, 2 * i + k % 2) * series3(m, k // 2 - i) for i in range((min(k, deg(m)) + 2 - k % 2) // 2)) if k <= (invLen(m) + deg(m)) // 4 else 0

@table(M(), (invMax() + degMax()) // 2 + 1)
def series1(m: Nat, k: Nat) -> Real:
    return sum(mirror1(m, 2 * i + k % 2) * series2(m, k // 2 - i) for i in range((min(k, deg(m)) + 2 - k % 2) // 2)) if k <= (invLen(m) + deg(m)) // 2 else 0

@table(M(), (invMax() + degMax()) // 1 + 1)
def series0(m: Nat, k: Nat) -> Real:
    return sum(mirror0(m, 2 * i + k % 2) * series1(m, k // 2 - i) for i in range((min(k, deg(m)) + 2 - k % 2) // 2)) if k <= (invLen(m) + deg(m)) // 1 else 0

@table(M(), invMax() + degMax() + 1)
def inv(m: Nat, k: Nat) -> Real:
    return series0(m, k + 1 - deg(m)) if deg(m) <= k + 1 and k <= invLen(m) + deg(m) else 0

@table(M(), degMax() + 1)
def chiP(m: Nat, k: Nat) -> Real:
    return graeffe3(m, deg(m) - k)

@table(M(), taylorMax() + degMax() + 1)
def invP(m: Nat, k: Nat) -> Real:
    return series3(m, k + 1 - deg(m)) if deg(m) <= k + 1 and k <= taylorLen(m) + deg(m) else 0

# ---- The sizes fit, and the tangent points (the zeros of chi) lie in the window |y| <= 1. ----
@table(jobMax(), jobMax())
def pascal(j: Nat, k: Nat) -> Real:
    return 1 if k == 0 else (0 if j == 0 else pascal(j - 1, k - 1) + pascal(j - 1, k))

assert 0 < F and 0 < T and 0 < theta and theta <= 0.5 and 0 < gamma
assert all(link(q) + 1 < M() for q in range(Q()))
assert all(0 < deg(m) and 0 < filtLen(m) and 0 < rad(m) and 0 < step(m) and chi(m, deg(m)) == 1 and cen(m) - rad(m) <= lam(m) - F
           and deg(m) <= order(m) and order(m) < invLen(m) and 8 * deg(m) < invLen(m) and polyLen(m) <= invLen(m)
           and 2 * slope(m) <= 8 * taylorLen(m) for m in range(M()))
assert all(polyLen(sec(mate(p))) < invLen(sec(p)) for p in range(2 * Q()))
assert all(0 < sum(pascal(k + i, k) * chi(m, k + i) for i in range(deg(m) + 1 - k))
           and 0 < sum(pascal(k + i, k) * ((-1) ** (k + i + deg(m)) * chi(m, k + i)) for i in range(deg(m) + 1 - k))
           for m in range(M()) for k in range(deg(m) + 1))

@table(jobMax(), jobMax())
def signed(j: Nat, k: Nat) -> Real:
    return (-1) ** (j - k) * pascal(j, k)

@table(jobMax(), jobMax())
def stirling(j: Nat, k: Nat) -> Real:
    return (real(1) if k == 0 else 0) if j == 0 else (0 if k == 0 else stirling(j - 1, k - 1)) - node(j - 1) * stirling(j - 1, k)

@table(jobMax())
def fact(k: Nat) -> Real:
    return prod(real(i) + 1 for i in range(k))

@table(M(), jobMax())
def stretch(m: Nat, k: Nat) -> Real:
    return (rad(m) / step(m)) ** k

@table(jobMax() + 2)
def couple(d: Nat) -> Real:
    return d * (1 - real(d)) * FF

# ---- Positivity: the moments of J-^k cos^d J+^k make L_order and V_order nearly null. ----
@table(M(), jobMax())
def nullCoef(j: Nat, d: Nat) -> Real:
    return 1 if d == order(j) else real(0)

@table(M(), jobMax())
def nullLam(j: Nat, d: Nat) -> Real:
    return lam(real(j) + d)

def nullSumL(j: Nat, e: Real, d: Nat, b0: Real, b1: Real, b2: Real) -> Real:
    return b0 + b1 + b2 if d == 0 else nullSumL(j, e, d - 1, nullCoef(j, d - 1) + b1 + (nullLam(j, d - 1) - e) * b0, b2, couple(d - 1) * b0)

def nullSumV(j: Nat, e: Real, d: Nat, a0: Real, a1: Real, a2: Real, b0: Real, b1: Real, b2: Real) -> Real:
    c = b0 - a0
    s = nullLam(j, d - 1) - e
    return b0 + b1 + b2 if d == 0 else nullSumV(j, e, d - 1, nullCoef(j, d - 1) + a1 + s * a0, a2, couple(d - 1) * a0, b1 + s * c, b2, couple(d - 1) * c)

@table(M(), jobMax())
def nullLVal(j: Nat, k: Nat) -> Real:
    return nullSumL(j, cen(j) + step(j) * (real(k) - (order(j) + 1 - 1) // 2), order(j) + 1, 0, 0, 0) if k < order(j) + 1 else 0

@table(M(), jobMax())
def nullLDiff(j: Nat, k: Nat) -> Real:
    return sum(signed(k, i) * nullLVal(j, i + ((order(j) + 1 - 1) // 2 - k // 2)) for i in range(k + 1)) / fact(k) if k < order(j) + 1 else 0

@table(M(), jobMax())
def nullL(j: Nat, k: Nat) -> Real:
    return sum(nullLDiff(j, k + i) * stirling(k + i, k) for i in range(order(j) + 1 - k)) * stretch(j, k) if k < order(j) + 1 else 0

@table(M(), jobMax())
def nullAVal(j: Nat, k: Nat) -> Real:
    return nullSumV(j, cen(j) + step(j) * (real(k) - (order(j) + 1 - 1) // 2), order(j) + 1, 0, 0, 0, 0, 0, 0) if k < order(j) + 1 else 0

@table(M(), jobMax())
def nullADiff(j: Nat, k: Nat) -> Real:
    return sum(signed(k, i) * nullAVal(j, i + ((order(j) + 1 - 1) // 2 - k // 2)) for i in range(k + 1)) / fact(k) if k < order(j) + 1 else 0

@table(M(), jobMax())
def nullA(j: Nat, k: Nat) -> Real:
    return sum(nullADiff(j, k + i) * stirling(k + i, k) for i in range(order(j) + 1 - k)) * stretch(j, k) if k < order(j) + 1 else 0

@table(M(), jobMax())
def nullB(j: Nat, k: Nat) -> Real:
    return -F / rad(j) * ((real(k) + 1) * nullL(j, k + 1)) if k < order(j) + 1 - 1 else 0

@table(M())
def nullNorm(j: Nat) -> Real:
    return sum(abs(nullA(j, i)) for i in range(order(j) + 1)) + sum(abs(nullB(j, i)) for i in range(order(j) + 1 - 1))

@table(M(), degMax())
def nullRAMom(j: Nat, k: Nat) -> Real:
    return sum(nullA(j, i) * inv(j, i + k) for i in range(order(j) + 1)) if k < deg(j) else 0

@table(M(), degMax())
def nullRA(j: Nat, k: Nat) -> Real:
    return sum(chi(j, k + i + 1) * nullRAMom(j, i) for i in range(deg(j) - k)) if k < deg(j) else 0

@table(M(), degMax())
def nullRBMom(j: Nat, k: Nat) -> Real:
    return sum(nullB(j, i) * inv(j, i + k) for i in range(order(j) + 1 - 1)) if k < deg(j) else 0

@table(M(), degMax())
def nullRB(j: Nat, k: Nat) -> Real:
    return sum(chi(j, k + i + 1) * nullRBMom(j, i) for i in range(deg(j) - k)) if k < deg(j) else 0

@table(M())
def nullBound(m: Nat) -> Real:
    return (2 * F) ** order(m) * prod(1 + max(cen(m) + rad(m) + F - lam(real(m) + k) + real(k) ** 2 / 4, 0) / F for k in range(order(m)))

# A hint.
@table(M(), jobMax())
def cofactor(m: Nat, k: Nat) -> Real:
    return sum(nullL(m, k + deg(m) + i) * series0(m, i) for i in range(order(m) + 1 - deg(m) - k))

@table(M(), jobMax())
def cofactorShift(m: Nat, k: Nat) -> Real:
    return (-1) ** (k + deg(m)) * sum(pascal(k + i, k) * cofactor(m, k + i) for i in range(order(m) + 1 - deg(m) - k))

assert all(0 < cofactorShift(m, k) for m in range(M()) for k in range(order(m) + 1 - deg(m)))

@table(M())
def chiBound(m: Nat) -> Real:
    return (nullBound(m) + sum(abs(nullL(m, k) - sum(cofactor(m, i + (k + 1 - (deg(m) + 1))) * chi(m, k - (i + (k + 1 - (deg(m) + 1)))) for i in range(min(order(m) + 1 - deg(m), k + 1) - (k + 1 - (deg(m) + 1))))) for k in range(order(m) + 1))) / cofactorShift(m, 0)

@table(M())
def eta(m: Nat) -> Real:
    return sum(abs((real(1) if k == 0 else 0) - sum(chi(m, k + i + 1) * inv(m, i) for i in range(deg(m) - k))) for k in range(deg(m))) + sum(chiBound(m) * abs(inv(m, k)) + abs(sum(chi(m, i) * inv(m, k + i) for i in range(deg(m) + 1))) for k in range(invLen(m)))

# ---- The slopes exp(-beta s) of the tangents, as a polynomial modulo chi. ----
@table(M(), 8 * degMax() + 1)
def spread(m: Nat, k: Nat) -> Real:
    return chiP(m, k // 8) if k % 8 == 0 else 0

@table(M(), degMax())
def spreadRMom(m: Nat, k: Nat) -> Real:
    return sum(spread(m, i) * inv(m, i + k) for i in range(8 * deg(m) + 1)) if k < deg(m) else 0

@table(M(), degMax())
def spreadR(m: Nat, k: Nat) -> Real:
    return sum(chi(m, k + i + 1) * spreadRMom(m, i) for i in range(deg(m) - k)) if k < deg(m) else 0

@table(M())
def chiPBound(m: Nat) -> Real:
    return sum(abs(spreadR(m, i)) for i in range(deg(m))) + eta(m) * sum(abs(spread(m, i)) for i in range(8 * deg(m) + 1))

@table(M())
def etaP(m: Nat) -> Real:
    return sum(abs((real(1) if k == 0 else 0) - sum(chiP(m, k + i + 1) * invP(m, i) for i in range(deg(m) - k))) for k in range(deg(m))) + sum(chiPBound(m) * abs(invP(m, k)) + abs(sum(chiP(m, i) * invP(m, k + i) for i in range(deg(m) + 1))) for k in range(taylorLen(m)))

@table(M(), taylorMax() + degMax())
def lifted(m: Nat, k: Nat) -> Real:
    return slope(m) ** (8 * k) * invP(m, k) if k < taylorLen(m) + deg(m) else 0

@table(8 * taylorMax())
def octet(j: Nat) -> Real:
    return prod(real(j) + i + 1 for i in range(8))

def taylor(m: Nat, j: Nat) -> Real:
    return exp(-beta * cen(m)) * (-slope(m)) ** j / factorial(j)

def horner(m: Nat, r: Nat, k: Nat, i: Nat) -> Real:
    return 0 if i == 0 else (horner(m, r, k, i - 1) + lifted(m, i - 1 + k)) * octet(8 * (i - 1) + r)

@table(M(), 8)
def last(m: Nat, r: Nat) -> Real:
    return taylor(m, 8 * taylorLen(m) + r) / slope(m) ** (8 * taylorLen(m))

@table(M(), 8, degMax())
def partMom(m: Nat, r: Nat, k: Nat) -> Real:
    return last(m, r) * horner(m, r, k, taylorLen(m)) / slope(m) ** (8 * k) if k < deg(m) else 0

@table(M(), 8, degMax())
def part(m: Nat, r: Nat, k: Nat) -> Real:
    return sum(chiP(m, k + i + 1) * partMom(m, r, i) for i in range(deg(m) - k)) if k < deg(m) else 0

@table(M(), 8 * degMax())
def merged(m: Nat, k: Nat) -> Real:
    return part(m, k % 8, k // 8)

@table(M(), degMax())
def fallMom(m: Nat, k: Nat) -> Real:
    return sum(merged(m, i) * inv(m, i + k) for i in range(8 * deg(m))) if k < deg(m) else 0

@table(M(), degMax())
def fall(m: Nat, k: Nat) -> Real:
    return sum(chi(m, k + i + 1) * fallMom(m, i) for i in range(deg(m) - k)) if k < deg(m) else 0

@table(M(), 8 * degMax())
def mirrored(m: Nat, k: Nat) -> Real:
    return (-1) ** k * merged(m, k)

@table(M(), degMax())
def riseMom(m: Nat, k: Nat) -> Real:
    return sum(mirrored(m, i) * inv(m, i + k) for i in range(8 * deg(m))) if k < deg(m) else 0

@table(M(), degMax())
def rise(m: Nat, k: Nat) -> Real:
    return sum(chi(m, k + i + 1) * riseMom(m, i) for i in range(deg(m) - k)) if k < deg(m) else 0

@table(M())
def expErr(m: Nat) -> Real:
    return 2 * abs(taylor(m, 8 * taylorLen(m))) + etaP(m) * (exp(-beta * cen(m)) * exp(slope(m))) + eta(m) * sum(abs(merged(m, i)) for i in range(8 * deg(m)))

# ---- Neither the derivative of chi nor the coefficient of cos(theta) in the null relation vanishes with chi. ----
@table(M(), degMax())
def dchi(m: Nat, k: Nat) -> Real:
    return (real(k) + 1) * chi(m, k + 1)

@table(M(), 2, degMax())
def divisor(m: Nat, r: Nat, k: Nat) -> Real:
    return dchi(m, k) if r == 0 else nullRB(m, k)

@table(M(), 2, 2 * degMax())
def unityRaw(m: Nat, r: Nat, k: Nat) -> Real:
    return sum(sigma(m, r, i + (k + 1 - (deg(m)))) * divisor(m, r, k - (i + (k + 1 - (deg(m))))) for i in range(min(deg(m), k + 1) - (k + 1 - (deg(m)))))

@table(M(), 2, degMax())
def unityMom(m: Nat, r: Nat, k: Nat) -> Real:
    return sum(unityRaw(m, r, i) * inv(m, i + k) for i in range(2 * deg(m))) if k < deg(m) else 0

@table(M(), 2, degMax())
def unity(m: Nat, r: Nat, k: Nat) -> Real:
    return sum(chi(m, k + i + 1) * unityMom(m, r, i) for i in range(deg(m) - k)) if k < deg(m) else 0

assert all(sum(abs(unity(m, r, i) - (real(1) if i == 0 else 0)) for i in range(deg(m))) + eta(m) * sum(abs(unityRaw(m, r, i)) for i in range(2 * deg(m))) <= 0.5 for m in range(M()) for r in range(2))

@table(M(), 2)
def sigmaNorm(m: Nat, r: Nat) -> Real:
    return 2 * sum(abs(sigma(m, r, i)) for i in range(deg(m)))

# ---- The probes. The Bezout matrix of chi and rho is a probe's matrix of Lagrange multipliers. ----
# A hint: the low-pass filter is the quotient of a normal-ordered power by chi.
@table(M(), jobMax())
def passCoef(j: Nat, d: Nat) -> Real:
    return 1 if d + 1 == filtLen(j) + deg(j) else real(0)

@table(M(), jobMax())
def passLam(j: Nat, d: Nat) -> Real:
    return lam(real(j) + d)

def passSumL(j: Nat, e: Real, d: Nat, b0: Real, b1: Real, b2: Real) -> Real:
    return b0 + b1 + b2 if d == 0 else passSumL(j, e, d - 1, passCoef(j, d - 1) + b1 + (passLam(j, d - 1) - e) * b0, b2, couple(d - 1) * b0)

@table(M(), jobMax())
def passLVal(j: Nat, k: Nat) -> Real:
    return passSumL(j, cen(j) + step(j) * (real(k) - (filtLen(j) + deg(j) - 1) // 2), filtLen(j) + deg(j), 0, 0, 0) if k < filtLen(j) + deg(j) else 0

@table(M(), jobMax())
def passLDiff(j: Nat, k: Nat) -> Real:
    return sum(signed(k, i) * passLVal(j, i + ((filtLen(j) + deg(j) - 1) // 2 - k // 2)) for i in range(k + 1)) / fact(k) if k < filtLen(j) + deg(j) else 0

@table(M(), jobMax())
def passL(j: Nat, k: Nat) -> Real:
    return sum(passLDiff(j, k + i) * stirling(k + i, k) for i in range(filtLen(j) + deg(j) - k)) * stretch(j, k) if k < filtLen(j) + deg(j) else 0

@table(M(), filtMax())
def filt(m: Nat, k: Nat) -> Real:
    return big(filtAt(m)) * sum(passL(m, k + deg(m) + i) * series0(m, i) for i in range(filtLen(m) - k))

@table(M(), 2 * degMax())
def plainRaw(m: Nat, k: Nat) -> Real:
    return sum(fall(m, i + (k + 1 - (deg(m)))) * dchi(m, k - (i + (k + 1 - (deg(m))))) for i in range(min(deg(m), k + 1) - (k + 1 - (deg(m)))))

@table(M(), degMax())
def plainMom(m: Nat, k: Nat) -> Real:
    return sum(plainRaw(m, i) * inv(m, i + k) for i in range(2 * deg(m))) if k < deg(m) else 0

@table(M(), degMax())
def plain(m: Nat, k: Nat) -> Real:
    return sum(chi(m, k + i + 1) * plainMom(m, i) for i in range(deg(m) - k)) if k < deg(m) else 0

# A hint.
@table(2 * Q(), degMax())
def rho(p: Nat, k: Nat) -> Real:
    return (big(rhoAt(p) + k) if rhoAt(p) > 0 else plain(sec(p), k)) + big(floorAt(p)) * dchi(sec(p), k) if k < deg(sec(p)) else 0

@table(2 * Q())
def least(p: Nat) -> Real:
    return big(floorAt(p) + 1)

@table(2 * Q(), degMax(), degMax())
def bez(p: Nat, a: Nat, b: Nat) -> Real:
    return (rho(p, b) if a == 0 else (0 if b == 0 else bez(p, a - 1, b - 1)) + chi(sec(p), deg(sec(p)) - a) * rho(p, b) - bez(p, a - 1, deg(sec(p)) - 1) * chi(sec(p), b)) if a < deg(sec(p)) and b < deg(sec(p)) else 0

assert all(0 < least(p) and psd(deg(sec(p)), lambda a, b: bez(p, deg(sec(p)) - 1 - a, b) - (least(p) if a == 0 and b == 0 else 0)) for p in range(2 * Q()))

@table(2 * Q())
def rhoNorm(p: Nat) -> Real:
    return sum(abs(rho(p, i)) for i in range(deg(sec(p))))

@table(2 * Q(), 2 * degMax())
def raisedRaw(p: Nat, k: Nat) -> Real:
    return sum(rise(sec(p), i + (k + 1 - (deg(sec(p))))) * rho(p, k - (i + (k + 1 - (deg(sec(p)))))) for i in range(min(deg(sec(p)), k + 1) - (k + 1 - (deg(sec(p))))))

@table(2 * Q(), degMax())
def raisedMom(p: Nat, k: Nat) -> Real:
    return sum(raisedRaw(p, i) * inv(sec(p), i + k) for i in range(2 * deg(sec(p)))) if k < deg(sec(p)) else 0

@table(2 * Q(), degMax())
def raised(p: Nat, k: Nat) -> Real:
    return sum(chi(sec(p), k + i + 1) * raisedMom(p, i) for i in range(deg(sec(p)) - k)) if k < deg(sec(p)) else 0

@table(2 * Q(), 2 * degMax())
def weightSizeRaw(p: Nat, k: Nat) -> Real:
    return sum(sigma(sec(p), 0, i + (k + 1 - (deg(sec(p))))) * raised(p, k - (i + (k + 1 - (deg(sec(p)))))) for i in range(min(deg(sec(p)), k + 1) - (k + 1 - (deg(sec(p))))))

@table(2 * Q(), degMax())
def weightSizeRMom(p: Nat, k: Nat) -> Real:
    return sum(weightSizeRaw(p, i) * inv(sec(p), i + k) for i in range(2 * deg(sec(p)))) if k < deg(sec(p)) else 0

@table(2 * Q(), degMax())
def weightSizeR(p: Nat, k: Nat) -> Real:
    return sum(chi(sec(p), k + i + 1) * weightSizeRMom(p, i) for i in range(deg(sec(p)) - k)) if k < deg(sec(p)) else 0

@table(2 * Q())
def weightSize(p: Nat) -> Real:
    return 2 * (sum(abs(weightSizeR(p, i)) for i in range(deg(sec(p)))) + eta(sec(p)) * sum(abs(weightSizeRaw(p, i)) for i in range(2 * deg(sec(p)))))

@table(2 * Q())
def weightErr(p: Nat) -> Real:
    return eta(sec(p)) * sum(abs(raisedRaw(p, i)) for i in range(2 * deg(sec(p)))) + expErr(sec(p)) * rhoNorm(p)

@table(2 * Q())
def weightMax(p: Nat) -> Real:
    return exp(2 * beta * cen(sec(p))) * (weightSize(p) + sigmaNorm(sec(p), 0) * weightErr(p))

@table(2 * Q(), 2, 2 * degMax())
def inner(p: Nat, r: Nat, k: Nat) -> Real:
    return sum(dchi(sec(p), i + (k + 1 - (deg(sec(p))))) * rho(p, k - (i + (k + 1 - (deg(sec(p)))))) for i in range(min(deg(sec(p)), k + 1) - (k + 1 - (deg(sec(p)))))) - sum(chi(sec(p), i + (k + 1 - (deg(sec(p)) - 1))) * ((real(k - (i + (k + 1 - (deg(sec(p)) - 1)))) + 1) * rho(p, k - (i + (k + 1 - (deg(sec(p)) - 1))) + 1)) for i in range(min(deg(sec(p)) + 1, k + 1) - (k + 1 - (deg(sec(p)) - 1)))) if r == 0 else slope(sec(p)) * sum(chi(sec(p), i + (k + 1 - (deg(sec(p))))) * rho(p, k - (i + (k + 1 - (deg(sec(p)))))) for i in range(min(deg(sec(p)) + 1, k + 1) - (k + 1 - (deg(sec(p))))))

@table(M(), 2 * filtMax())
def filtSq(m: Nat, k: Nat) -> Real:
    return sum(filt(m, i + (k + 1 - (filtLen(m)))) * filt(m, k - (i + (k + 1 - (filtLen(m))))) for i in range(min(filtLen(m), k + 1) - (k + 1 - (filtLen(m)))))

# Kind 0 is the polynomial of the entropy terms, and kind 1 that of the energy term.
@table(2 * Q(), 2, polyMax())
def poly(p: Nat, r: Nat, k: Nat) -> Real:
    return sum(filtSq(sec(p), i + (k + 1 - (2 * deg(sec(p))))) * inner(p, r, k - (i + (k + 1 - (2 * deg(sec(p)))))) for i in range(min(2 * filtLen(sec(p)) - 1, k + 1) - (k + 1 - (2 * deg(sec(p))))))

# ---- Commutation relations: J-+ G(H) J+- as A(H) + B(H) cos(theta). Job j is kind j % 2 of the mate of probe j // 2. ----
@table(polyMax() + 14)
def whole(d: Nat) -> Real:
    return d * (1 - real(d)) * (num * num)

# Multiplication by (den^2 (H - cen))^j, on the normal-ordered powers.
@table(2 * M() - 2, 7, polyMax() + 12, 20)
def band(b: Nat, j: Nat, d: Nat, r: Nat) -> Real:
    return (1 if j == 0 else (0 if r < 2 else den * den * (lam(sideMu(b) + d) - cen((b + 1) // 2)) * band(b, j - 1, d, r - 2)) - (0 if r < 3 else (0 if d == 0 else den * den * band(b, j - 1, d - 1, r - 3))) + whole(d + 2) * band(b, j - 1, d + 2, r)) if r <= 3 * j and d + 2 * j < polyLen((b + 1) // 2) + 12 else 0

@table(2 * M() - 2, polyMax() // 6 + 1, polyMax() + 12)
def giant(b: Nat, q: Nat, d: Nat) -> Real:
    return (1 if q == 0 else sum(band(b, 6, d, 5 * u + r) * giant(b, q - 1, d + 2 * 6 - (5 * u + r)) for u in range(4) for r in range(5))) if d <= 6 * q and 6 * q < polyLen((b + 1) // 2) else 0

# The coefficient of L_d(H) in (den^2 (H - cen))^k.
def expand(b: Nat, k: Nat, d: Nat) -> Real:
    return sum(band(b, k % 6, d, r) * giant(b, k // 6, d + 2 * (k % 6) - r) for r in range(3 * (k % 6) + 1))

@table(M(), polyMax())
def unscale(m: Nat, k: Nat) -> Real:
    return 1 / (den * den * rad(m)) ** k

@table(4 * Q(), polyMax())
def scaled(j: Nat, k: Nat) -> Real:
    return poly(mate(j // 2), j % 2, k) * unscale(sec(mate(j // 2)), k)

@table(4 * Q())
def jobLen(j: Nat) -> Nat:
    return polyLen(sec(mate(j // 2)))

@table(4 * Q())
def jobSide(j: Nat) -> Nat:
    return side(mate(j // 2))

@table(4 * Q())
def jobSec(j: Nat) -> Nat:
    return sec(j // 2)

@table(4 * Q(), polyMax() + 1)
def ruleCoef(j: Nat, d: Nat) -> Real:
    return 0 if d == 0 else sum(scaled(j, d - 1 + i) * expand(jobSide(j), d - 1 + i, d - 1) for i in range(jobLen(j) - (d - 1))) / d

@table(4 * Q(), polyMax() + 1)
def ruleLam(j: Nat, d: Nat) -> Real:
    return lam(sideMu(jobSide(j)) - 1 + d)

def ruleSumL(j: Nat, e: Real, d: Nat, b0: Real, b1: Real, b2: Real) -> Real:
    return b0 + b1 + b2 if d == 0 else ruleSumL(j, e, d - 1, ruleCoef(j, d - 1) + b1 + (ruleLam(j, d - 1) - e) * b0, b2, couple(d - 1) * b0)

def ruleSumV(j: Nat, e: Real, d: Nat, a0: Real, a1: Real, a2: Real, b0: Real, b1: Real, b2: Real) -> Real:
    c = b0 - a0
    s = ruleLam(j, d - 1) - e
    return b0 + b1 + b2 if d == 0 else ruleSumV(j, e, d - 1, ruleCoef(j, d - 1) + a1 + s * a0, a2, couple(d - 1) * a0, b1 + s * c, b2, couple(d - 1) * c)

@table(4 * Q(), polyMax() + 1)
def ruleLVal(j: Nat, k: Nat) -> Real:
    return ruleSumL(j, cen(jobSec(j)) + step(jobSec(j)) * (real(k) - (jobLen(j) + 1 - 1) // 2), jobLen(j) + 1, 0, 0, 0) if k < jobLen(j) + 1 else 0

@table(4 * Q(), polyMax() + 1)
def ruleLDiff(j: Nat, k: Nat) -> Real:
    return sum(signed(k, i) * ruleLVal(j, i + ((jobLen(j) + 1 - 1) // 2 - k // 2)) for i in range(k + 1)) / fact(k) if k < jobLen(j) + 1 else 0

@table(4 * Q(), polyMax() + 1)
def ruleL(j: Nat, k: Nat) -> Real:
    return sum(ruleLDiff(j, k + i) * stirling(k + i, k) for i in range(jobLen(j) + 1 - k)) * stretch(jobSec(j), k) if k < jobLen(j) + 1 else 0

@table(4 * Q(), polyMax() + 1)
def ruleAVal(j: Nat, k: Nat) -> Real:
    return ruleSumV(j, cen(jobSec(j)) + step(jobSec(j)) * (real(k) - (jobLen(j) + 1 - 1) // 2), jobLen(j) + 1, 0, 0, 0, 0, 0, 0) if k < jobLen(j) + 1 else 0

@table(4 * Q(), polyMax() + 1)
def ruleADiff(j: Nat, k: Nat) -> Real:
    return sum(signed(k, i) * ruleAVal(j, i + ((jobLen(j) + 1 - 1) // 2 - k // 2)) for i in range(k + 1)) / fact(k) if k < jobLen(j) + 1 else 0

@table(4 * Q(), polyMax() + 1)
def ruleA(j: Nat, k: Nat) -> Real:
    return sum(ruleADiff(j, k + i) * stirling(k + i, k) for i in range(jobLen(j) + 1 - k)) * stretch(jobSec(j), k) if k < jobLen(j) + 1 else 0

@table(4 * Q(), polyMax() + 1)
def ruleB(j: Nat, k: Nat) -> Real:
    return -F / rad(jobSec(j)) * ((real(k) + 1) * ruleL(j, k + 1)) if k < jobLen(j) + 1 - 1 else 0

@table(4 * Q())
def ruleNorm(j: Nat) -> Real:
    return sum(abs(ruleA(j, i)) for i in range(jobLen(j) + 1)) + sum(abs(ruleB(j, i)) for i in range(jobLen(j) + 1 - 1))

@table(4 * Q(), degMax())
def ruleRAMom(j: Nat, k: Nat) -> Real:
    return sum(ruleA(j, i) * inv(jobSec(j), i + k) for i in range(jobLen(j) + 1)) if k < deg(jobSec(j)) else 0

@table(4 * Q(), degMax())
def ruleRA(j: Nat, k: Nat) -> Real:
    return sum(chi(jobSec(j), k + i + 1) * ruleRAMom(j, i) for i in range(deg(jobSec(j)) - k)) if k < deg(jobSec(j)) else 0

@table(4 * Q(), degMax())
def ruleRBMom(j: Nat, k: Nat) -> Real:
    return sum(ruleB(j, i) * inv(jobSec(j), i + k) for i in range(jobLen(j) + 1 - 1)) if k < deg(jobSec(j)) else 0

@table(4 * Q(), degMax())
def ruleRB(j: Nat, k: Nat) -> Real:
    return sum(chi(jobSec(j), k + i + 1) * ruleRBMom(j, i) for i in range(deg(jobSec(j)) - k)) if k < deg(jobSec(j)) else 0

# ---- What is left of the sum of all the inequalities. ----
@table(M())
def zetaErr(m: Nat) -> Real:
    return order(m) * nullBound(m) + eta(m) * nullNorm(m)

@table(M())
def zetaNorm(m: Nat) -> Real:
    return sum(abs(nullRB(m, i)) for i in range(deg(m)))

@table(M())
def filtNorm(m: Nat) -> Real:
    return sum(abs(filtSq(m, i)) for i in range(2 * filtLen(m) - 1))

@table(2 * Q())
def nearErr(p: Nat) -> Real:
    return filtNorm(sec(p)) * (slope(sec(p)) * chiBound(sec(p)) * rhoNorm(p) + deg(sec(p)) * weightMax(p) * exp(-beta * (cen(sec(p)) - rad(sec(p)))) * (slope(sec(p)) * chiBound(sec(p))) ** 2)

@table(M(), polyMax() + 1)
def reach(m: Nat, k: Nat) -> Real:
    return factorial(k) / (gamma * rad(m) / 4) ** k

@table(M())
def filtFar(m: Nat) -> Real:
    return sum(abs(sum(pascal(u + i, u) * filtSq(m, u + i) for i in range(2 * filtLen(m) - 1 - u))) * reach(m, u) for u in range(2 * filtLen(m) - 1))

@table(M())
def chiFar(m: Nat) -> Real:
    return sum(abs(sum(pascal(u + i, u) * chi(m, u + i) for i in range(deg(m) + 1 - u))) * reach(m, u) for u in range(deg(m) + 1))

@table(M())
def dchiFar(m: Nat) -> Real:
    return sum(abs(sum(pascal(u + i, u) * dchi(m, u + i) for i in range(deg(m) - u))) * reach(m, u) for u in range(deg(m)))

@table(4 * Q())
def ruleFar(j: Nat) -> Real:
    return sum(abs(sum(pascal(u + i, u) * ruleA(j, u + i) for i in range(jobLen(j) + 1 - u))) * reach(jobSec(j), u) for u in range(jobLen(j) + 1)) + sum(abs(sum(pascal(u + i, u) * ruleB(j, u + i) for i in range(jobLen(j) + 1 - 1 - u))) * reach(jobSec(j), u) for u in range(jobLen(j) + 1 - 1))

@table(2 * Q())
def farNorm(p: Nat) -> Real:
    return weightMax(p) * filtFar(sec(p)) * dchiFar(sec(p)) * (dchiFar(sec(p)) + slope(sec(p)) * chiFar(sec(p)))

@table(2 * Q(), degMax())
def dampedMom(p: Nat, k: Nat) -> Real:
    return sum(poly(p, 0, i) * inv(sec(p), i + k) for i in range(polyLen(sec(p)))) if k < deg(sec(p)) else 0

@table(2 * Q(), degMax())
def damped(p: Nat, k: Nat) -> Real:
    return sum(chi(sec(p), k + i + 1) * dampedMom(p, i) for i in range(deg(sec(p)) - k)) if k < deg(sec(p)) else 0

@table(4 * Q(), 2 * degMax())
def cross(j: Nat, k: Nat) -> Real:
    return sum(nullRB(jobSec(j), i + (k + 1 - (deg(jobSec(j))))) * ruleRA(j, k - (i + (k + 1 - (deg(jobSec(j)))))) for i in range(min(deg(jobSec(j)), k + 1) - (k + 1 - (deg(jobSec(j)))))) - sum(nullRA(jobSec(j), i + (k + 1 - (deg(jobSec(j))))) * ruleRB(j, k - (i + (k + 1 - (deg(jobSec(j)))))) for i in range(min(deg(jobSec(j)), k + 1) - (k + 1 - (deg(jobSec(j))))))

@table(4 * Q(), 3 * degMax())
def flowRaw(j: Nat, k: Nat) -> Real:
    return sum(damped(j // 2, i + (k + 1 - (2 * deg(jobSec(j))))) * cross(j, k - (i + (k + 1 - (2 * deg(jobSec(j)))))) for i in range(min(deg(jobSec(j)), k + 1) - (k + 1 - (2 * deg(jobSec(j))))))

@table(4 * Q(), degMax())
def flowMom(j: Nat, k: Nat) -> Real:
    return sum(flowRaw(j, i) * inv(jobSec(j), i + k) for i in range(3 * deg(jobSec(j)))) if k < deg(jobSec(j)) else 0

@table(4 * Q(), degMax())
def flow(j: Nat, k: Nat) -> Real:
    return sum(chi(jobSec(j), k + i + 1) * flowMom(j, i) for i in range(deg(jobSec(j)) - k)) if k < deg(jobSec(j)) else 0

@table(4 * Q())
def flowErr(j: Nat) -> Real:
    return (nearErr(j // 2) + eta(jobSec(j)) * sum(abs(poly(j // 2, 0, i)) for i in range(polyLen(jobSec(j))))) * (zetaNorm(jobSec(j)) * ruleNorm(j)) + sum(abs(damped(j // 2, i)) for i in range(deg(jobSec(j)))) * (sum(abs(ruleRB(j, i)) for i in range(deg(jobSec(j)))) * zetaErr(jobSec(j)) + zetaNorm(jobSec(j)) * (eta(jobSec(j)) * ruleNorm(j))) + eta(jobSec(j)) * sum(abs(flowRaw(j, i)) for i in range(3 * deg(jobSec(j))))

@table(M(), degMax())
def goal(m: Nat, k: Nat) -> Real:
    return -center * nullRB(m, k) - nullRA(m, k)

@table(M(), 2 * degMax())
def sourceRaw(m: Nat, k: Nat) -> Real:
    return sum(fall(m, i + (k + 1 - (deg(m)))) * goal(m, k - (i + (k + 1 - (deg(m))))) for i in range(min(deg(m), k + 1) - (k + 1 - (deg(m)))))

@table(M(), degMax())
def sourceMom(m: Nat, k: Nat) -> Real:
    return sum(sourceRaw(m, i) * inv(m, i + k) for i in range(2 * deg(m))) if k < deg(m) else 0

@table(M(), degMax())
def source(m: Nat, k: Nat) -> Real:
    return sum(chi(m, k + i + 1) * sourceMom(m, i) for i in range(deg(m) - k)) if k < deg(m) else 0

@table(M())
def sourceErr(m: Nat) -> Real:
    return expErr(m) * (zetaNorm(m) * (1 + abs(center))) + sum(abs(fall(m, i)) for i in range(deg(m))) * zetaErr(m) + eta(m) * sum(abs(sourceRaw(m, i)) for i in range(2 * deg(m)))

def mult(m: Nat) -> Real:
    return real(1) if m == 0 else 2

def orient(p: Nat) -> Real:
    return (-1) ** (p + flip(p // 2))

@table(M(), degMax())
def residue(m: Nat, k: Nat) -> Real:
    return mult(m) * source(m, k) + sum(orient(p) * flow(2 * p, k) if sec(p) == m else 0 for p in range(2 * Q()))

@table(M(), 2 * degMax())
def residueSizeRaw(m: Nat, k: Nat) -> Real:
    return sum(sigma(m, 1, i + (k + 1 - (deg(m)))) * residue(m, k - (i + (k + 1 - (deg(m))))) for i in range(min(deg(m), k + 1) - (k + 1 - (deg(m)))))

@table(M(), degMax())
def residueSizeRMom(m: Nat, k: Nat) -> Real:
    return sum(residueSizeRaw(m, i) * inv(m, i + k) for i in range(2 * deg(m))) if k < deg(m) else 0

@table(M(), degMax())
def residueSizeR(m: Nat, k: Nat) -> Real:
    return sum(chi(m, k + i + 1) * residueSizeRMom(m, i) for i in range(deg(m) - k)) if k < deg(m) else 0

@table(M())
def residueSize(m: Nat) -> Real:
    return 2 * (sum(abs(residueSizeR(m, i)) for i in range(deg(m))) + eta(m) * sum(abs(residueSizeRaw(m, i)) for i in range(2 * deg(m))))

@table(M())
def residueErr(m: Nat) -> Real:
    return mult(m) * sourceErr(m) + sum(flowErr(2 * p) if sec(p) == m else 0 for p in range(2 * Q()))

@table(M())
def residueLow(m: Nat) -> Real:
    return residueSize(m) + sigmaNorm(m, 1) * residueErr(m)

@table(M())
def residueHigh(m: Nat) -> Real:
    return mult(m) * (1 + abs(center)) + sum(farNorm(p) * ruleFar(2 * p) if sec(p) == m else 0 for p in range(2 * Q()))

@table(2 * Q(), 2 * degMax())
def slackSizeRaw(p: Nat, k: Nat) -> Real:
    return sum(sigma(sec(p), 1, i + (k + 1 - (deg(sec(p))))) * flow(2 * p + 1, k - (i + (k + 1 - (deg(sec(p)))))) for i in range(min(deg(sec(p)), k + 1) - (k + 1 - (deg(sec(p))))))

@table(2 * Q(), degMax())
def slackSizeRMom(p: Nat, k: Nat) -> Real:
    return sum(slackSizeRaw(p, i) * inv(sec(p), i + k) for i in range(2 * deg(sec(p)))) if k < deg(sec(p)) else 0

@table(2 * Q(), degMax())
def slackSizeR(p: Nat, k: Nat) -> Real:
    return sum(chi(sec(p), k + i + 1) * slackSizeRMom(p, i) for i in range(deg(sec(p)) - k)) if k < deg(sec(p)) else 0

@table(2 * Q())
def slackSize(p: Nat) -> Real:
    return 2 * (sum(abs(slackSizeR(p, i)) for i in range(deg(sec(p)))) + eta(sec(p)) * sum(abs(slackSizeRaw(p, i)) for i in range(2 * deg(sec(p)))))

@table(2 * Q())
def slackLow(p: Nat) -> Real:
    return slackSize(p) + sigmaNorm(sec(p), 1) * flowErr(2 * p + 1) + nearErr(p) * ruleNorm(2 * p)

@table(2 * Q())
def slackHigh(p: Nat) -> Real:
    return farNorm(p) * ruleFar(2 * p + 1) + farNorm(p) * ruleFar(2 * p)

# An observable below low exp(beta H) in the sector's window, and below high exp(gamma (H - top)) above it, is below this times exp(gamma H).
def cost(m: Nat, low: Real, high: Real) -> Real:
    return abs(low) * exp(theta * (cen(m) + rad(m))) + abs(high) * exp(-gamma * (cen(m) + rad(m)))

# The cubic correlation inequality bounds the mean of exp(gamma H) by this.
growth = exp(gamma / (theta * (1 - 4 / 3 * theta)))
residueCost = sum(cost(m, residueLow(m), residueHigh(m)) for m in range(M()))
slackCost = sum(cost(sec(p), slackLow(p), slackHigh(p)) for p in range(2 * Q()))
tailCost = 2 * (1 + abs(center)) * exp(-gamma * (lam(M()) - F))
error = show((residueCost + tailCost + slackCost) * growth)
# Left out here: 2 repetitive lines.

assert lower <= center - error and center + error < upper
```

The certificate's arrays, by value or by size: chiAt: 108; filtAt: 108; sigmaAt: 216; rhoAt: 220; floorAt: 220; M = 108; Q = 110; link: 110; flip: 110; deg: 108; filtLen: 108; order: 108; taylorLen: 108; invLen: 108; degMax = 127; filtMax = 249; polyMax = 751; invMax = 1017; taylorMax = 1676; bigCount = 33170; jobMax = 883; start: 33171; power: 33170; sign: 33170; limb: 2385283; cen: 108; rad: 108; step: 108.

The calls to `show` printed:

```text
[6.880154408932055803203546e-2478 +/- 1.72e-2503]
```

## Proof

Comments that start with `-->` or `/->` are Lean's own output: what is new in the first goal and its hypotheses before the next tactic, apart from very long entries. In them, … is a subterm that hasn't changed since that goal or hypothesis was last shown.

```lean
/-! ## Parseval's identity, and the algebra of analytic functions of cos θ -/
noncomputable section
namespace Rotor

section Parseval
variable {V ι : Type*} [AddCommGroup V] [Module ℝ V] {B : V →ₗ[ℝ] V →ₗ[ℝ] ℝ} {e : ι → V}

structure ONF (B : V →ₗ[ℝ] V →ₗ[ℝ] ℝ) (e : ι → V) : Prop where
  symm : ∀ u v, B u v = B v u
  pos : ∀ u, 0 ≤ B u u
  one : ∀ i, B (e i) (e i) = 1
  zero : ∀ i j, i ≠ j → B (e i) (e j) = 0

def Full (B : V →ₗ[ℝ] V →ₗ[ℝ] ℝ) (e : ι → V) (g : V) : Prop :=
  ∀ h, HasSum (fun i => B (e i) g * B (e i) h) (B g h)

lemma ONF.bessel (h : ONF B e) (s : Finset ι) (g : V) : ∑ i ∈ s, B (e i) g ^ 2 ≤ B g g := by
  classical
  induction s using Finset.induction_on generalizing g with
  --> ⊢ ∑ i ∈ ∅, (B (e i)) g ^ 2 ≤ (B g) g
  | empty => simpa using h.pos g
  | insert a s ha ih =>
    --> a : ι;  ha : a ∉ s;  ih : ∀ (g : V), ∑ i ∈ s, (B (e i)) g ^ 2 ≤ (B g) g
    --> ⊢ ∑ i ∈ insert a s, (B (e i)) g ^ 2 ≤ (B g) g
    have h1 := ih (g - B (e a) g • e a)
    --> h1 : ∑ i ∈ s, (B (e i)) (g - (B (e a)) g • e a) ^ 2 ≤ (B (g - (B (e a)) g • e a)) (g - (B (e a)) g • e a)
    rw [Finset.sum_congr rfl (g := fun i => B (e i) g ^ 2) (fun i hi => by
      --> i : ι;  hi : i ∈ s  ⊢ (B (e i)) (g - (B (e a)) g • e a) ^ 2 = (B (e i)) g ^ 2
      simp [h.zero i a (fun x => ha (x ▸ hi))])] at h1
    --> h1 : ∑ i ∈ s, (B (e i)) g ^ 2 ≤ (B (g - (B (e a)) g • e a)) (g - (B (e a)) g • e a)
    simp [h.one, h.symm g (e a)] at h1
    --> h1 : ∑ i ∈ s, (B (e i)) g ^ 2 ≤ (B g) g - (B (e a)) g * (B (e a)) g
    rw [Finset.sum_insert ha]; /-> ⊢ (B (e a)) g ^ 2 + ∑ x ∈ s, (B (e x)) g ^ 2 ≤ (B g) g -/ nlinarith

lemma ONF.summable (h : ONF B e) (g : V) : Summable fun i => B (e i) g ^ 2 :=
  summable_of_sum_le (fun _ => sq_nonneg _) (fun s => h.bessel s g)

lemma ONF.le (h : ONF B e) {g : V} {x : ℝ} (hx : HasSum (fun i => B (e i) g ^ 2) x) : x ≤ B g g :=
  hasSum_le_of_sum_le hx (fun s => h.bessel s g)

lemma ONF.full_of_sq (h : ONF B e) {g : V} (hg : HasSum (fun i => B (e i) g ^ 2) (B g g)) :
    Full B e g := by
  intro u
  --> u : V  ⊢ HasSum (fun i => (B (e i)) g * (B (e i)) u) ((B g) u)
  obtain ⟨x, hx⟩ : Summable fun i => B (e i) g * B (e i) u :=
    (((h.summable (g + u)).sub (h.summable (g - u))).div_const 4).congr (fun i => by simp; /-> i : ι  ⊢ (((B (e i)) g + (B (e i)) u) ^ 2 - ((B (e i)) g - (B (e i)) u) ^ 2) / 4 = (B (e i)) g * (B (e i)) u -/ ring)
  obtain ⟨y, hy⟩ := h.summable u
  --> y : ℝ;  hy : HasSum (fun i => (B (e i)) u ^ 2) y
  have key : ∀ t : ℝ, 0 ≤ (B u u - y) * (t * t) + 2 * (B g u - x) * t + 0 := by
    intro t
    --> t : ℝ
    have := h.le (g := g + t • u)
      (((hg.add (hx.mul_left (2 * t))).add (hy.mul_left (t ^ 2))).congr_fun (fun i => by simp; /-> i : ι  ⊢ ((B (e i)) g + t * (B (e i)) u) ^ 2 = (B (e i)) g ^ 2 + 2 * t * ((B (e i)) g * (B (e i)) u) + t ^ 2 * (B (e i)) u ^ 2 -/ ring))
    --> this : (B g) g + 2 * t * x + t ^ 2 * y ≤ (B (g + t • u)) (g + t • u)
    simp [h.symm u g] at this
    --> this : (B g) g + 2 * t * x + t ^ 2 * y ≤ (B g) g + t * (B g) u + t * ((B g) u + t * (B u) u)
    nlinarith
  have := discrim_le_zero key
  --> this : discrim ((B u) u - y) (2 * ((B g) u - x)) 0 ≤ 0
  unfold discrim at this
  --> this : (2 * ((B g) u - x)) ^ 2 - 4 * ((B u) u - y) * 0 ≤ 0
  have h0 : B g u - x = 0 := by nlinarith [sq_nonneg (B g u - x)]
  rwa [sub_eq_zero.1 h0]

lemma Full.add {g g' : V} (h : Full B e g) (h' : Full B e g') : Full B e (g + g') := fun u => by
  --> ⊢ HasSum (fun i => (B (e i)) (g + g') * (B (e i)) u) ((B (g + g')) u)
  simpa [add_mul] using (h u).add (h' u)

lemma Full.smul {g : V} (c : ℝ) (h : Full B e g) : Full B e (c • g) := fun u => by
  --> ⊢ HasSum (fun i => (B (e i)) (c • g) * (B (e i)) u) ((B (c • g)) u)
  simpa [mul_assoc] using (h u).mul_left c

lemma Full.zero : Full B e 0 := fun u => by simp

lemma ONF.full_of_approx (h : ONF B e) {g : V}
    (hg : ∀ ε > 0, ∃ p, Full B e p ∧ B (g - p) (g - p) ≤ ε) : Full B e g := by
  apply h.full_of_sq
  --> ⊢ HasSum (fun i => (B (e i)) g ^ 2) ((B g) g)
  obtain ⟨y, hy⟩ := h.summable g
  --> y : ℝ;  hy : HasSum (fun i => (B (e i)) g ^ 2) y
  suffices B g g ≤ y by rwa [le_antisymm this (h.le hy)]
  apply le_of_forall_pos_le_add
  --> ⊢ ∀ (ε : ℝ), 0 < ε → (B g) g ≤ y + ε
  intro ε hε
  --> ε : ℝ;  hε : 0 < ε
  obtain ⟨p, hp, h1⟩ := hg ε hε
  --> p : V;  hp : Full B e p;  h1 : (B (g - p)) (g - p) ≤ ε
  have h2 := ((hy.sub ((hp g).mul_left 2)).add (hp p)).nonneg
    (fun i => by nlinarith [sq_nonneg (B (e i) g - B (e i) p)])
  --> h2 : 0 ≤ y - 2 * (B p) g + (B p) p
  simp [h.symm g p] at h1
  --> h1 : (B g) g ≤ ε + ((B p) g - (B p) p) + (B p) g
  linarith

end Parseval

def analyticAlg : Subalgebra ℝ (ℝ → ℝ) where
  carrier := {f | ∀ x, AnalyticAt ℝ f x}
  mul_mem' hf hg x := (hf x).mul (hg x)
  add_mem' hf hg x := (hf x).add (hg x)
  algebraMap_mem' _ _ := analyticAt_const

def A : Type := analyticAlg
instance : CommRing A := inferInstanceAs (CommRing analyticAlg)
instance : Algebra ℝ A := inferInstanceAs (Algebra ℝ analyticAlg)

def A.mk (f : ℝ → ℝ) (h : ∀ x, AnalyticAt ℝ f x) : A := (⟨f, h⟩ : analyticAlg)
def val (x : ℝ) : A →ₐ[ℝ] ℝ := (Pi.evalAlgHom ℝ (fun _ => ℝ) x).comp analyticAlg.val
@[simp] lemma val_mk (f h x) : val x (A.mk f h) = f x := rfl
lemma A.ext {f g : A} (h : ∀ x, val x f = val x g) : f = g := Subtype.ext (funext h)
lemma A.analytic (f : A) (x : ℝ) : AnalyticAt ℝ (fun x => val x f) x := Subtype.prop (p := (· ∈ analyticAlg)) f x
@[fun_prop] lemma A.cont (f : A) : Continuous fun x => val x f :=
  continuous_iff_continuousAt.2 fun x => (f.analytic x).continuousAt

def z : A := A.mk id fun _ => analyticAt_id
@[simp] lemma val_z (x) : val x z = x := rfl
def C : ℝ →+* A := algebraMap ℝ A
@[simp] lemma val_C (x c) : val x (C c) = c := rfl
lemma smul_C (c : ℝ) (f : A) : c • f = C c * f := Algebra.smul_def c f

def D : A →ₗ[ℝ] A where
  toFun f := A.mk (deriv fun x => val x f) fun x => (f.analytic x).deriv
  map_add' f g := A.ext fun x => by
    --> ⊢ (val x) (A.mk (deriv fun x => (val x) (f + g)) ⋯) = (val x) (A.mk (deriv fun x => (val x) f) ⋯ + A.mk (deriv fun x => (val x) g) ⋯)
    simpa using deriv_fun_add (f.analytic x).differentiableAt (g.analytic x).differentiableAt
  map_smul' c f := A.ext fun x => by simp

lemma A.hasDeriv (f : A) (x : ℝ) : HasDerivAt (fun x => val x f) (val x (D f)) x :=
  (f.analytic x).differentiableAt.hasDerivAt

@[simp] lemma D_mul (f g : A) : D (f * g) = D f * g + f * D g := A.ext fun x => by
  --> ⊢ (val x) (D (f * g)) = (val x) (D f * g + f * D g)
  have h := (f.hasDeriv x).mul (g.hasDeriv x)
  --> h : HasDerivAt ((fun x => (val x) f) * fun x => (val x) g) ((val x) (D f) * (val x) g + (val x) f * (val x) (D g)) x
  simpa using ((f * g).hasDeriv x).unique h
@[simp] lemma D_C (c : ℝ) : D (C c) = 0 := A.ext fun x => by
  --> ⊢ (val x) (D (C c)) = (val x) 0
  simpa using ((C c).hasDeriv x).unique (hasDerivAt_const x c)
@[simp] lemma D_z : D z = 1 := A.ext fun x => by
  --> ⊢ (val x) (D z) = (val x) 1
  simpa using (z.hasDeriv x).unique (hasDerivAt_id x)
@[simp] lemma D_nat (n : ℕ) : D (n : A) = 0 := by simpa using D_C n
@[simp] lemma D_one : D 1 = 0 := by simpa using D_nat 1
@[simp] lemma D_ofNat (n : ℕ) [n.AtLeastTwo] : D (ofNat(n) : A) = 0 := D_nat n

def I : A →ₗ[ℝ] ℝ where
  toFun f := ∫ x in (-1 : ℝ)..1, val x f
  map_add' f g := by
    --> ⊢ ∫ (x : ℝ) in -1..1, (val x) (f + g) = (∫ (x : ℝ) in -1..1, (val x) f) + ∫ (x : ℝ) in -1..1, (val x) g
    simpa using intervalIntegral.integral_add (f.cont.intervalIntegrable _ _) (g.cont.intervalIntegrable _ _)
  map_smul' c f := by simp

lemma I_def (f : A) : I f = ∫ x in (-1 : ℝ)..1, val x f := rfl
lemma I_C (c : ℝ) (f : A) : I (C c * f) = c * I f := by rw [← smul_C]; /-> ⊢ I (c • f) = c * I f -/ simp

lemma I_D (f : A) : I (D ((1 - z * z) * f)) = 0 := by
  rw [I_def, intervalIntegral.integral_eq_sub_of_hasDerivAt (fun x _ => A.hasDeriv _ x)
    ((A.cont _).intervalIntegrable _ _)]
  --> ⊢ (val 1) ((1 - z * z) * f) - (val (-1)) ((1 - z * z) * f) = 0
  simp

/-- Integration by parts. -/
lemma I_parts {f g : A} (u : A) (h : f = g + D ((1 - z * z) * u)) : I f = I g := by
  rw [h, map_add, I_D, add_zero]

def W (m : ℕ) : A := (1 - z * z) ^ m
lemma W_succ (m : ℕ) : W (m + 1) = (1 - z * z) * W m := pow_succ' _ _
@[simp] lemma val_W (x m) : val x (W m) = (1 - x * x) ^ m := by simp [W]

lemma D_W (m : ℕ) : (1 - z * z) * D (W m) = -2 * m * z * W m := by
  induction m with
  --> ⊢ (1 - z * z) * D (W 0) = -2 * ↑0 * z * W 0
  | zero => simp [W]
  --> ih : (1 - z * z) * D (W m) = -2 * ↑m * z * W m
  --> ⊢ (1 - z * z) * D (W (m + 1)) = -2 * ↑(m + 1) * z * W (m + 1)
  | succ m ih => simp [W_succ]; /-> ⊢ (1 - z * z) * ((-z + -z) * W m + (1 - z * z) * D (W m)) = -(2 * (↑m + 1) * z * ((1 - z * z) * W m)) -/ linear_combination (1 - z * z) * ih

lemma D_W_succ (m : ℕ) : D (W (m + 1)) = -2 * (m + 1) * z * W m := by
  simp [W_succ]; /-> ⊢ (-z + -z) * W m + (1 - z * z) * D (W m) = -(2 * (↑m + 1) * z * W m) -/ linear_combination D_W m

/-- The inner product in the sector J_z = m. -/
def B (m : ℕ) : A →ₗ[ℝ] A →ₗ[ℝ] ℝ :=
  LinearMap.mk₂ ℝ (fun f g => I (W m * f * g)) (by simp [mul_add, add_mul]) (by simp)
    (by simp [mul_add]) (by simp)

lemma B_def (m f g) : B m f g = I (W m * f * g) := rfl
lemma B_symm (m f g) : B m f g = B m g f := by simp only [B_def]; congr 1; /-> ⊢ W m * f * g = W m * g * f -/ ring
lemma B_mul (m u f g) : B m (u * f) g = B m f (u * g) := by simp only [B_def]; congr 1; /-> ⊢ W m * (u * f) * g = W m * f * (u * g) -/ ring
lemma B_succ (m f g) : B (m + 1) f g = B m f ((1 - z * z) * g) := by
  simp only [B_def, W_succ]; congr 1; /-> ⊢ (1 - z * z) * W m * f * g = W m * f * ((1 - z * z) * g) -/ ring

lemma IW_mono (m : ℕ) {f g : A} (h : ∀ x, |x| ≤ 1 → val x f ≤ val x g) : I (W m * f) ≤ I (W m * g) := by
  refine intervalIntegral.integral_mono_on (by norm_num) ((A.cont _).intervalIntegrable _ _)
    ((A.cont _).intervalIntegrable _ _) fun x hx => ?_
  --> x : ℝ;  hx : x ∈ Set.Icc (-1) 1  ⊢ (val x) (W m * f) ≤ (val x) (W m * g)
  simp only [map_mul, val_W]
  --> ⊢ (1 - x * x) ^ m * (val x) f ≤ (1 - x * x) ^ m * (val x) g
  exact mul_le_mul_of_nonneg_left (h x (abs_le.2 hx)) (pow_nonneg (by nlinarith [hx.1, hx.2]) _)

lemma B_pos (m f) : 0 ≤ B m f f := by
  simpa [B_def, mul_assoc] using IW_mono m (f := 0) (g := f * f) (fun x _ => by simp [mul_self_nonneg])

lemma B_abs (m f) {u : A} (h : ∀ x, |x| ≤ 1 → |val x u| ≤ 1) : |B m f (u * f)| ≤ B m f f := by
  have h1 := IW_mono m (f := f * (u * f)) (g := f * f) (fun x hx => by
    --> x : ℝ;  hx : |x| ≤ 1  ⊢ (val x) (f * (u * f)) ≤ (val x) (f * f)
    simp; /-> ⊢ (val x) f * ((val x) u * (val x) f) ≤ (val x) f * (val x) f -/ nlinarith [abs_le.1 (h x hx), mul_self_nonneg (val x f)])
  --> h1 : I (W m * (f * (u * f))) ≤ I (W m * (f * f))
  have h2 := IW_mono m (g := f * (u * f)) (f := -(f * f)) (fun x hx => by
    --> x : ℝ;  hx : |x| ≤ 1  ⊢ (val x) (-(f * f)) ≤ (val x) (f * (u * f))
    simp; /-> ⊢ -((val x) f * (val x) f) ≤ (val x) f * ((val x) u * (val x) f) -/ nlinarith [abs_le.1 (h x hx), mul_self_nonneg (val x f)])
  --> h2 : I (W m * -(f * f)) ≤ I (W m * (f * (u * f)))
  simp only [B_def, mul_assoc]
  --> ⊢ |I (W m * (f * (u * f)))| ≤ I (W m * (f * f))
  exact abs_le.2 ⟨by simpa using h2, h1⟩

def lam (x : ℝ) : ℝ := x * (x + 1)

/-- The lowering operator into sector μ. The raising operator is `D`. -/
def Jm (μ : ℝ) : A →ₗ[ℝ] A :=
  LinearMap.mulLeft ℝ (2 * (C μ + 1) * z) - LinearMap.mulLeft ℝ (1 - z * z) ∘ₗ D
lemma Jm_def (μ f) : Jm μ f = 2 * (C μ + 1) * z * f - (1 - z * z) * D f := rfl

/-- The Hamiltonian in sector μ. -/
def H (F μ : ℝ) : A →ₗ[ℝ] A := Jm μ ∘ₗ D + lam μ • LinearMap.id - F • LinearMap.mulLeft ℝ z
lemma H_def (F μ f) : H F μ f = Jm μ (D f) + lam μ • f - F • (z * f) := rfl
lemma H_eq (F μ f) : H F μ f =
    2 * (C μ + 1) * z * D f - (1 - z * z) * D (D f) + C μ * (C μ + 1) * f - C F * (z * f) := by
  simp [H_def, Jm_def, smul_C, lam]

lemma B_Jm (m : ℕ) (f g) : B m f (Jm m g) = B (m + 1) (D f) g := by
  apply I_parts (-(W m * f * g))
  --> ⊢ W m * f * (Jm ↑m) g = W (m + 1) * D f * g + D ((1 - z * z) * -(W m * f * g))
  simp [Jm_def, W_succ]
  --> ⊢ W m * f * (2 * (↑m + 1) * z * g - (1 - z * z) * D g) = (1 - z * z) * W m * D f * g + (-((1 - z * z) * ((D (W m) * f + W m * D f) * g + W m * f * D g)) + -((-z + -z) * (W m * f * g)))
  linear_combination f * g * D_W m

lemma B_H (F) (m : ℕ) (f g) :
    B m f (H F m g) = B (m + 1) (D f) (D g) + lam m * B m f g - F * B m f (z * g) := by
  simp [H_def, B_Jm]

lemma B_H_symm (F) (m : ℕ) (f g) : B m f (H F m g) = B m (H F m f) g := by
  rw [B_symm m _ g, B_H, B_H, B_symm _ (D g), B_symm _ g, B_symm _ g, B_mul]

/-- A joint eigenbasis of H and J_z, with J_z = `sec` ≥ 0, which defines the Gibbs state. -/
structure States (F : ℝ) where
  σ : Type
  sec : σ → ℕ
  E : σ → ℝ
  f : σ → A
  eigen : ∀ i, H F (sec i) (f i) = E i • f i
  one : ∀ i, B (sec i) (f i) (f i) = 1
  zero : ∀ i j, sec j = sec i → i ≠ j → B (sec i) (f i) (f j) = 0
  full : ∀ m a b, HasSum (fun j => if sec j = m then B m (f j) a * B m (f j) b else 0) (B m a b)
  summable : ∀ β : ℝ, 0 < β → Summable fun i => Real.exp (-β * E i)
  surj : Function.Surjective sec

def mult (m : ℕ) : ℝ := if m = 0 then 1 else 2
def States.ζ {F} (S : States F) (i : S.σ) : ℝ := B (S.sec i) (S.f i) (z * S.f i)
def States.mean {F} (S : States F) (β : ℝ) : ℝ :=
  (∑' i, Real.exp (-β * S.E i) * (mult (S.sec i) * S.ζ i)) / ∑' i, Real.exp (-β * S.E i) * mult (S.sec i)

end Rotor
end

/-! ## An eigenbasis exists

This is needed only to give the Gibbs state a meaning, and so for the upper bound. It is not constructive,
and no number in the bound comes from it. -/
noncomputable section
namespace Rotor
open scoped RealInnerProductSpace

section
variable {X : Type} [NormedAddCommGroup X] [InnerProductSpace ℝ X] [CompleteSpace X]

lemma compact_basis (K : X →L[ℝ] X) (hc : IsCompactOperator K) (hs : IsSelfAdjoint K) :
    ∃ (ι : Type) (ψ : HilbertBasis ι ℝ X) (μ : ι → ℝ), ∀ i, K (ψ i) = μ i • ψ i := by
  have hsym := hs.isSymmetric
  --> hsym : (↑K).IsSymmetric
  have : ∀ μ : ℝ, CompleteSpace (Module.End.eigenspace (K : X →ₗ[ℝ] X) μ) := fun μ =>
    (ContinuousLinearMap.isClosed_eigenspace K μ).completeSpace_coe
  choose w b _ using fun μ : ℝ => exists_hilbertBasis ℝ (Module.End.eigenspace (K : X →ₗ[ℝ] X) μ)
  --> w : (μ : ℝ) → Set ↥(Module.End.eigenspace (↑K) μ)
  --> b : (μ : ℝ) → HilbertBasis ↑(w μ) ℝ ↥(Module.End.eigenspace (↑K) μ)
  --> x✝ : ∀ (μ : ℝ), ⇑(b μ) = Subtype.val
  have ho := hsym.orthogonalFamily_eigenspaces.orthonormal_sigma_orthonormal (fun μ => (b μ).orthonormal)
  --> ho : Orthonormal ℝ fun a => (Module.End.eigenspace (↑K) a.fst).subtypeₗᵢ ((b a.fst) a.snd)
  refine ⟨_, HilbertBasis.mkOfOrthogonalEqBot ho ?_, fun i => i.1, fun i => ?_⟩
  --> ⊢ (Submodule.span ℝ (Set.range fun a => (Module.End.eigenspace (↑K) a.fst).subtypeₗᵢ ((b a.fst) a.snd)))ᗮ = ⊥
  · rw [eq_bot_iff, ← ContinuousLinearMap.orthogonalComplement_iSup_eigenspaces_eq_bot hc hsym,
      ← Submodule.iInf_orthogonal]
    --> ⊢ … ≤ ⨅ i, (Module.End.eigenspace (↑K) i)ᗮ
    intro x hx
    --> x : X
    --> hx : x ∈ (Submodule.span ℝ (Set.range fun a => (Module.End.eigenspace (↑K) a.fst).subtypeₗᵢ ((b a.fst) a.snd)))ᗮ
    --> ⊢ x ∈ ⨅ i, (Module.End.eigenspace (↑K) i)ᗮ
    rw [Submodule.mem_iInf]
    --> ⊢ ∀ (i : ℝ), x ∈ (Module.End.eigenspace (↑K) i)ᗮ
    intro μ u hu
    --> μ : ℝ;  u : X;  hu : u ∈ Module.End.eigenspace (↑K) μ  ⊢ ⟪u, x⟫ = 0
    have h1 := ((b μ).hasSum_repr ⟨u, hu⟩).mapL ((innerSL ℝ x).comp (Submodule.subtypeL _))
    --> h1 : HasSum (fun b_1 => ((innerSL ℝ) x ∘SL (Module.End.eigenspace (↑K) μ).subtypeL) (↑((b μ).repr ⟨u, hu⟩) b_1 • (b μ) b_1)) (((innerSL ℝ) x ∘SL (Module.End.eigenspace (↑K) μ).subtypeL) ⟨u, hu⟩)
    have h2 : ∀ i, ⟪x, (b μ i : X)⟫ = 0 := fun i => by
      --> i : ↑(w μ)  ⊢ ⟪x, ↑((b μ) i)⟫ = 0
      rw [real_inner_comm]; /-> ⊢ ⟪↑((b μ) i), x⟫ = 0 -/ exact hx _ (Submodule.subset_span ⟨⟨μ, i⟩, rfl⟩)
    simp [h2] at h1
    --> h1 : HasSum (fun b => 0) ⟪x, u⟫
    rw [real_inner_comm]; /-> ⊢ ⟪x, u⟫ = 0 -/ exact h1.unique hasSum_zero
  --> i : (i : ℝ) × ↑(w i)
  --> ⊢ K ((HilbertBasis.mkOfOrthogonalEqBot ho ⋯) i) = (fun i => i.fst) i • (HilbertBasis.mkOfOrthogonalEqBot ho ⋯) i
  · simpa using Module.End.mem_eigenspace_iff.1 (b i.1 i.2).2

lemma row_operator (e : HilbertBasis ℕ ℝ X) (v : ℕ → X) (r : ℕ → ℝ) (hr : Summable r) (hv : ∀ k, ‖v k‖ ≤ r k) :
    ∃ S : X →L[ℝ] X, IsCompactOperator S ∧ ‖S‖ ≤ ∑' k, r k ∧ ∀ k x, ⟪e k, S x⟫ = ⟪v k, x⟫ := by
  let t : ℕ → X →L[ℝ] X := fun k => (innerSL ℝ (v k)).smulRight (e k)
  have ht : ∀ k, ‖t k‖ ≤ r k := fun k => by simpa [t, e.orthonormal.1 k] using hv k
  have hs : Summable t := Summable.of_norm_bounded hr ht
  refine ⟨∑' k, t k, ?_, tsum_of_norm_bounded hr.hasSum ht, fun k x => ?_⟩
  --> ⊢ IsCompactOperator ⇑(∑' (k : ℕ), t k)
  · refine isCompactOperator_of_tendsto hs.hasSum (Filter.Eventually.of_forall fun s => ?_)
    --> s : Finset ℕ  ⊢ IsCompactOperator ⇑(∑ b ∈ s, t b)
    refine (compactOperator (RingHom.id ℝ) X X).sum_mem fun k _ => ?_
    --> k : ℕ;  x✝ : k ∈ s  ⊢ t k ∈ compactOperator (RingHom.id ℝ) X X
    exact (isCompactOperator_of_locallyCompactSpace_dom (innerSL ℝ (v k))).clm_comp
      (ContinuousLinearMap.toSpanSingleton ℝ (e k))
  --> k : ℕ;  x : X  ⊢ ⟪e k, (∑' (k : ℕ), t k) x⟫ = ⟪v k, x⟫
  · have h1 := hs.hasSum.mapL ((innerSL ℝ (e k)).comp (ContinuousLinearMap.apply ℝ X x))
    --> h1 : HasSum (fun b => ((innerSL ℝ) (e k) ∘SL (ContinuousLinearMap.apply ℝ X) x) (t b)) (((innerSL ℝ) (e k) ∘SL (ContinuousLinearMap.apply ℝ X) x) (∑' (b : ℕ), t b))
    refine h1.unique ((hasSum_ite_eq k ⟪v k, x⟫).congr_fun fun j => ?_)
    --> j : ℕ
    --> ⊢ ((innerSL ℝ) (e k) ∘SL (ContinuousLinearMap.apply ℝ X) x) (t j) = if j = k then ⟪v k, x⟫ else 0
    by_cases h : j = k
    --> h : j = k
    · simp [t, h, e.orthonormal.1 k]
    --> h : ¬j = k
    · simp [t, h, e.orthonormal.2 (Ne.symm h)]

omit [CompleteSpace X] in
lemma basis_ext (e : HilbertBasis ℕ ℝ X) {x y : X} (h : ∀ k, ⟪e k, x⟫ = ⟪e k, y⟫) : x = y :=
  e.repr.injective (by ext k; /-> k : ℕ  ⊢ ↑(e.repr x) k = ↑(e.repr y) k -/ simpa [e.repr_apply_apply] using h k)

lemma selfAdjoint_of (e : HilbertBasis ℕ ℝ X) (P : X →L[ℝ] X) (h : ∀ k j, ⟪e k, P (e j)⟫ = ⟪e j, P (e k)⟫) :
    IsSelfAdjoint P := by
  have h1 : ∀ k, star P (e k) = P (e k) := fun k => basis_ext e fun j => by
    --> k j : ℕ  ⊢ ⟪e j, (star P) (e k)⟫ = ⟪e j, P (e k)⟫
    rw [ContinuousLinearMap.star_eq_adjoint, ContinuousLinearMap.adjoint_inner_right, real_inner_comm, h]
  ext x
  --> x : X  ⊢ (star P) x = P x
  refine basis_ext e fun k => ?_
  --> k : ℕ  ⊢ ⟪e k, (star P) x⟫ = ⟪e k, P x⟫
  rw [ContinuousLinearMap.star_eq_adjoint, ContinuousLinearMap.adjoint_inner_right, ← h1,
    ContinuousLinearMap.star_eq_adjoint, ContinuousLinearMap.adjoint_inner_left]

lemma perturbed_basis (e : HilbertBasis ℕ ℝ X) (l : ℕ → ℝ) (hl : ∀ k : ℕ, (k : ℝ) ^ 2 ≤ l k) (v : ℕ → X) (c : ℝ)
    (hv : ∀ k, ‖v k‖ ≤ c) (hs : ∀ k j, ⟪v k, e j⟫ = ⟪v j, e k⟫) :
    ∃ (ι : Type) (ψ : HilbertBasis ι ℝ X) (E : ι → ℝ), ∀ i k, (l k - E i) * ⟪e k, ψ i⟫ = ⟪v k, ψ i⟫ := by
  have hc : 0 ≤ c := (norm_nonneg _).trans (hv 0)
  let g : ℕ → ℝ := fun k => 2 * (1 / (k : ℝ) ^ 2)
  have hg : Summable g := (Real.summable_one_div_nat_pow.2 one_lt_two).mul_left 2
  obtain ⟨N, hN, hN1⟩ := (((tendsto_sum_nat_add fun k => g k * c).eventually (gt_mem_nhds one_pos)).and
    (Filter.eventually_gt_atTop 0)).exists
  --> N : ℕ;  hN : ∑' (k : ℕ), g (k + N) * c < 1;  hN1 : 0 < N
  have hg' := (summable_nat_add_iff N).2 hg
  --> hg' : Summable fun n => g (n + N)
  have hp : ∀ k, 0 < l k + N ^ 2 := fun k => by have := (sq_nonneg _).trans (hl k); /-> k : ℕ;  this : 0 ≤ l k  ⊢ 0 < l k + ↑N ^ 2 -/ positivity
  obtain ⟨r, hr⟩ : ∃ r : ℕ → ℝ, ∀ k, r k = 1 / (l k + N ^ 2) := ⟨_, fun _ => rfl⟩
  have hr0 : ∀ k, 0 < r k := fun k => by rw [hr]; /-> k : ℕ  ⊢ 0 < 1 / (l k + ↑N ^ 2) -/ exact one_div_pos.2 (hp k)
  have hrg : ∀ k, |r k| ≤ g (k + N) := fun k => by
    --> k : ℕ  ⊢ |r k| ≤ g (k + N)
    rw [abs_of_pos (hr0 k), hr]
    --> ⊢ 1 / (l k + ↑N ^ 2) ≤ g (k + N)
    simp only [g, mul_one_div]
    --> ⊢ 1 / (l k + ↑N ^ 2) ≤ 2 / ↑(k + N) ^ 2
    rw [div_le_div_iff₀ (hp k) (by positivity)]
    --> ⊢ 1 * ↑(k + N) ^ 2 ≤ 2 * (l k + ↑N ^ 2)
    push_cast; /-> ⊢ 1 * (↑k + ↑N) ^ 2 ≤ 2 * (l k + ↑N ^ 2) -/ nlinarith [hl k, sq_nonneg ((k : ℝ) - N)]
  obtain ⟨R, hRc, -, hR⟩ := row_operator e (fun k => r k • e k) _ hg'
    (fun k => by simpa [norm_smul, e.orthonormal.1 k] using hrg k)
  --> R : X →L[ℝ] X;  hRc : IsCompactOperator ⇑R;  hR : ∀ (k : ℕ) (x : X), ⟪e k, R x⟫ = ⟪r k • e k, x⟫
  obtain ⟨S, -, hSn, hS⟩ := row_operator e (fun k => r k • v k) _ (hg'.mul_right c) (fun k => by
    --> k : ℕ  ⊢ ‖r k • v k‖ ≤ g (k + N) * c
    rw [norm_smul]; /-> ⊢ ‖r k‖ * ‖v k‖ ≤ g (k + N) * c -/ exact mul_le_mul (hrg k) (hv k) (norm_nonneg _) ((abs_nonneg _).trans (hrg k)))
  --> S : X →L[ℝ] X;  hSn : ‖S‖ ≤ ∑' (k : ℕ), g (k + N) * c
  --> hS : ∀ (k : ℕ) (x : X), ⟪e k, S x⟫ = ⟪r k • v k, x⟫
  simp only [real_inner_smul_left] at hR hS
  --> hR : ∀ (k : ℕ) (x : X), ⟪e k, R x⟫ = r k * ⟪e k, x⟫
  --> hS : ∀ (k : ℕ) (x : X), ⟪e k, S x⟫ = r k * ⟪v k, x⟫
  have ho := orthonormal_iff_ite.1 e.orthonormal
  --> ho : ∀ (i j : ℕ), ⟪e i, e j⟫ = if i = j then 1 else 0
  have hRe : ∀ j, R (e j) = r j • e j := fun j => basis_ext e fun k => by
    --> j k : ℕ  ⊢ ⟪e k, R (e j)⟫ = ⟪e k, r j • e j⟫
    rw [hR, real_inner_smul_right, ho]; /-> ⊢ (r k * if k = j then 1 else 0) = r j * if k = j then 1 else 0 -/ split_ifs with h <;> simp [h]
  have s1 : IsSelfAdjoint R := selfAdjoint_of e _ fun k j => by
    --> k j : ℕ  ⊢ ⟪e k, R (e j)⟫ = ⟪e j, R (e k)⟫
    rw [hR, hRe, real_inner_smul_right, real_inner_comm]
  have s2 : IsSelfAdjoint (S * R) := selfAdjoint_of e _ fun k j => by
    --> k j : ℕ  ⊢ ⟪e k, (S * R) (e j)⟫ = ⟪e j, (S * R) (e k)⟫
    change ⟪e k, S (R (e j))⟫ = ⟪e j, S (R (e k))⟫
    simp only [hS, hRe, real_inner_smul_right, hs k j]; /-> ⊢ r k * (r j * ⟪v j, e k⟫) = r j * (r k * ⟪v j, e k⟫) -/ ring
  obtain ⟨U, hU⟩ : ∃ U : (X →L[ℝ] X)ˣ, U.1 = 1 - S := ⟨Units.oneSub S (hSn.trans_lt hN), rfl⟩
  have s3 : IsSelfAdjoint (U.1 * R) := by rw [hU, sub_mul, one_mul]; /-> ⊢ IsSelfAdjoint (R - S * R) -/ exact s1.sub s2
  have s4 : IsSelfAdjoint (U⁻¹.1 * R) := by
    have := s3.conjugate U⁻¹.1
    --> this : IsSelfAdjoint (↑U⁻¹ * (↑U * R) * star ↑U⁻¹)
    rwa [← s3.star_eq, mul_assoc, ← star_mul, Units.inv_mul_cancel_left, s1.star_eq] at this
  obtain ⟨ι, ψ, μ, hψ⟩ := compact_basis (U⁻¹.1 * R) (hRc.clm_comp U⁻¹.1) s4
  --> ι : Type;  ψ : HilbertBasis ι ℝ X;  μ : ι → ℝ;  hψ : ∀ (i : ι), (↑U⁻¹ * R) (ψ i) = μ i • ψ i
  have key : ∀ i k, r k * ⟪e k, ψ i⟫ = μ i * (⟪e k, ψ i⟫ - r k * ⟪v k, ψ i⟫) := fun i k => by
    --> i : ι;  k : ℕ  ⊢ r k * ⟪e k, ψ i⟫ = μ i * (⟪e k, ψ i⟫ - r k * ⟪v k, ψ i⟫)
    have h1 : (U.1 * (U⁻¹.1 * R)) (ψ i) = U.1 (μ i • ψ i) := congrArg U.1 (hψ i)
    rw [Units.mul_inv_cancel_left, hU] at h1
    --> h1 : R (ψ i) = (1 - S) (μ i • ψ i)
    rw [← hR, h1]; /-> ⊢ ⟪e k, (1 - S) (μ i • ψ i)⟫ = μ i * (⟪e k, ψ i⟫ - r k * ⟪v k, ψ i⟫) -/ simp [real_inner_smul_right, inner_sub_right, hS]
  refine ⟨ι, ψ, fun i => 1 / μ i - N ^ 2, fun i k => ?_⟩
  --> i : ι;  k : ℕ  ⊢ (l k - (fun i => 1 / μ i - ↑N ^ 2) i) * ⟪e k, ψ i⟫ = ⟪v k, ψ i⟫
  have h0 : μ i ≠ 0 := fun h => ψ.orthonormal.ne_zero i (basis_ext e fun k => by
    --> h : μ i = 0  ⊢ ⟪e k, ψ i⟫ = ⟪e k, 0⟫
    simpa [h, (hr0 k).ne'] using key i k)
  have h1 := key i k
  --> h1 : r k * ⟪e k, ψ i⟫ = μ i * (⟪e k, ψ i⟫ - r k * ⟪v k, ψ i⟫)
  have h2 := (hp k).ne'
  --> h2 : l k + ↑N ^ 2 ≠ 0
  rw [hr] at h1
  --> h1 : 1 / (l k + ↑N ^ 2) * ⟪e k, ψ i⟫ = μ i * (⟪e k, ψ i⟫ - 1 / (l k + ↑N ^ 2) * ⟪v k, ψ i⟫)
  field_simp at h1 ⊢
  --> h1 : ⟪e k, ψ i⟫ = μ i * ((l k + ↑N ^ 2) * ⟪e k, ψ i⟫ - ⟪v k, ψ i⟫)
  --> ⊢ ⟪e k, ψ i⟫ * (l k * μ i - (1 - ↑N ^ 2 * μ i)) = μ i * ⟪v k, ψ i⟫
  linarith

end

lemma jacobi_basis (l b : ℕ → ℝ) (hl : ∀ k : ℕ, (k : ℝ) ^ 2 ≤ l k) (F : ℝ) (hb : ∀ k, |b k| ≤ F) (h0 : b 0 = 0) :
    ∃ (ι : Type) (ψ : ι → ℕ → ℝ) (E : ι → ℝ),
      (∀ i k, (l k - E i) * ψ i k = b (k + 1) * ψ i (k + 1) + b k * ψ i (k - 1)) ∧
      (∀ i, HasSum (fun k => ψ i k ^ 2) 1) ∧ (∀ i j, i ≠ j → HasSum (fun k => ψ i k * ψ j k) 0) ∧
      (∀ k, HasSum (fun i => ψ i k ^ 2) 1) := by
  have e : HilbertBasis ℕ ℝ (lp (fun _ : ℕ => ℝ) 2) := default
  --> e : HilbertBasis ℕ ℝ ↥(lp (fun x => ℝ) 2)
  have ho := orthonormal_iff_ite.1 e.orthonormal
  --> ho : ∀ (i j : ℕ), ⟪e i, e j⟫ = if i = j then 1 else 0
  obtain ⟨ι, ψ, E, h⟩ := perturbed_basis e l hl (fun k => b (k + 1) • e (k + 1) + b k • e (k - 1)) (F + F)
    (fun k => (norm_add_le _ _).trans (by
      --> k : ℕ  ⊢ ‖b (k + 1) • e (k + 1)‖ + ‖b k • e (k - 1)‖ ≤ F + F
      simpa [norm_smul, e.orthonormal.1 _] using add_le_add (hb (k + 1)) (hb k)))
    (fun k j => by
      --> k j : ℕ
      --> ⊢ ⟪b (k + 1) • e (k + 1) + b k • e (k - 1), e j⟫ = ⟪b (j + 1) • e (j + 1) + b j • e (j - 1), e k⟫
      have : ∀ k j, b k * (if k - 1 = j then (1 : ℝ) else 0) = b (j + 1) * (if j + 1 = k then 1 else 0) := by
        rintro (_ | k) j
        --> ⊢ (b 0 * if 0 - 1 = j then 1 else 0) = b (j + 1) * if j + 1 = 0 then 1 else 0
        · simp [h0]
        --> ⊢ (b (k + 1) * if k + 1 - 1 = j then 1 else 0) = b (j + 1) * if j + 1 = k + 1 then 1 else 0
        · by_cases h : k = j
          --> h : k = j
          · simp [h]
          --> h : ¬k = j
          · simp [h, Ne.symm h]
      simp only [inner_add_left, real_inner_smul_left, ho, this]; /-> ⊢ ((b (k + 1) * if k + 1 = j then 1 else 0) + b (j + 1) * if j + 1 = k then 1 else 0) = (b (j + 1) * if j + 1 = k then 1 else 0) + b (k + 1) * if k + 1 = j then 1 else 0 -/ ring)
  --> ι : Type;  ψ : HilbertBasis ι ℝ ↥(lp (fun x => ℝ) 2);  E : ι → ℝ
  --> h : ∀ (i : ι) (k : ℕ), (l k - E i) * ⟪e k, ψ i⟫ = ⟪b (k + 1) • e (k + 1) + b k • e (k - 1), ψ i⟫
  refine ⟨ι, fun i k => ⟪e k, ψ i⟫, E, fun i k => ?_, fun i => ?_, fun i j hij => ?_, fun k => ?_⟩
  --> i : ι;  k : ℕ
  --> ⊢ (l k - E i) * (fun i k => ⟪e k, ψ i⟫) i k = b (k + 1) * (fun i k => ⟪e k, ψ i⟫) i (k + 1) + b k * (fun i k => ⟪e k, ψ i⟫) i (k - 1)
  · simpa only [inner_add_left, real_inner_smul_left] using h i k
  --> i : ι  ⊢ HasSum (fun k => (fun i k => ⟪e k, ψ i⟫) i k ^ 2) 1
  · simpa [real_inner_comm (ψ i), ψ.orthonormal.1 i, sq] using e.hasSum_inner_mul_inner (ψ i) (ψ i)
  --> i j : ι;  hij : i ≠ j
  --> ⊢ HasSum (fun k => (fun i k => ⟪e k, ψ i⟫) i k * (fun i k => ⟪e k, ψ i⟫) j k) 0
  · simpa [real_inner_comm (ψ i), ψ.orthonormal.2 hij] using e.hasSum_inner_mul_inner (ψ i) (ψ j)
  --> k : ℕ  ⊢ HasSum (fun i => (fun i k => ⟪e k, ψ i⟫) i k ^ 2) 1
  · simpa [real_inner_comm (e k), e.orthonormal.1 k, sq] using ψ.hasSum_inner_mul_inner (e k) (e k)

section
variable {l b ψ : ℕ → ℝ} {F E : ℝ} (hb : ∀ k, |b k| ≤ F)
  (h : ∀ k, (l k - E) * ψ k = b (k + 1) * ψ (k + 1) + b k * ψ (k - 1)) (h1 : HasSum (fun k => ψ k ^ 2) 1)
include hb h

lemma jacobi_abs (k) : |l k - E| * |ψ k| ≤ F * (|ψ (k + 1)| + |ψ (k - 1)|) := by
  rw [← abs_mul, h, mul_add]
  --> ⊢ |b (k + 1) * ψ (k + 1) + b k * ψ (k - 1)| ≤ F * |ψ (k + 1)| + F * |ψ (k - 1)|
  refine (abs_add_le _ _).trans ?_
  --> ⊢ |b (k + 1) * ψ (k + 1)| + |b k * ψ (k - 1)| ≤ F * |ψ (k + 1)| + F * |ψ (k - 1)|
  rw [abs_mul, abs_mul]
  --> ⊢ |b (k + 1)| * |ψ (k + 1)| + |b k| * |ψ (k - 1)| ≤ F * |ψ (k + 1)| + F * |ψ (k - 1)|
  gcongr <;> apply hb

include h1

lemma jacobi_decay (hF : 0 < F) (hl : ∀ k : ℕ, (k : ℝ) ^ 2 ≤ l k) (G : ℝ) (hG : 0 < G) :
    Summable fun k => |ψ k| * G ^ k := by
  obtain ⟨N, hN⟩ := exists_nat_ge (E + 4 * F * G)
  --> N : ℕ;  hN : E + 4 * F * G ≤ ↑N
  have key : ∀ j k, N + j ≤ k → |ψ k| ≤ (1 / (2 * G)) ^ j := by
    intro j
    --> j : ℕ  ⊢ ∀ (k : ℕ), N + j ≤ k → |ψ k| ≤ (1 / (2 * G)) ^ j
    induction j with
    --> ⊢ ∀ (k : ℕ), N + 0 ≤ k → |ψ k| ≤ (1 / (2 * G)) ^ 0
    | zero => intro k _; /-> k : ℕ;  a✝ : N + 0 ≤ k -/ simpa using le_hasSum h1 k (fun _ _ => sq_nonneg _)
    | succ j ih =>
      --> ih : ∀ (k : ℕ), N + j ≤ k → |ψ k| ≤ (1 / (2 * G)) ^ j
      --> ⊢ ∀ (k : ℕ), N + (j + 1) ≤ k → |ψ k| ≤ (1 / (2 * G)) ^ (j + 1)
      intro k hk
      --> k : ℕ;  hk : N + (j + 1) ≤ k
      have h2 : (N : ℝ) ≤ k ^ 2 := by exact_mod_cast (by nlinarith : N ≤ k ^ 2)
      have h3 : 4 * F * G * |ψ k| ≤ F * ((1 / (2 * G)) ^ j + (1 / (2 * G)) ^ j) := by
        refine le_trans ?_ ((jacobi_abs hb h k).trans ?_)
        --> ⊢ 4 * F * G * |ψ k| ≤ |l k - E| * |ψ k|
        · gcongr; /-> ⊢ 4 * F * G ≤ |l k - E| -/ linarith [le_abs_self (l k - E), hl k]
        --> ⊢ F * (|ψ (k + 1)| + |ψ (k - 1)|) ≤ F * ((1 / (2 * G)) ^ j + (1 / (2 * G)) ^ j)
        · gcongr <;> apply ih <;> omega
      rw [pow_succ, mul_one_div, le_div_iff₀ (by positivity)]
      --> ⊢ |ψ k| * (2 * G) ≤ (1 / (2 * G)) ^ j
      nlinarith
  rw [← summable_nat_add_iff N]
  --> ⊢ Summable fun n => |ψ (n + N)| * G ^ (n + N)
  refine Summable.of_nonneg_of_le (fun _ => by positivity) (fun j => ?_) (summable_geometric_two.mul_right (G ^ N))
  --> j : ℕ  ⊢ |ψ (j + N)| * G ^ (j + N) ≤ (1 / 2) ^ j * G ^ N
  calc _ ≤ (1 / (2 * G)) ^ j * G ^ (j + N) := by gcongr; apply key; /-> ⊢ N + j ≤ j + N -/ omega
    _ = _ := by rw [pow_add, ← mul_assoc, ← mul_pow]; congr 2; /-> ⊢ 1 / (2 * G) * G = 1 / 2 -/ field_simp

lemma jacobi_finite {β s : ℝ} (hβ : 0 < β) (hs : HasSum (fun k => Real.exp (-β * (l k - 2 * F)) * ψ k ^ 2) s) :
    Real.exp (-β * E) ≤ s := by
  have hF : 0 ≤ F := (abs_nonneg _).trans (hb 0)
  have h2 : HasSum (fun k => ψ (k + 1) ^ 2) (1 - ψ 0 ^ 2) := by simpa using (hasSum_nat_add_iff' 1).2 h1
  have h3 : HasSum (fun k => ψ (k - 1) ^ 2) (1 + ψ 0 ^ 2) := (hasSum_nat_add_iff' 1).1 (by simpa using h1)
  have h4 := (h1.add ((h1.sub ((h2.add h3).div_const 2)).mul_left (β * F))).mul_left (Real.exp (-β * E))
  --> h4 : HasSum (fun i => Real.exp (-β * E) * (ψ i ^ 2 + β * F * (ψ i ^ 2 - (ψ (i + 1) ^ 2 + ψ (i - 1) ^ 2) / 2))) (Real.exp (-β * E) * (1 + β * F * (1 - (1 - ψ 0 ^ 2 + (1 + ψ 0 ^ 2)) / 2)))
  refine le_trans (le_of_eq (by ring)) (hasSum_le (fun k => ?_) h4 hs)
  --> k : ℕ
  --> ⊢ Real.exp (-β * E) * (ψ k ^ 2 + β * F * (ψ k ^ 2 - (ψ (k + 1) ^ 2 + ψ (k - 1) ^ 2) / 2)) ≤ Real.exp (-β * (l k - 2 * F)) * ψ k ^ 2
  have h5 : (l k - E) * ψ k ^ 2 ≤ F * (ψ k ^ 2 + (ψ (k + 1) ^ 2 + ψ (k - 1) ^ 2) / 2) :=
    calc _ ≤ |l k - E| * |ψ k| * |ψ k| := by rw [mul_assoc, ← sq, sq_abs]; gcongr; /-> ⊢ l k - E ≤ |l k - E| -/ apply le_abs_self
      _ ≤ F * (|ψ (k + 1)| + |ψ (k - 1)|) * |ψ k| := mul_le_mul_of_nonneg_right (jacobi_abs hb h k) (abs_nonneg _)
      _ ≤ _ := by
        rw [mul_assoc, ← sq_abs (ψ k), ← sq_abs (ψ (k + 1)), ← sq_abs (ψ (k - 1))]; gcongr
        --> ⊢ (|ψ (k + 1)| + |ψ (k - 1)|) * |ψ k| ≤ |ψ k| ^ 2 + (|ψ (k + 1)| ^ 2 + |ψ (k - 1)| ^ 2) / 2
        nlinarith [sq_nonneg (|ψ k| - |ψ (k + 1)|), sq_nonneg (|ψ k| - |ψ (k - 1)|)]
  rw [show -β * (l k - 2 * F) = -β * E + -β * (l k - E - 2 * F) by ring, Real.exp_add, mul_assoc (Real.exp _)]
  --> ⊢ … ≤ Real.exp (-β * E) * (Real.exp (-β * (l k - E - 2 * F)) * ψ k ^ 2)
  gcongr
  --> ⊢ ψ k ^ 2 + … ≤ Real.exp (-β * (l k - E - 2 * F)) * ψ k ^ 2
  nlinarith [mul_le_mul_of_nonneg_right (Real.add_one_le_exp (-β * (l k - E - 2 * F))) (sq_nonneg (ψ k)),
    mul_le_mul_of_nonneg_left h5 hβ.le]

end
end Rotor
end

noncomputable section
namespace Rotor

def geg (m : ℕ) : ℕ → A
  | 0 => 1
  | k + 1 => (k + 2 * m + 1) * z * geg m k - (1 - z * z) * D (geg m k)

lemma geg_ode (m k : ℕ) :
    2 * (m + 1) * z * D (geg m k) - (1 - z * z) * D (D (geg m k)) = k * (k + 2 * m + 1) * geg m k := by
  induction k with
  --> ⊢ 2 * (↑m + 1) * z * D (geg m 0) - (1 - z * z) * D (D (geg m 0)) = ↑0 * (↑0 + 2 * ↑m + 1) * geg m 0
  | zero => simp [geg]
  | succ k ih =>
    --> ih : 2 * (↑m + 1) * z * D (geg m k) - (1 - z * z) * D (D (geg m k)) = ↑k * (↑k + 2 * ↑m + 1) * geg m k
    --> ⊢ 2 * (↑m + 1) * z * D (geg m (k + 1)) - (1 - z * z) * D (D (geg m (k + 1))) = ↑(k + 1) * (↑(k + 1) + 2 * ↑m + 1) * geg m (k + 1)
    have h := congrArg D ih
    --> h : D (2 * (↑m + 1) * z * D (geg m k) - (1 - z * z) * D (D (geg m k))) = D (↑k * (↑k + 2 * ↑m + 1) * geg m k)
    simp at h
    --> h : 2 * (↑m + 1) * D (geg m k) + 2 * (↑m + 1) * z * D (D (geg m k)) - ((-z + -z) * D (D (geg m k)) + (1 - z * z) * D (D (D (geg m k)))) = ↑k * (↑k + 2 * ↑m + 1) * D (geg m k)
    simp [geg]
    linear_combination (k + 2 * m + 3) * z * ih - (1 - z * z) * h

lemma geg_rec (m k : ℕ) : (2 * k + 2 * m + 1 : ℝ) • (z * geg m k) =
    geg m (k + 1) + (k * (k + 2 * m) : ℝ) • geg m (k - 1) := by
  rcases k with _ | k
  --> ⊢ (2 * ↑0 + 2 * ↑m + 1) • (z * geg m 0) = geg m (0 + 1) + (↑0 * (↑0 + 2 * ↑m)) • geg m (0 - 1)
  · simp [geg, smul_C, map_ofNat]
  --> ⊢ (2 * ↑(k + 1) + 2 * ↑m + 1) • (z * geg m (k + 1)) = geg m (k + 1 + 1) + (↑(k + 1) * (↑(k + 1) + 2 * ↑m)) • geg m (k + 1 - 1)
  · simp [geg, smul_C, map_ofNat]
    --> ⊢ (2 * (↑k + 1) + 2 * ↑m + 1) * (z * ((↑k + 2 * ↑m + 1) * z * geg m k - (1 - z * z) * D (geg m k))) = (↑k + 1 + 2 * ↑m + 1) * z * ((↑k + 2 * ↑m + 1) * z * geg m k - (1 - z * z) * D (geg m k)) - (1 - z * z) * ((↑k + 2 * ↑m + 1) * geg m k + (↑k + 2 * ↑m + 1) * z * D (geg m k) - ((-z + -z) * D (geg m k) + (1 - z * z) * D (D (geg m k)))) + (↑k + 1) * (↑k + 1 + 2 * ↑m) * geg m k
    linear_combination (1 - z * z) * geg_ode m k

lemma geg_H (F) (m k : ℕ) : H F m (geg m k) = lam (m + k) • geg m k - F • (z * geg m k) := by
  simp [H_eq, smul_C, lam]; /-> ⊢ 2 * (↑m + 1) * z * D (geg m k) - (1 - z * z) * D (D (geg m k)) + ↑m * (↑m + 1) * geg m k = (↑m + ↑k) * (↑m + ↑k + 1) * geg m k -/ linear_combination geg_ode m k

lemma geg_orth (m : ℕ) {k j : ℕ} (h : k ≠ j) : B m (geg m k) (geg m j) = 0 := by
  have h1 := B_H_symm 0 m (geg m k) (geg m j)
  --> h1 : ((B m) (geg m k)) ((H 0 ↑m) (geg m j)) = ((B m) ((H 0 ↑m) (geg m k))) (geg m j)
  simp [geg_H, lam] at h1
  --> h1 : (↑m + ↑j) * (↑m + ↑j + 1) = (↑m + ↑k) * (↑m + ↑k + 1) ∨ ((B m) (geg m k)) (geg m j) = 0
  refine h1.resolve_left fun h2 => h ?_
  --> h2 : (↑m + ↑j) * (↑m + ↑j + 1) = (↑m + ↑k) * (↑m + ↑k + 1)  ⊢ k = j
  have : ((k : ℝ) - j) * (k + j + 2 * m + 1) = 0 := by linarith
  exact_mod_cast sub_eq_zero.1 ((mul_eq_zero.1 this).resolve_right (by positivity))

lemma B_definite {m : ℕ} {f : A} (h : B m f f ≤ 0) : f = 0 := by
  have h1 : ∀ x ∈ Set.Ioo (-1 : ℝ) 1, val x f = 0 := fun x hx => by
    --> x : ℝ;  hx : x ∈ Set.Ioo (-1) 1  ⊢ (val x) f = 0
    by_contra h0
    --> h0 : ¬(val x) f = 0  ⊢ False
    refine not_lt.2 h (intervalIntegral.integral_pos (by norm_num) (A.cont _).continuousOn (fun y hy => ?_)
      ⟨x, Set.Ioo_subset_Icc_self hx, ?_⟩)
    --> y : ℝ;  hy : y ∈ Set.Ioc (-1) 1  ⊢ 0 ≤ (val y) (W m * f * f)
    · simp only [map_mul, val_W, mul_assoc]
      --> ⊢ 0 ≤ (1 - y * y) ^ m * ((val y) f * (val y) f)
      exact mul_nonneg (pow_nonneg (by nlinarith [hy.1, hy.2]) _) (mul_self_nonneg _)
    --> ⊢ 0 < (val x) (W m * f * f)
    · simp only [map_mul, val_W, mul_assoc]
      --> ⊢ 0 < (1 - x * x) ^ m * ((val x) f * (val x) f)
      exact mul_pos (pow_pos (by nlinarith [hx.1, hx.2]) _) (mul_self_pos.2 h0)
  have h2 : (fun x => val x f) = fun _ => 0 :=
    AnalyticOnNhd.eq_of_eventuallyEq (𝕜 := ℝ) (z₀ := 0) (fun x _ => f.analytic x) (fun _ _ => analyticAt_const)
      (Filter.mem_of_superset (Ioo_mem_nhds (by norm_num) (by norm_num)) h1)
  --> h2 : (fun x => (val x) f) = fun x => 0
  exact A.ext (congrFun h2)

def hop (m k : ℕ) : ℝ := Real.sqrt (k * (k + 2 * m) / ((2 * k + 2 * m - 1) * (2 * k + 2 * m + 1)))

lemma hop_succ (m k : ℕ) :
    hop m (k + 1) = Real.sqrt ((k + 1) * (k + 1 + 2 * m) / ((2 * k + 2 * m + 1) * (2 * k + 2 * m + 3))) := by
  unfold hop; push_cast; congr 2; /-> ⊢ (2 * (↑k + 1) + 2 * ↑m - 1) * (2 * (↑k + 1) + 2 * ↑m + 1) = (2 * ↑k + 2 * ↑m + 1) * (2 * ↑k + 2 * ↑m + 3) -/ ring

lemma hop_ge (m k : ℕ) : 1 / (2 * m + 3) ≤ hop m (k + 1) := by
  rw [hop_succ]; apply Real.le_sqrt_of_sq_le
  --> ⊢ (1 / (2 * ↑m + 3)) ^ 2 ≤ (↑k + 1) * (↑k + 1 + 2 * ↑m) / ((2 * ↑k + 2 * ↑m + 1) * (2 * ↑k + 2 * ↑m + 3))
  rw [div_pow, div_le_div_iff₀ (by positivity) (by positivity), ← sub_nonneg]; ring_nf; /-> ⊢ 0 ≤ 6 + ↑k * 10 + ↑k * ↑m * 34 + ↑k * ↑m ^ 2 * 32 + ↑k * ↑m ^ 3 * 8 + ↑k ^ 2 * 5 + ↑k ^ 2 * ↑m * 12 + ↑k ^ 2 * ↑m ^ 2 * 4 + ↑m * 22 + ↑m ^ 2 * 24 + ↑m ^ 3 * 8 -/ positivity

lemma hop_pos (m k : ℕ) : 0 < hop m (k + 1) := lt_of_lt_of_le (by positivity) (hop_ge m k)

lemma hop_le (m k : ℕ) : |hop m k| ≤ 1 := by
  rcases k with _ | k
  --> ⊢ |hop m 0| ≤ 1
  · simp [hop]
  --> ⊢ |hop m (k + 1)| ≤ 1
  · rw [abs_of_pos (hop_pos m k), hop_succ, Real.sqrt_le_one, div_le_one (by positivity), ← sub_nonneg]
    --> ⊢ 0 ≤ (2 * ↑k + 2 * ↑m + 1) * (2 * ↑k + 2 * ↑m + 3) - (↑k + 1) * (↑k + 1 + 2 * ↑m)
    ring_nf; /-> ⊢ 0 ≤ 2 + ↑k * 6 + ↑k * ↑m * 6 + ↑k ^ 2 * 3 + ↑m * 6 + ↑m ^ 2 * 4 -/ positivity

def nu (m : ℕ) : ℕ → ℝ
  | 0 => Real.sqrt (B m 1 1)
  | k + 1 => (2 * k + 2 * m + 1) * hop m (k + 1) * nu m k

lemma nu_pos (m k : ℕ) : 0 < nu m k := by
  induction k with
  --> ⊢ 0 < nu m 0
  | zero => exact Real.sqrt_pos.2 (not_le.1 fun h => by simpa using congrArg (val 0) (B_definite h))
  --> ih : 0 < nu m k  ⊢ 0 < nu m (k + 1)
  | succ k ih => have := hop_pos m k; unfold nu; /-> this : 0 < hop m (k + 1)  ⊢ 0 < (2 * ↑k + 2 * ↑m + 1) * hop m (k + 1) * nu m k -/ positivity

def harm (m k : ℕ) : A := (nu m k)⁻¹ • geg m k

lemma harm_rec (m k : ℕ) : z * harm m k = hop m (k + 1) • harm m (k + 1) + hop m k • harm m (k - 1) := by
  have h0 : (2 * k + 2 * m + 1 : ℝ) ≠ 0 := by positivity
  have h := (eq_inv_smul_iff₀ h0).2 (geg_rec m k)
  --> h : z * geg m k = (2 * ↑k + 2 * ↑m + 1)⁻¹ • (geg m (k + 1) + (↑k * (↑k + 2 * ↑m)) • geg m (k - 1))
  simp only [harm, mul_smul_comm, h]
  --> ⊢ (nu m k)⁻¹ • (2 * ↑k + 2 * ↑m + 1)⁻¹ • (geg m (k + 1) + (↑k * (↑k + 2 * ↑m)) • geg m (k - 1)) = hop m (k + 1) • (nu m (k + 1))⁻¹ • geg m (k + 1) + hop m k • (nu m (k - 1))⁻¹ • geg m (k - 1)
  have h1 := nu_pos m k
  --> h1 : 0 < nu m k
  have h2 := hop_pos m k
  --> h2 : 0 < hop m (k + 1)
  match_scalars
  --> ⊢ (nu m k)⁻¹ * ((2 * ↑k + 2 * ↑m + 1)⁻¹ * 1) = hop m (k + 1) * ((nu m (k + 1))⁻¹ * 1)
  · simp only [nu]; /-> ⊢ … = hop m (k + 1) * (((2 * ↑k + 2 * ↑m + 1) * hop m (k + 1) * nu m k)⁻¹ * 1) -/ field_simp
  --> ⊢ (nu m k)⁻¹ * ((2 * ↑k + 2 * ↑m + 1)⁻¹ * (↑k * (↑k + 2 * ↑m) * 1)) = hop m k * ((nu m (k - 1))⁻¹ * 1)
  · rcases k with _ | k
    --> h0 : 2 * ↑0 + 2 * ↑m + 1 ≠ 0
    --> h : z * geg m 0 = (2 * ↑0 + 2 * ↑m + 1)⁻¹ • (geg m (0 + 1) + (↑0 * (↑0 + 2 * ↑m)) • geg m (0 - 1))
    --> h1 : 0 < nu m 0;  h2 : 0 < hop m (0 + 1)
    --> ⊢ (nu m 0)⁻¹ * ((2 * ↑0 + 2 * ↑m + 1)⁻¹ * (↑0 * (↑0 + 2 * ↑m) * 1)) = hop m 0 * ((nu m (0 - 1))⁻¹ * 1)
    · simp [hop]
    --> h0 : 2 * ↑(k + 1) + 2 * ↑m + 1 ≠ 0
    --> h : z * geg m (k + 1) = (2 * ↑(k + 1) + 2 * ↑m + 1)⁻¹ • (geg m (k + 1 + 1) + (↑(k + 1) * (↑(k + 1) + 2 * ↑m)) • geg m (k + 1 - 1))
    --> h1 : 0 < nu m (k + 1);  h2 : 0 < hop m (k + 1 + 1)
    --> ⊢ (nu m (k + 1))⁻¹ * ((2 * ↑(k + 1) + 2 * ↑m + 1)⁻¹ * (↑(k + 1) * (↑(k + 1) + 2 * ↑m) * 1)) = hop m (k + 1) * ((nu m (k + 1 - 1))⁻¹ * 1)
    · have h3 := nu_pos m k
      --> h3 : 0 < nu m k
      have h4 := hop_pos m k
      --> h4 : 0 < hop m (k + 1)
      have h5 := congrArg (· ^ 2) (hop_succ m k)
      --> h5 : hop m (k + 1) ^ 2 = √((↑k + 1) * (↑k + 1 + 2 * ↑m) / ((2 * ↑k + 2 * ↑m + 1) * (2 * ↑k + 2 * ↑m + 3))) ^ 2
      rw [Real.sq_sqrt (by positivity), eq_div_iff (by positivity)] at h5
      --> h5 : hop m (k + 1) ^ 2 * ((2 * ↑k + 2 * ↑m + 1) * (2 * ↑k + 2 * ↑m + 3)) = (↑k + 1) * (↑k + 1 + 2 * ↑m)
      simp only [nu, Nat.add_sub_cancel]; push_cast; field_simp; /-> ⊢ (↑k + 1) * (↑k + 1 + 2 * ↑m) = (2 * (↑k + ↑m) + 1) * hop m (k + 1) ^ 2 * (2 * (↑k + 1 + ↑m) + 1) -/ linarith

lemma harm_onf (m : ℕ) : ONF (B m) (harm m) := by
  have h0 : ∀ k j, k ≠ j → B m (harm m k) (harm m j) = 0 := fun k j h => by simp [harm, geg_orth m h]
  refine ⟨B_symm m, B_pos m, fun k => ?_, h0⟩
  --> k : ℕ  ⊢ ((B m) (harm m k)) (harm m k) = 1
  induction k with
  | zero =>
    --> ⊢ ((B m) (harm m 0)) (harm m 0) = 1
    have h := nu_pos m 0
    --> h : 0 < nu m 0
    have h1 : B m 1 1 = nu m 0 ^ 2 := (Real.sq_sqrt (B_pos m 1)).symm
    simp [harm, geg, h1]; /-> ⊢ (nu m 0)⁻¹ * ((nu m 0)⁻¹ * nu m 0 ^ 2) = 1 -/ field_simp
  | succ k ih =>
    --> ih : ((B m) (harm m k)) (harm m k) = 1  ⊢ ((B m) (harm m (k + 1))) (harm m (k + 1)) = 1
    have h := B_mul m z (harm m k) (harm m (k + 1))
    --> h : ((B m) (z * harm m k)) (harm m (k + 1)) = ((B m) (harm m k)) (z * harm m (k + 1))
    simpa [harm_rec, h0 (k - 1) (k + 1) (by omega), h0 k (k + 1 + 1) (by omega), ih, (hop_pos m k).ne'] using h

lemma harm_dense (m : ℕ) (g : A) {ε : ℝ} (hε : 0 < ε) :
    ∃ p ∈ Submodule.span ℝ (Set.range (harm m)), B m (g - p) (g - p) ≤ ε := by
  set V := Submodule.span ℝ (Set.range (harm m))
  --> ⊢ ∃ p ∈ V, ((B m) (g - p)) (g - p) ≤ ε
  have h0 : ∀ k, harm m k ∈ V := fun k => Submodule.subset_span ⟨k, rfl⟩
  have h1 : ∀ p ∈ V, z * p ∈ V := fun p hp => by
    --> p : A;  hp : p ∈ V  ⊢ z * p ∈ V
    induction hp using Submodule.span_induction with
    --> x : A;  h : x ∈ Set.range (harm m)  ⊢ z * x ∈ V
    | mem x h => obtain ⟨k, rfl⟩ := h; rw [harm_rec]; /-> k : ℕ  ⊢ hop m (k + 1) • harm m (k + 1) + hop m k • harm m (k - 1) ∈ V -/ exact V.add_mem (V.smul_mem _ (h0 _)) (V.smul_mem _ (h0 _))
    --> ⊢ z * 0 ∈ V
    | zero => simp
    --> x y : A;  hx✝ : x ∈ Submodule.span ℝ (Set.range (harm m))
    --> hy✝ : y ∈ Submodule.span ℝ (Set.range (harm m));  hx : z * x ∈ V;  hy : z * y ∈ V  ⊢ z * (x + y) ∈ V
    | add x y _ _ hx hy => rw [mul_add]; /-> ⊢ z * x + z * y ∈ V -/ exact V.add_mem hx hy
    --> a : ℝ;  x : A;  hx✝ : x ∈ Submodule.span ℝ (Set.range (harm m));  hx : z * x ∈ V  ⊢ z * a • x ∈ V
    | smul a x _ hx => rw [mul_smul_comm]; /-> ⊢ a • (z * x) ∈ V -/ exact V.smul_mem _ hx
  have h2 : ∀ k : ℕ, z ^ k ∈ V := fun k => by
    --> k : ℕ  ⊢ z ^ k ∈ V
    induction k with
    --> ⊢ z ^ 0 ∈ V
    | zero => simpa [harm, geg, (nu_pos m 0).ne'] using V.smul_mem (nu m 0) (h0 0)
    --> ih : z ^ k ∈ V  ⊢ z ^ (k + 1) ∈ V
    | succ k ih => rw [pow_succ']; /-> ⊢ z * z ^ k ∈ V -/ exact h1 _ ih
  have h3 := B_pos m 1
  --> h3 : 0 ≤ ((B m) 1) 1
  obtain ⟨p, hp⟩ := exists_polynomial_near_of_continuousOn (-1) 1 _ g.cont.continuousOn
    (Real.sqrt (ε / (B m 1 1 + 1))) (by positivity)
  --> p : Polynomial ℝ
  --> hp : ∀ x ∈ Set.Icc (-1) 1, |Polynomial.eval x p - (val x) g| < √(ε / (((B m) 1) 1 + 1))
  refine ⟨Polynomial.aeval z p, ?_, ?_⟩
  --> ⊢ (Polynomial.aeval z) p ∈ V
  · rw [Polynomial.aeval_eq_sum_range]; /-> ⊢ ∑ i ∈ Finset.range (p.natDegree + 1), p.coeff i • z ^ i ∈ V -/ exact V.sum_mem fun k _ => V.smul_mem _ (h2 k)
  --> ⊢ ((B m) (g - (Polynomial.aeval z) p)) (g - (Polynomial.aeval z) p) ≤ ε
  · rw [B_def, mul_assoc]
    --> ⊢ I (W m * ((g - (Polynomial.aeval z) p) * (g - (Polynomial.aeval z) p))) ≤ ε
    refine (IW_mono m (g := (ε / (B m 1 1 + 1)) • 1) fun x hx => ?_).trans ?_
    --> x : ℝ;  hx : |x| ≤ 1
    --> ⊢ (val x) ((g - (Polynomial.aeval z) p) * (g - (Polynomial.aeval z) p)) ≤ (val x) ((ε / (((B m) 1) 1 + 1)) • 1)
    · have h4 := (Real.lt_sqrt (abs_nonneg _)).1 (hp x (abs_le.1 hx))
      --> h4 : |Polynomial.eval x p - (val x) g| ^ 2 < ε / (((B m) 1) 1 + 1)
      simp [← Polynomial.aeval_algHom_apply] at h4 ⊢
      --> h4 : (Polynomial.eval x p - (val x) g) ^ 2 < ε / (((B m) 1) 1 + 1)
      --> ⊢ ((val x) g - Polynomial.eval x p) * ((val x) g - Polynomial.eval x p) ≤ ε / (((B m) 1) 1 + 1)
      linarith
    --> ⊢ I (W m * (ε / (((B m) 1) 1 + 1)) • 1) ≤ ε
    · have : I (W m) = B m 1 1 := by simp [B_def]
      simp only [mul_smul_comm, mul_one, map_smul, smul_eq_mul, this]
      --> ⊢ ε / (((B m) 1) 1 + 1) * ((B m) 1) 1 ≤ ε
      rw [div_mul_eq_mul_div, div_le_iff₀ (by positivity)]; /-> ⊢ ε * ((B m) 1) 1 ≤ ε * (((B m) 1) 1 + 1) -/ linarith

def harmC (m : ℕ) : ℕ → ℂ → ℂ
  | 0, _ => ((nu m 0)⁻¹ : ℝ)
  | k + 1, x => (x * harmC m k x - hop m k * harmC m (k - 1) x) / hop m (k + 1)

lemma harmC_spec (m k : ℕ) : Differentiable ℂ (harmC m k) ∧ (∀ x : ℝ, harmC m k x = val x (harm m k)) ∧
    ∀ (R : ℝ) (x : ℂ), ‖x‖ ≤ R → ‖harmC m k x‖ ≤ (nu m 0)⁻¹ * ((R + 1) * (2 * m + 3)) ^ k := by
  have h0 := nu_pos m 0
  --> h0 : 0 < nu m 0
  induction k using Nat.strong_induction_on with | _ k ih =>
  --> ih : ∀ m_1 < k, Differentiable ℂ (harmC m m_1) ∧ (∀ (x : ℝ), harmC m m_1 ↑x = ↑((val x) (harm m m_1))) ∧ ∀ (R : ℝ) (x : ℂ), ‖x‖ ≤ R → ‖harmC m m_1 x‖ ≤ (nu m 0)⁻¹ * ((R + 1) * (2 * ↑m + 3)) ^ m_1
  rcases k with _ | k
  --> ih : ∀ m_1 < 0, …
  --> ⊢ Differentiable ℂ (harmC m 0) ∧ (∀ (x : ℝ), harmC m 0 ↑x = ↑((val x) (harm m 0))) ∧ ∀ (R : ℝ) (x : ℂ), ‖x‖ ≤ R → ‖harmC m 0 x‖ ≤ (nu m 0)⁻¹ * ((R + 1) * (2 * ↑m + 3)) ^ 0
  · refine ⟨?_, fun x => by simp [harmC, harm, geg], fun R x _ => by simp [harmC, abs_of_pos h0]⟩
    --> ⊢ Differentiable ℂ (harmC m 0)
    change Differentiable ℂ fun x => harmC m 0 x
    simp [harmC]
  --> ih : ∀ m_1 < k + 1, …
  --> ⊢ Differentiable ℂ (harmC m (k + 1)) ∧ (∀ (x : ℝ), harmC m (k + 1) ↑x = ↑((val x) (harm m (k + 1)))) ∧ ∀ (R : ℝ) (x : ℂ), ‖x‖ ≤ R → ‖harmC m (k + 1) x‖ ≤ (nu m 0)⁻¹ * ((R + 1) * (2 * ↑m + 3)) ^ (k + 1)
  obtain ⟨a1, a2, a3⟩ := ih k (by omega)
  --> a1 : Differentiable ℂ (harmC m k);  a2 : ∀ (x : ℝ), harmC m k ↑x = ↑((val x) (harm m k))
  --> a3 : ∀ (R : ℝ) (x : ℂ), ‖x‖ ≤ R → ‖harmC m k x‖ ≤ (nu m 0)⁻¹ * ((R + 1) * (2 * ↑m + 3)) ^ k
  obtain ⟨b1, b2, b3⟩ := ih (k - 1) (by omega)
  --> b1 : Differentiable ℂ (harmC m (k - 1))
  --> b2 : ∀ (x : ℝ), harmC m (k - 1) ↑x = ↑((val x) (harm m (k - 1)))
  --> b3 : ∀ (R : ℝ) (x : ℂ), ‖x‖ ≤ R → ‖harmC m (k - 1) x‖ ≤ (nu m 0)⁻¹ * ((R + 1) * (2 * ↑m + 3)) ^ (k - 1)
  have hp := hop_pos m k
  --> hp : 0 < hop m (k + 1)
  refine ⟨?_, fun x => ?_, fun R x hx => ?_⟩
  --> ⊢ Differentiable ℂ (harmC m (k + 1))
  · change Differentiable ℂ fun x => harmC m (k + 1) x
    simp only [harmC]; /-> ⊢ Differentiable ℂ fun x => (x * harmC m k x - ↑(hop m k) * harmC m (k - 1) x) / ↑(hop m (k + 1)) -/ fun_prop
  --> x : ℝ  ⊢ harmC m (k + 1) ↑x = ↑((val x) (harm m (k + 1)))
  · have h := congrArg (val x) (harm_rec m k)
    --> h : (val x) (z * harm m k) = (val x) (hop m (k + 1) • harm m (k + 1) + hop m k • harm m (k - 1))
    simp at h
    --> h : x * (val x) (harm m k) = hop m (k + 1) * (val x) (harm m (k + 1)) + hop m k * (val x) (harm m (k - 1))
    rw [harmC, a2, b2]; norm_cast; rw [h]; field_simp; /-> ⊢ hop m (k + 1) * (val x) (harm m (k + 1)) + hop m k * (val x) (harm m (k - 1)) - hop m k * (val x) (harm m (k - 1)) = hop m (k + 1) * (val x) (harm m (k + 1)) -/ ring
  --> R : ℝ;  x : ℂ;  hx : ‖x‖ ≤ R
  · have hR : 0 ≤ R := (norm_nonneg _).trans hx
    have hG : 1 ≤ (R + 1) * (2 * m + 3) := by nlinarith [m.cast_nonneg (α := ℝ)]
    have b4 := (b3 R x hx).trans (mul_le_mul_of_nonneg_left (pow_le_pow_right₀ hG (Nat.sub_le k 1)) (by positivity))
    --> b4 : ‖harmC m (k - 1) x‖ ≤ (nu m 0)⁻¹ * ((R + 1) * (2 * ↑m + 3)) ^ k
    rw [harmC, norm_div, Complex.norm_real, Real.norm_of_nonneg hp.le]
    --> ⊢ ‖x * harmC m k x - ↑(hop m k) * harmC m (k - 1) x‖ / hop m (k + 1) ≤ …
    calc _ ≤ (R * ((nu m 0)⁻¹ * ((R + 1) * (2 * m + 3)) ^ k) + 1 * ((nu m 0)⁻¹ * ((R + 1) * (2 * m + 3)) ^ k)) /
          (1 / (2 * m + 3)) := by
          refine div_le_div₀ (by positivity) ((norm_sub_le _ _).trans ?_) (by positivity) (hop_ge m k)
          --> ⊢ ‖x * harmC m k x‖ + ‖↑(hop m k) * harmC m (k - 1) x‖ ≤ … + …
          rw [norm_mul, norm_mul]
          --> ⊢ ‖x‖ * ‖harmC m k x‖ + ‖↑(hop m k)‖ * ‖harmC m (k - 1) x‖ ≤ …
          exact add_le_add (mul_le_mul hx (a3 R x hx) (norm_nonneg _) hR)
            (mul_le_mul (by simpa using hop_le m k) b4 (norm_nonneg _) zero_le_one)
      _ = _ := by rw [pow_succ]; /-> ⊢ … = (nu m 0)⁻¹ * (((R + 1) * (2 * ↑m + 3)) ^ k * ((R + 1) * (2 * ↑m + 3))) -/ field_simp

lemma harm_series (m : ℕ) (ψ : ℕ → ℝ) (h : ∀ G, 0 < G → Summable fun k => |ψ k| * G ^ k) :
    ∃ f : A, ∀ g, HasSum (fun k => ψ k * B m (harm m k) g) (B m f g) := by
  let u : ℝ → ℕ → ℝ := fun R k => (nu m 0)⁻¹ * (|ψ k| * ((R + 1) * (2 * m + 3)) ^ k)
  have hu : ∀ R, 0 ≤ R → Summable (u R) := fun R hR => (h _ (by positivity)).mul_left _
  have hb : ∀ R k x, ‖x‖ ≤ R → ‖ψ k * harmC m k x‖ ≤ u R k := fun R k x hx => by
    --> R : ℝ;  k : ℕ;  x : ℂ;  hx : ‖x‖ ≤ R  ⊢ ‖↑(ψ k) * harmC m k x‖ ≤ u R k
    simp only [u, norm_mul, Complex.norm_real, Real.norm_eq_abs]
    --> ⊢ |ψ k| * ‖harmC m k x‖ ≤ (nu m 0)⁻¹ * (|ψ k| * ((R + 1) * (2 * ↑m + 3)) ^ k)
    rw [mul_left_comm]; gcongr; /-> ⊢ ‖harmC m k x‖ ≤ (nu m 0)⁻¹ * ((R + 1) * (2 * ↑m + 3)) ^ k -/ exact (harmC_spec m k).2.2 R x hx
  have hd : Differentiable ℂ fun x => ∑' k, ψ k * harmC m k x := fun x =>
    (Complex.differentiableOn_tsum_of_summable_norm (U := Metric.ball 0 (‖x‖ + 1)) (hu (‖x‖ + 1) (by positivity))
      (fun k => ((harmC_spec m k).1.const_mul _).differentiableOn) Metric.isOpen_ball
      (fun k w hw => hb _ k w (mem_ball_zero_iff.1 hw).le)).differentiableAt (Metric.isOpen_ball.mem_nhds (by simp))
  refine ⟨A.mk _ fun x => (hd.analyticAt x).re_ofReal, fun g => ?_⟩
  --> g : A  ⊢ HasSum … (((B m) (A.mk (fun x => (∑' (k : ℕ), ↑(ψ k) * harmC m k ↑x).re) ⋯)) g)
  simp only [B_def, I_def, ← intervalIntegral.integral_const_mul]
  --> ⊢ HasSum (fun k => ∫ (x : ℝ) in -1..1, ψ k * (val x) (W m * harm m k * g)) (∫ (x : ℝ) in -1..1, (val x) (W m * A.mk … ⋯ * g))
  have hx1 : ∀ x ∈ Set.uIoc (-1 : ℝ) 1, ‖(x : ℂ)‖ ≤ 1 := fun x hx => by
    --> x : ℝ;  hx : x ∈ Set.uIoc (-1) 1  ⊢ ‖↑x‖ ≤ 1
    rw [Set.uIoc_of_le (by norm_num)] at hx
    --> hx : x ∈ Set.Ioc (-1) 1
    simpa using abs_le.2 ⟨hx.1.le, hx.2⟩
  refine intervalIntegral.hasSum_integral_of_dominated_convergence (fun k x => |val x (W m * g)| * u 1 k)
    (fun k => Continuous.aestronglyMeasurable (by fun_prop)) (fun k => .of_forall fun x hx => ?_)
    (.of_forall fun x _ => (hu 1 zero_le_one).mul_left _) ?_ (.of_forall fun x hx => ?_)
  --> k : ℕ;  x : ℝ;  hx : x ∈ Set.uIoc (-1) 1
  --> ⊢ ‖ψ k * (val x) (W m * harm m k * g)‖ ≤ |(val x) (W m * g)| * u 1 k
  · refine le_trans (le_of_eq ?_) (mul_le_mul_of_nonneg_left (hb 1 k x (hx1 x hx)) (abs_nonneg _))
    --> ⊢ ‖ψ k * (val x) (W m * harm m k * g)‖ = |(val x) (W m * g)| * ‖↑(ψ k) * harmC m k ↑x‖
    simp [(harmC_spec m k).2.1]; /-> ⊢ |ψ k| * (|1 - x * x| ^ m * |(val x) (harm m k)| * |(val x) g|) = |1 - x * x| ^ m * |(val x) g| * (|ψ k| * |(val x) (harm m k)|) -/ ring
  --> ⊢ IntervalIntegrable (fun t => ∑' (n : ℕ), |(val t) (W m * g)| * u 1 n) volume (-1) 1
  · simp only [tsum_mul_left]; /-> ⊢ IntervalIntegrable (fun t => |(val t) (W m * g)| * ∑' (x : ℕ), u 1 x) volume (-1) 1 -/ exact Continuous.intervalIntegrable (by fun_prop) _ _
  --> x : ℝ;  hx : x ∈ Set.uIoc (-1) 1  ⊢ HasSum (fun n => ψ n * (val x) (W m * harm m n * g)) ((val x) …)
  · have h1 := Complex.hasSum_re (Summable.of_norm_bounded (hu 1 zero_le_one) (fun k => hb 1 k x (hx1 x hx))).hasSum
    --> h1 : HasSum (fun x_1 => (↑(ψ x_1) * harmC m x_1 ↑x).re) (∑' (b : ℕ), ↑(ψ b) * harmC m b ↑x).re
    simp only [map_mul, val_mk]
    --> ⊢ HasSum (fun n => ψ n * ((val x) (W m) * (val x) (harm m n) * (val x) g)) ((val x) (W m) * … * (val x) g)
    refine ((h1.mul_left (val x (W m))).mul_right (val x g)).congr_fun fun k => ?_
    --> k : ℕ
    --> ⊢ ψ k * ((val x) (W m) * (val x) (harm m k) * (val x) g) = (val x) (W m) * (↑(ψ k) * harmC m k ↑x).re * (val x) g
    simp only [(harmC_spec m k).2.1, ← Complex.ofReal_mul, Complex.ofReal_re]; /-> ⊢ … = (val x) (W m) * (ψ k * (val x) (harm m k)) * (val x) g -/ ring

lemma sector_basis {F : ℝ} (hF : 0 < F) (m : ℕ) : ∃ (ι : Type) (E : ι → ℝ) (f : ι → A),
    (∀ i, H F m (f i) = E i • f i) ∧ ONF (B m) f ∧ (∀ g, Full (B m) f g) ∧ Nonempty ι ∧
    ∀ β : ℝ, 0 < β → ∀ s : Finset ι, ∑ i ∈ s, Real.exp (-β * E i) ≤
      Real.exp (-β) ^ m * (Real.exp (2 * β * F) * (1 - Real.exp (-β))⁻¹) := by
  have hl : ∀ k : ℕ, (k : ℝ) ^ 2 ≤ lam (m + k) := fun k => by
    --> k : ℕ  ⊢ ↑k ^ 2 ≤ lam (↑m + ↑k)
    unfold lam; rw [← sub_nonneg]; ring_nf; /-> ⊢ 0 ≤ ↑m + ↑m * ↑k * 2 + ↑m ^ 2 + ↑k -/ positivity
  have hb : ∀ k, |F * hop m k| ≤ F := fun k => by
    --> k : ℕ  ⊢ |F * hop m k| ≤ F
    rw [abs_mul, abs_of_pos hF]; /-> ⊢ F * |hop m k| ≤ F -/ exact mul_le_of_le_one_right hF.le (hop_le m k)
  obtain ⟨ι, ψ, E, h1, h2, h3, h4⟩ := jacobi_basis _ _ hl F hb (by simp [hop])
  --> ι : Type;  ψ : ι → ℕ → ℝ;  E : ι → ℝ
  --> h1 : ∀ (i : ι) (k : ℕ), (lam (↑m + ↑k) - E i) * ψ i k = F * hop m (k + 1) * ψ i (k + 1) + F * hop m k * ψ i (k - 1)
  --> h2 : ∀ (i : ι), HasSum (fun k => ψ i k ^ 2) 1
  --> h3 : ∀ (i j : ι), i ≠ j → HasSum (fun k => ψ i k * ψ j k) 0
  --> h4 : ∀ (k : ℕ), HasSum (fun i => ψ i k ^ 2) 1
  choose f hf using fun i => harm_series m (ψ i) (jacobi_decay hb (h1 i) (h2 i) hF hl)
  --> f : ι → A;  hf : ∀ (i : ι) (g : A), HasSum (fun k => ψ i k * ((B m) (harm m k)) g) (((B m) (f i)) g)
  have ho := harm_onf m
  --> ho : ONF (B m) (harm m)
  have hc : ∀ i k, B m (f i) (harm m k) = ψ i k := fun i k => by
    --> i : ι;  k : ℕ  ⊢ ((B m) (f i)) (harm m k) = ψ i k
    simpa [ho.one] using (hf i (harm m k)).unique (hasSum_single k fun j hj => by simp [ho.zero j k hj])
  have hon : ONF (B m) f := ⟨B_symm m, B_pos m,
    fun i => (hf i (f i)).unique (by simpa [B_symm m (harm m _), hc, sq] using h2 i),
    fun i j h => (hf i (f j)).unique (by simpa [B_symm m (harm m _), hc] using h3 i j h)⟩
  refine ⟨ι, E, f, fun i => ?_, hon, fun g => ?_, ?_, fun β hβ s => ?_⟩
  --> i : ι  ⊢ (H F ↑m) (f i) = E i • f i
  · rw [← sub_eq_zero]
    --> ⊢ (H F ↑m) (f i) - E i • f i = 0
    refine B_definite (m := m) (le_of_forall_pos_le_add fun ε hε => ?_)
    --> ε : ℝ;  hε : 0 < ε  ⊢ ((B m) ((H F ↑m) (f i) - E i • f i)) ((H F ↑m) (f i) - E i • f i) ≤ 0 + ε
    have h5 : Submodule.span ℝ (Set.range (harm m)) ≤ LinearMap.ker (B m (H F m (f i) - E i • f i)) := by
      rw [Submodule.span_le]; rintro _ ⟨k, rfl⟩
      --> k : ℕ  ⊢ harm m k ∈ ↑((B m) ((H F ↑m) (f i) - E i • f i)).ker
      have : H F m (harm m k) = lam (m + k) • harm m k - F • (z * harm m k) := by
        simp only [harm, map_smul, geg_H, mul_smul_comm]; /-> ⊢ (nu m k)⁻¹ • (lam (↑m + ↑k) • geg m k - F • (z * geg m k)) = lam (↑m + ↑k) • (nu m k)⁻¹ • geg m k - F • (nu m k)⁻¹ • (z * geg m k) -/ module
      simp [← B_H_symm, this, harm_rec, hc]; /-> ⊢ lam (↑m + ↑k) * ψ i k - (F * (hop m (k + 1) * ψ i (k + 1)) + F * (hop m k * ψ i (k - 1))) - E i * ψ i k = 0 -/ linarith [h1 i k]
    generalize H F m (f i) - E i • f i = u at h5 ⊢
    --> u : A;  h5 : Submodule.span ℝ (Set.range (harm m)) ≤ ((B m) u).ker  ⊢ ((B m) u) u ≤ 0 + ε
    obtain ⟨p, hp, h6⟩ := harm_dense m u hε
    --> p : A;  hp : p ∈ Submodule.span ℝ (Set.range (harm m));  h6 : ((B m) (u - p)) (u - p) ≤ ε
    have h7 : B m u p = 0 := h5 hp
    simp [B_symm m p u, h7] at h6
    --> h6 : ((B m) u) u + ((B m) p) p ≤ ε
    linarith [B_pos m p]
  --> g : A  ⊢ Full (B m) f g
  · refine hon.full_of_approx fun ε hε => ?_
    --> ε : ℝ;  hε : ε > 0  ⊢ ∃ p, Full (B m) f p ∧ ((B m) (g - p)) (g - p) ≤ ε
    obtain ⟨p, hp, h6⟩ := harm_dense m g hε
    --> p : A;  hp : p ∈ Submodule.span ℝ (Set.range (harm m));  h6 : ((B m) (g - p)) (g - p) ≤ ε
    refine ⟨p, ?_, h6⟩
    --> ⊢ Full (B m) f p
    clear h6
    induction hp using Submodule.span_induction with
    --> x : A;  h : x ∈ Set.range (harm m)  ⊢ Full (B m) f x
    | mem x h => obtain ⟨k, rfl⟩ := h; /-> k : ℕ  ⊢ Full (B m) f (harm m k) -/ exact hon.full_of_sq (by simpa [hc, ho.one] using h4 k)
    --> ⊢ Full (B m) f 0
    | zero => exact Full.zero
    --> x y : A;  hx✝ : x ∈ Submodule.span ℝ (Set.range (harm m))
    --> hy✝ : y ∈ Submodule.span ℝ (Set.range (harm m));  hx : Full (B m) f x;  hy : Full (B m) f y
    --> ⊢ Full (B m) f (x + y)
    | add x y _ _ hx hy => exact hx.add hy
    --> a : ℝ;  x : A;  hx✝ : x ∈ Submodule.span ℝ (Set.range (harm m));  hx : Full (B m) f x
    --> ⊢ Full (B m) f (a • x)
    | smul a x _ hx => exact hx.smul a
  --> ⊢ Nonempty ι
  · by_contra h
    --> h : ¬Nonempty ι  ⊢ False
    rw [not_nonempty_iff] at h
    --> h : IsEmpty ι
    exact one_ne_zero ((h4 0).unique hasSum_empty)
  --> β : ℝ;  hβ : 0 < β;  s : Finset ι
  · have hg := ((hasSum_geometric_of_lt_one (Real.exp_pos (-β)).le (by simpa)).mul_left
      (Real.exp (2 * β * F))).mul_left (Real.exp (-β) ^ m)
    --> hg : HasSum (fun i => Real.exp (-β) ^ m * (Real.exp (2 * β * F) * Real.exp (-β) ^ i)) (Real.exp (-β) ^ m * (Real.exp (2 * β * F) * (1 - Real.exp (-β))⁻¹))
    have hle : ∀ (k : ℕ) (x : ℝ), x ≤ 1 → Real.exp (-β * (lam (m + k) - 2 * F)) * x ≤
        Real.exp (-β) ^ m * (Real.exp (2 * β * F) * Real.exp (-β) ^ k) := fun k x hx => by
      --> k : ℕ;  x : ℝ;  hx : x ≤ 1
      --> ⊢ Real.exp (-β * (lam (↑m + ↑k) - 2 * F)) * x ≤ Real.exp (-β) ^ m * (Real.exp (2 * β * F) * Real.exp (-β) ^ k)
      refine (mul_le_of_le_one_right (Real.exp_pos _).le hx).trans ?_
      --> ⊢ Real.exp (-β * (lam (↑m + ↑k) - 2 * F)) ≤ Real.exp (-β) ^ m * (Real.exp (2 * β * F) * Real.exp (-β) ^ k)
      simp only [← Real.exp_nat_mul, ← Real.exp_add, Real.exp_le_exp, lam]
      --> ⊢ -β * ((↑m + ↑k) * (↑m + ↑k + 1) - 2 * F) ≤ ↑m * -β + (2 * β * F + ↑k * -β)
      nlinarith [mul_nonneg hβ.le (sq_nonneg ((m : ℝ) + k))]
    have hs : ∀ i, Summable fun k : ℕ => Real.exp (-β * (lam (m + k) - 2 * F)) * ψ i k ^ 2 := fun i =>
      hg.summable.of_nonneg_of_le (fun _ => by positivity) fun k => hle k _ (le_hasSum (h4 k) i fun _ _ => sq_nonneg _)
    refine (Finset.sum_le_sum fun i _ => jacobi_finite hb (h1 i) (h2 i) hβ (hs i).hasSum).trans ?_
    --> ⊢ ∑ i ∈ s, ∑' (b : ℕ), Real.exp (-β * (lam (↑m + ↑b) - 2 * F)) * ψ i b ^ 2 ≤ …
    refine hasSum_le (fun k => ?_) (hasSum_sum fun i _ => (hs i).hasSum) hg
    --> k : ℕ
    --> ⊢ ∑ i ∈ s, Real.exp (-β * (lam (↑m + ↑k) - 2 * F)) * ψ i k ^ 2 ≤ Real.exp (-β) ^ m * (Real.exp (2 * β * F) * Real.exp (-β) ^ k)
    rw [← Finset.mul_sum]
    --> ⊢ … * ∑ i ∈ s, ψ i k ^ 2 ≤ …
    exact hle k _ (sum_le_hasSum s (fun _ _ => sq_nonneg _) (h4 k))

theorem states_exist {F : ℝ} (hF : 0 < F) : Nonempty (States F) := by
  choose ι E f h1 h2 h3 h4 h5 using sector_basis hF
  --> ι : ℕ → Type;  E : (m : ℕ) → ι m → ℝ;  f : (m : ℕ) → ι m → A
  --> h1 : ∀ (m : ℕ) (i : ι m), (H F ↑m) (f m i) = E m i • f m i;  h2 : ∀ (m : ℕ), ONF (B m) (f m)
  --> h3 : ∀ (m : ℕ) (g : A), Full (B m) (f m) g;  h4 : ∀ (m : ℕ), Nonempty (ι m)
  --> h5 : ∀ (m : ℕ) (β : ℝ), 0 < β → ∀ (s : Finset (ι m)), ∑ i ∈ s, Real.exp (-β * E m i) ≤ Real.exp (-β) ^ m * (Real.exp (2 * β * F) * (1 - Real.exp (-β))⁻¹)
  refine ⟨⟨Σ m, ι m, fun i => i.1, fun i => E i.1 i.2, fun i => f i.1 i.2, fun i => h1 _ _,
    fun i => (h2 _).one _, ?_, fun m a b => ?_, fun β hβ => ?_, fun m => ⟨⟨m, (h4 m).some⟩, rfl⟩⟩⟩
  --> ⊢ ∀ (i j : (m : ℕ) × ι m), j.fst = i.fst → i ≠ j → ((B i.fst) (f i.fst i.snd)) (f j.fst j.snd) = 0
  · rintro ⟨m, i⟩ ⟨m', j⟩ (rfl : m' = m) h
    --> m' : ℕ;  j i : ι m';  h : ⟨m', i⟩ ≠ ⟨m', j⟩
    --> ⊢ ((B ⟨m', i⟩.fst) (f ⟨m', i⟩.fst ⟨m', i⟩.snd)) (f ⟨m', j⟩.fst ⟨m', j⟩.snd) = 0
    exact (h2 _).zero _ _ fun h' => h (by simp at h' ⊢; /-> h' : i = j  ⊢ i = j -/ exact h')
  --> m : ℕ;  a b : A
  --> ⊢ HasSum (fun j => if j.fst = m then ((B m) (f j.fst j.snd)) a * ((B m) (f j.fst j.snd)) b else 0) (((B m) a) b)
  · refine ((sigma_mk_injective (i := m)).hasSum_iff ?_).1 ((h3 m a b).congr_fun fun i => by simp)
    --> ⊢ ∀ x ∉ Set.range (Sigma.mk m), (if x.fst = m then ((B m) (f x.fst x.snd)) a * ((B m) (f x.fst x.snd)) b else 0) = 0
    rintro ⟨m', j⟩ h
    --> m' : ℕ;  j : ι m';  h : ⟨m', j⟩ ∉ Set.range (Sigma.mk m)
    --> ⊢ (if ⟨m', j⟩.fst = m then ((B m) (f ⟨m', j⟩.fst ⟨m', j⟩.snd)) a * ((B m) (f ⟨m', j⟩.fst ⟨m', j⟩.snd)) b else 0) = 0
    refine if_neg ?_
    --> ⊢ ¬⟨m', j⟩.fst = m
    rintro (rfl : m' = m); /-> h : ⟨m', j⟩ ∉ Set.range (Sigma.mk m')  ⊢ False -/ exact h ⟨j, rfl⟩
  --> β : ℝ;  hβ : 0 < β  ⊢ Summable fun i => Real.exp (-β * E i.fst i.snd)
  · refine (summable_sigma_of_nonneg fun _ => (Real.exp_pos _).le).2
      ⟨fun m => summable_of_sum_le (fun _ => (Real.exp_pos _).le) (h5 m β hβ), ?_⟩
    --> ⊢ Summable fun x => ∑' (y : ι x), Real.exp (-β * E ⟨x, y⟩.fst ⟨x, y⟩.snd)
    exact Summable.of_nonneg_of_le (fun _ => tsum_nonneg fun _ => (Real.exp_pos _).le)
      (fun m => Real.tsum_le_of_sum_le (fun _ => (Real.exp_pos _).le) (h5 m β hβ))
      ((summable_geometric_of_lt_one (Real.exp_pos (-β)).le (by simpa)).mul_right _)

end Rotor
end

/-! ## From the sphere to the sectors of J_z -/
noncomputable section
namespace Rotor
open MeasureTheory

lemma sph_integrable {f : Space → ℝ} (hf : Continuous f) :
    Integrable (fun n : Metric.sphere (0 : Space) 1 => f n.1) (volume : Measure Space).toSphere :=
  (hf.comp continuous_subtype_val).integrable_of_hasCompactSupport (HasCompactSupport.of_compactSpace _)

def O : C(Space, ℝ) →ₗ[ℝ] ℝ where
  toFun f := overSphere f
  map_add' f g := integral_add (sph_integrable f.2) (sph_integrable g.2)
  map_smul' c _ := integral_const_mul c _

lemma O_mono {f g : C(Space, ℝ)} (h : ∀ n, ‖n‖ = 1 → f n ≤ g n) : O f ≤ O g :=
  integral_mono (sph_integrable f.2) (sph_integrable g.2) fun n => h n.1 (by simp)

lemma O_congr {f g : C(Space, ℝ)} (h : ∀ n, ‖n‖ = 1 → f n = g n) : O f = O g :=
  le_antisymm (O_mono fun n hn => (h n hn).le) (O_mono fun n hn => (h n hn).ge)

lemma O_one : 0 < O 1 := by
  change 0 < ∫ _, (1 : ℝ) ∂(volume : Measure Space).toSphere
  --> ⊢ 0 < ∫ (x : ↑(Metric.sphere 0 1)), 1 ∂volume.toSphere
  have : NeZero (volume : Measure Space).toSphere := ⟨Measure.toSphere_ne_zero _⟩
  rw [integral_const, smul_eq_mul, mul_one]; /-> ⊢ 0 < volume.toSphere.real Set.univ -/ exact measureReal_univ_pos

lemma on_sphere {n : Space} (h : ‖n‖ = 1) : n 0 * n 0 + n 1 * n 1 = 1 - n 2 * n 2 := by
  have := EuclideanSpace.norm_sq_eq n
  --> this : ‖n‖ ^ 2 = ∑ i, ‖n.ofLp i‖ ^ 2
  simp [h, Fin.sum_univ_three] at this; /-> this : 1 = n.ofLp 0 ^ 2 + n.ofLp 1 ^ 2 + n.ofLp 2 ^ 2 -/ linarith

open scoped Pointwise in
lemma sph_invariant (R : Space ≃ₗᵢ[ℝ] Space) {f : Space → ℝ} (hf : Continuous f) :
    overSphere (fun n => f (R n)) = overSphere f := by
  let r : Metric.sphere (0 : Space) 1 → Metric.sphere (0 : Space) 1 := fun n => ⟨R n.1, by simp⟩
  have hr : Measurable r := Continuous.measurable (by fun_prop)
  have h : (volume : Measure Space).toSphere.map r = (volume : Measure Space).toSphere := by
    ext s hs
    --> s : Set ↑(Metric.sphere 0 1);  hs : MeasurableSet s
    --> ⊢ (Measure.map r volume.toSphere) s = volume.toSphere s
    rw [Measure.map_apply hr hs, Measure.toSphere_apply' _ hs, Measure.toSphere_apply' _ (hr hs),
      ← R.measurePreserving.measure_preimage_emb R.toHomeomorph.measurableEmbedding (Set.Ioo (0 : ℝ) 1 • (Subtype.val '' s))]
    --> ⊢ ↑(Module.finrank ℝ Space) * volume (Set.Ioo 0 1 • Subtype.val '' r ⁻¹' s) = ↑(Module.finrank ℝ Space) * volume (⇑R ⁻¹' (Set.Ioo 0 1 • Subtype.val '' s))
    congr 2
    --> ⊢ Set.Ioo 0 1 • Subtype.val '' r ⁻¹' s = ⇑R ⁻¹' (Set.Ioo 0 1 • Subtype.val '' s)
    ext x
    --> x : Space  ⊢ x ∈ Set.Ioo 0 1 • Subtype.val '' r ⁻¹' s ↔ x ∈ ⇑R ⁻¹' (Set.Ioo 0 1 • Subtype.val '' s)
    constructor
    --> ⊢ x ∈ Set.Ioo 0 1 • Subtype.val '' r ⁻¹' s → x ∈ ⇑R ⁻¹' (Set.Ioo 0 1 • Subtype.val '' s)
    · rintro ⟨t, ht, _, ⟨n, hn, rfl⟩, rfl⟩
      --> t : ℝ;  ht : t ∈ Set.Ioo 0 1;  n : ↑(Metric.sphere 0 1);  hn : n ∈ r ⁻¹' s
      --> ⊢ (fun x1 x2 => x1 • x2) t ↑n ∈ ⇑R ⁻¹' (Set.Ioo 0 1 • Subtype.val '' s)
      exact ⟨t, ht, _, ⟨r n, hn, rfl⟩, by simp [r]⟩
    --> ⊢ x ∈ ⇑R ⁻¹' (Set.Ioo 0 1 • Subtype.val '' s) → x ∈ Set.Ioo 0 1 • Subtype.val '' r ⁻¹' s
    · rintro ⟨t, ht, _, ⟨n, hn, rfl⟩, h⟩
      --> t : ℝ;  ht : t ∈ Set.Ioo 0 1;  n : { x // x ∈ Metric.sphere 0 1 };  hn : n ∈ s
      --> h : (fun x1 x2 => x1 • x2) t ↑n = R x
      exact ⟨t, ht, _, ⟨⟨R.symm n.1, by simp⟩, by simpa [r] using hn, rfl⟩, R.injective (by simpa using h)⟩
  unfold overSphere
  --> ⊢ ∫ (n : ↑(Metric.sphere 0 1)), (fun n => f (R n)) ↑n ∂volume.toSphere = ∫ (n : ↑(Metric.sphere 0 1)), f ↑n ∂volume.toSphere
  conv_rhs => rw [← h]
  --> ⊢ … = ∫ (n : ↑(Metric.sphere 0 1)), f ↑n ∂Measure.map r volume.toSphere
  exact (integral_map hr.aemeasurable (hf.comp continuous_subtype_val).aestronglyMeasurable).symm

def spin (k : Fin 3) : Space →ₗ[ℝ] Space where
  toFun n := n (k + 1) • EuclideanSpace.single (k + 2) 1 - n (k + 2) • EuclideanSpace.single (k + 1) 1
  map_add' a b := by simp only [PiLp.add_apply]; /-> ⊢ (a.ofLp (k + 1) + b.ofLp (k + 1)) • EuclideanSpace.single (k + 2) 1 - (a.ofLp (k + 2) + b.ofLp (k + 2)) • EuclideanSpace.single (k + 1) 1 = a.ofLp (k + 1) • EuclideanSpace.single (k + 2) 1 - a.ofLp (k + 2) • EuclideanSpace.single (k + 1) 1 + (b.ofLp (k + 1) • EuclideanSpace.single (k + 2) 1 - b.ofLp (k + 2) • EuclideanSpace.single (k + 1) 1) -/ module
  map_smul' c a := by simp only [PiLp.smul_apply, smul_eq_mul, RingHom.id_apply]; /-> ⊢ (c * a.ofLp (k + 1)) • EuclideanSpace.single (k + 2) 1 - (c * a.ofLp (k + 2)) • EuclideanSpace.single (k + 1) 1 = c • (a.ofLp (k + 1) • EuclideanSpace.single (k + 2) 1 - a.ofLp (k + 2) • EuclideanSpace.single (k + 1) 1) -/ module

lemma turn_eq (k f n) : turn k f n = fderiv ℝ f n (spin k n) := by simp [turn, spin]

def rot (k : Fin 3) (t : ℝ) : Space →ₗ[ℝ] Space :=
  LinearMap.id + Real.sin t • spin k + (1 - Real.cos t) • spin k ∘ₗ spin k

lemma rot_norm (k t n) : ‖rot k t n‖ = ‖n‖ := by
  simp only [EuclideanSpace.norm_eq, Real.norm_eq_abs, sq_abs]; congr 1
  --> ⊢ ∑ x, ((rot k t) n).ofLp x ^ 2 = ∑ x, n.ofLp x ^ 2
  have := Real.sin_sq_add_cos_sq t
  --> this : Real.sin t ^ 2 + Real.cos t ^ 2 = 1
  fin_cases k <;> simp [rot, spin, Fin.sum_univ_three] <;> grind

lemma rot_deriv (k t n) : HasDerivAt (fun t => rot k t n) (spin k (rot k t n)) t := by
  have h3 : spin k (spin k (spin k n)) = -spin k n := by
    ext i; /-> i : Fin 3  ⊢ ((spin k) ((spin k) ((spin k) n))).ofLp i = (-(spin k) n).ofLp i -/ fin_cases k <;> fin_cases i <;> simp [spin]
  have h := (((Real.hasDerivAt_sin t).smul_const (spin k n)).const_add n).add
    (((Real.hasDerivAt_cos t).const_sub 1).smul_const (spin k (spin k n)))
  --> h : HasDerivAt ((fun x => n + Real.sin x • (spin k) n) + fun y => (1 - Real.cos y) • (spin k) ((spin k) n)) (Real.cos t • (spin k) n + - -Real.sin t • (spin k) ((spin k) n)) t
  refine h.congr_deriv ?_
  --> ⊢ Real.cos t • (spin k) n + - -Real.sin t • (spin k) ((spin k) n) = (spin k) ((rot k t) n)
  simp [rot, h3]; /-> ⊢ Real.cos t • (spin k) n + Real.sin t • (spin k) ((spin k) n) = (spin k) n + Real.sin t • (spin k) ((spin k) n) + -((1 - Real.cos t) • (spin k) n) -/ module

def smoothAlg : Subalgebra ℝ C(Space, ℝ) where
  carrier := {f | ContDiff ℝ (⊤ : ℕ∞) f}
  mul_mem' {f g} hf hg := ContDiff.mul (𝕜 := ℝ) (n := (⊤ : ℕ∞)) (f := f) (g := g) hf hg
  add_mem' {f g} hf hg := ContDiff.add (𝕜 := ℝ) (n := (⊤ : ℕ∞)) (f := f) (g := g) hf hg
  algebraMap_mem' c := contDiff_const (𝕜 := ℝ) (n := (⊤ : ℕ∞)) (E := Space) (c := c)

def Sm : Type := smoothAlg
instance : CommRing Sm := inferInstanceAs (CommRing smoothAlg)
instance : Algebra ℝ Sm := inferInstanceAs (Algebra ℝ smoothAlg)
def Sm.mk (f : Space → ℝ) (h : ContDiff ℝ (⊤ : ℕ∞) f) : Sm := (⟨⟨f, h.continuous⟩, h⟩ : smoothAlg)
def fn : Sm →ₐ[ℝ] C(Space, ℝ) := smoothAlg.val
lemma Sm.ext {f g : Sm} (h : ∀ n, fn f n = fn g n) : f = g := Subtype.ext (ContinuousMap.ext h)
lemma Sm.smooth (f : Sm) : ContDiff ℝ (⊤ : ℕ∞) (fn f) := Subtype.prop (p := (· ∈ smoothAlg)) f
lemma Sm.diff (f : Sm) (n) : DifferentiableAt ℝ (fn f) n := f.smooth.differentiable (by simp) n
@[simp] lemma fn_mk (f h) : ⇑(fn (Sm.mk f h)) = f := rfl

def tn (k : Fin 3) : Sm →ₗ[ℝ] Sm where
  toFun f := Sm.mk (turn k (fn f)) (by
    --> ⊢ ContDiff ℝ (↑⊤) (turn k ⇑(fn f))
    rw [funext (turn_eq k _)]
    --> ⊢ ContDiff ℝ ↑⊤ fun x => (fderiv ℝ (⇑(fn f)) x) ((spin k) x)
    exact (f.smooth.fderiv_right (by simp)).clm_apply (spin k).toContinuousLinearMap.contDiff)
  map_add' f g := Sm.ext fun n => by simp [turn_eq, fderiv_add (f.diff n) (g.diff n)]
  map_smul' c f := Sm.ext fun n => by simp [turn_eq, fderiv_const_smul (f.diff n)]

lemma fn_tn (k f) : ⇑(fn (tn k f)) = turn k (fn f) := rfl

@[simp] lemma tn_mul (k f g) : tn k (f * g) = tn k f * g + f * tn k g := Sm.ext fun n => by
  --> ⊢ (fn ((tn k) (f * g))) n = (fn ((tn k) f * g + f * (tn k) g)) n
  simp [fn_tn, turn_eq, fderiv_mul (f.diff n) (g.diff n)]; /-> ⊢ (fn f) n * (fderiv ℝ (⇑(fn g)) n) ((spin k) n) + (fn g) n * (fderiv ℝ (⇑(fn f)) n) ((spin k) n) = (fderiv ℝ (⇑(fn f)) n) ((spin k) n) * (fn g) n + (fn f) n * (fderiv ℝ (⇑(fn g)) n) ((spin k) n) -/ ring

@[simp] lemma tn_one (k) : tn k 1 = 0 := by simpa using tn_mul k 1 1
@[simp] lemma tn_nat (k) (n : ℕ) : tn k n = 0 := by induction n <;> simp [*]

def Os : Sm →ₗ[ℝ] ℝ := O ∘ₗ fn.toLinearMap
lemma Os_def (f) : Os f = O (fn f) := rfl
lemma Os_nat (m : ℕ) (f) : Os (m * f) = m * Os f := by rw [← nsmul_eq_mul, map_nsmul, nsmul_eq_mul]

lemma Os_tn (k f) : Os (tn k f) = 0 := by
  obtain ⟨c, hc⟩ := (isCompact_sphere (0 : Space) 1).exists_bound_of_continuousOn (fn (tn k f)).2.continuousOn
  --> c : ℝ;  hc : ∀ x ∈ Metric.sphere 0 1, ‖(fn ((tn k) f)).toFun x‖ ≤ c
  have hi := fun (g : Sm) t => sph_integrable ((fn g).2.comp (rot k t).continuous_of_finiteDimensional)
  --> hi : ∀ (g : Sm) (t : ℝ), Integrable (fun n => ((fn g).toFun ∘ ⇑(rot k t)) ↑n) volume.toSphere
  have h := (hasDerivAt_integral_of_dominated_loc_of_deriv_le (μ := (volume : Measure Space).toSphere) (x₀ := (0 : ℝ))
    (F := fun t n => fn f (rot k t n.1)) (F' := fun t n => fn (tn k f) (rot k t n.1)) (bound := fun _ => c) Filter.univ_mem
    (.of_forall fun t => (hi f t).1) (hi f 0) (hi _ 0).1
    (.of_forall fun n t _ => hc _ (by simp [rot_norm])) (integrable_const c)
    (.of_forall fun n t _ => by
      --> n : ↑(Metric.sphere 0 1);  t : ℝ;  x✝ : t ∈ Set.univ
      --> ⊢ HasDerivAt (fun x => (fn f) ((rot k x) ↑n)) ((fn ((tn k) f)) ((rot k t) ↑n)) t
      simp only [fn_tn, turn_eq]; exact (f.diff _).hasFDerivAt.comp_hasDerivAt t (rot_deriv k t n.1))).2
  --> h : HasDerivAt (fun n => ∫ (a : ↑(Metric.sphere 0 1)), (fn f) ((rot k n) ↑a) ∂volume.toSphere) (∫ (a : ↑(Metric.sphere 0 1)), (fn ((tn k) f)) ((rot k 0) ↑a) ∂volume.toSphere) 0
  have h1 : ∀ t, ∫ n, fn f (rot k t n.1) ∂(volume : Measure Space).toSphere = overSphere (fn f) := fun t =>
    sph_invariant (LinearIsometry.toLinearIsometryEquiv ⟨rot k t, rot_norm k t⟩ rfl) (fn f).2
  have h2 : ∀ n, rot k 0 n = n := by simp [rot]
  simp only [h1, h2] at h
  --> h : HasDerivAt (fun n => overSphere ⇑(fn f)) (∫ (a : ↑(Metric.sphere 0 1)), (fn ((tn k) f)) ↑a ∂volume.toSphere) 0
  exact h.unique (hasDerivAt_const _ _)

lemma Os_parts (k f g) : Os (tn k f * g) = -Os (f * tn k g) := by
  have := Os_tn k (f * g); simp at this; /-> this : Os ((tn k) f * g) + Os (f * (tn k) g) = 0 -/ linarith

def co (i : Fin 3) : Sm := Sm.mk (EuclideanSpace.proj i : Space →L[ℝ] ℝ) (ContinuousLinearMap.contDiff _)
@[simp] lemma fn_co (i n) : fn (co i) n = n i := rfl

lemma tn_co (k i) : tn k (co i) = (if i = k + 2 then co (k + 1) else 0) - (if i = k + 1 then co (k + 2) else 0) :=
  Sm.ext fun n => by
    --> ⊢ (fn ((tn k) (co i))) n = (fn ((if i = k + 2 then co (k + 1) else 0) - if i = k + 1 then co (k + 2) else 0)) n
    rw [fn_tn, turn_eq, co, fn_mk, ContinuousLinearMap.fderiv]
    --> ⊢ (EuclideanSpace.proj i) ((spin k) n) = …
    fin_cases k <;> fin_cases i <;> simp [spin]

def lift : A →ₐ[ℝ] Sm where
  toFun f := Sm.mk (fun n => val (n 2) f)
    ((contDiff_iff_contDiffAt.2 fun x => (f.analytic x).contDiffAt).comp (co 2).smooth)
  map_one' := rfl
  map_mul' _ _ := rfl
  map_zero' := rfl
  map_add' _ _ := rfl
  commutes' _ := rfl

@[simp] lemma fn_lift (f n) : fn (lift f) n = val (n 2) f := rfl

lemma tn_lift (k f) : tn k (lift f) = lift (D f) * tn k (co 2) := Sm.ext fun n => by
  --> ⊢ (fn ((tn k) (lift f))) n = (fn (lift (D f) * (tn k) (co 2))) n
  have h : HasFDerivAt (fn (lift f)) _ n := (f.hasDeriv (n 2)).comp_hasFDerivAt n ((co 2).diff n).hasFDerivAt
  --> h : HasFDerivAt (⇑(fn (lift f))) ((val (n.ofLp 2)) (D f) • fderiv ℝ (⇑(fn (co 2))) n) n
  simp [fn_tn, turn_eq, h.fderiv]

/-- Archimedes' theorem. -/
lemma Os_lift (f : A) : Os (lift f) = O 1 / 2 * I f := by
  let Λ : A →ₗ[ℝ] ℝ := Os ∘ₗ lift.toLinearMap - (O 1 / 2) • I
  have hΛ : ∀ f, Λ f = Os (lift f) - O 1 / 2 * I f := fun _ => rfl
  have hI : I 1 = 2 := by simp [I_def]; /-> ⊢ 1 + 1 = 2 -/ norm_num
  have h0 : Λ 1 = 0 := by simp [hΛ, Os_def, hI]
  have h1 : ∀ u, Λ (D ((1 - z * z) * u)) = 0 := fun u => by
    --> u : A  ⊢ Λ (D ((1 - z * z) * u)) = 0
    have : Os (lift (D ((1 - z * z) * u))) = Os (tn 0 (co 1 * lift u) - tn 1 (co 0 * lift u)) :=
      O_congr fun n hn => by
        --> n : Space;  hn : ‖n‖ = 1
        --> ⊢ (fn.toLinearMap (lift (D ((1 - z * z) * u)))) n = (fn.toLinearMap ((tn 0) (co 1 * lift u) - (tn 1) (co 0 * lift u))) n
        simp [tn_lift, tn_co]; /-> ⊢ (-n.ofLp 2 + -n.ofLp 2) * (val (n.ofLp 2)) u + (1 - n.ofLp 2 * n.ofLp 2) * (val (n.ofLp 2)) (D u) = -(n.ofLp 2 * (val (n.ofLp 2)) u) + n.ofLp 1 * ((val (n.ofLp 2)) (D u) * n.ofLp 1) - (n.ofLp 2 * (val (n.ofLp 2)) u + -(n.ofLp 0 * ((val (n.ofLp 2)) (D u) * n.ofLp 0))) -/ linear_combination (-val (n 2) (D u)) * on_sphere hn
    rw [hΛ, this, map_sub, Os_tn, Os_tn, I_D]; /-> ⊢ 0 - 0 - O 1 / 2 * 0 = 0 -/ simp
  have hD : ∀ k : ℕ, D (z ^ (k + 1)) = (k + 1) * z ^ k := fun k => by
    --> k : ℕ  ⊢ D (z ^ (k + 1)) = (↑k + 1) * z ^ k
    induction k with
    --> ⊢ D (z ^ (0 + 1)) = (↑0 + 1) * z ^ 0
    | zero => simp
    --> ih : D (z ^ (k + 1)) = (↑k + 1) * z ^ k  ⊢ D (z ^ (k + 1 + 1)) = (↑(k + 1) + 1) * z ^ (k + 1)
    | succ k ih => rw [pow_succ, D_mul, ih]; simp; /-> ⊢ (↑k + 1) * z ^ k * z + z ^ (k + 1) = (↑k + 1 + 1) * z ^ (k + 1) -/ ring
  have h2 : ∀ k : ℕ, Λ (z ^ k) = 0 := fun k => by
    --> k : ℕ  ⊢ Λ (z ^ k) = 0
    induction k using Nat.twoStepInduction with
    --> ⊢ Λ (z ^ 0) = 0
    | zero => simpa using h0
    --> ⊢ Λ (z ^ 1) = 0
    | one => have := h1 1; simp at this; simp; /-> this : Λ z = 0  ⊢ Λ z = 0 -/ linarith
    | more k ih _ =>
      --> ih : Λ (z ^ k) = 0;  a✝ : Λ (z ^ (k + 1)) = 0  ⊢ Λ (z ^ (k + 2)) = 0
      have := h1 (z ^ (k + 1))
      --> this : Λ (D ((1 - z * z) * z ^ (k + 1))) = 0
      rw [show D ((1 - z * z) * z ^ (k + 1)) = (k + 1 : ℝ) • z ^ k - (k + 3 : ℝ) • z ^ (k + 2) by
        simp [hD, smul_C, map_ofNat]; ring] at this
      --> this : Λ ((↑k + 1) • z ^ k - (↑k + 3) • z ^ (k + 2)) = 0
      simp [ih] at this
      --> this : ↑k + 3 = 0 ∨ Λ (z ^ (k + 2)) = 0
      exact this.resolve_left (by positivity)
  have h3 : ∀ f, Λ f ≤ 0 := fun f => le_of_forall_pos_le_add fun ε hε => by
    --> ε : ℝ;  hε : 0 < ε  ⊢ Λ f ≤ 0 + ε
    have ho := O_one
    --> ho : 0 < O 1
    obtain ⟨p, hp⟩ := exists_polynomial_near_of_continuousOn (-1) 1 _ f.cont.continuousOn (ε / (2 * O 1)) (by positivity)
    --> p : Polynomial ℝ;  hp : ∀ x ∈ Set.Icc (-1) 1, |Polynomial.eval x p - (val x) f| < ε / (2 * O 1)
    have h4 : Λ (Polynomial.aeval z p) = 0 := by simp [Polynomial.aeval_eq_sum_range, h2]
    have hv : ∀ x, val x (Polynomial.aeval z p) = p.eval x := by simp [← Polynomial.aeval_algHom_apply]
    generalize Polynomial.aeval z p = q at h4 hv
    --> q : A;  h4 : Λ q = 0;  hv : ∀ (x : ℝ), (val x) q = Polynomial.eval x p
    have h5 := O_mono (f := fn (lift (f - q))) (g := (ε / (2 * O 1)) • 1) fun n hn => by
      --> n : Space;  hn : ‖n‖ = 1  ⊢ (fn (lift (f - q))) n ≤ ((ε / (2 * O 1)) • 1) n
      have := abs_lt.1 (hp (n 2) (by constructor <;> nlinarith [on_sphere hn, mul_self_nonneg (n 0), mul_self_nonneg (n 1)]))
      --> this : -(ε / (2 * O 1)) < Polynomial.eval (n.ofLp 2) p - (val (n.ofLp 2)) f ∧ Polynomial.eval (n.ofLp 2) p - (val (n.ofLp 2)) f < ε / (2 * O 1)
      simp [hv]; /-> ⊢ (val (n.ofLp 2)) f ≤ ε / (2 * O 1) + Polynomial.eval (n.ofLp 2) p -/ linarith
    --> h5 : O (fn (lift (f - q))) ≤ O ((ε / (2 * O 1)) • 1)
    have h6 := IW_mono 0 (f := q - f) (g := (ε / (2 * O 1)) • 1) fun x hx => by
      --> x : ℝ;  hx : |x| ≤ 1  ⊢ (val x) (q - f) ≤ (val x) ((ε / (2 * O 1)) • 1)
      have := abs_lt.1 (hp x (abs_le.1 hx))
      --> this : -(ε / (2 * O 1)) < Polynomial.eval x p - (val x) f ∧ Polynomial.eval x p - (val x) f < ε / (2 * O 1)
      simp [hv]; /-> ⊢ Polynomial.eval x p ≤ ε / (2 * O 1) + (val x) f -/ linarith
    --> h6 : I (W 0 * (q - f)) ≤ I (W 0 * (ε / (2 * O 1)) • 1)
    simp [W, hI, hΛ, Os_def] at h4 h5 h6 ⊢
    --> h4 : O (fn (lift q)) - O 1 / 2 * I q = 0
    --> h5 : O (fn (lift f)) ≤ ε / (2 * O 1) * O 1 + O (fn (lift q));  h6 : I q ≤ ε / (2 * O 1) * 2 + I f
    --> ⊢ O (fn (lift f)) ≤ ε + O 1 / 2 * I f
    have : ε / (2 * O 1) * O 1 = ε / 2 := by field_simp
    nlinarith
  have := h3 (-f)
  --> this : Λ (-f) ≤ 0
  rw [map_neg] at this
  --> this : -Λ f ≤ 0
  linarith [h3 f, hΛ f]

def cs (a b : ℕ) : ℕ → Sm × Sm
  | 0 => (a, b)
  | m + 1 => (co 0 * (cs a b m).1 - co 1 * (cs a b m).2, co 0 * (cs a b m).2 + co 1 * (cs a b m).1)

def cc (m : ℕ) : Sm := (cs 1 0 m).1
def ss (m : ℕ) : Sm := (cs 1 0 m).2
@[simp] lemma cc_zero : cc 0 = 1 := by simp [cc, cs]
@[simp] lemma ss_zero : ss 0 = 0 := by simp [ss, cs]
lemma cc_succ (m) : cc (m + 1) = co 0 * cc m - co 1 * ss m := rfl
lemma ss_succ (m) : ss (m + 1) = co 0 * ss m + co 1 * cc m := rfl
lemma cc_pred (m : ℕ) : m * cc m = m * (co 0 * cc (m - 1) - co 1 * ss (m - 1)) := by cases m <;> simp [cc_succ]
lemma ss_pred (m : ℕ) : m * ss m = m * (co 0 * ss (m - 1) + co 1 * cc (m - 1)) := by cases m <;> simp [ss_succ]

lemma tn_cs (m : ℕ) : tn 0 (cc m) = m * co 2 * ss (m - 1) ∧ tn 0 (ss m) = -(m * co 2 * cc (m - 1)) ∧
    tn 1 (cc m) = m * co 2 * cc (m - 1) ∧ tn 1 (ss m) = m * co 2 * ss (m - 1) ∧
    tn 2 (cc m) = -(m * ss m) ∧ tn 2 (ss m) = m * cc m := by
  induction m with
  --> ⊢ (tn 0) (cc 0) = ↑0 * co 2 * ss (0 - 1) ∧ (tn 0) (ss 0) = -(↑0 * co 2 * cc (0 - 1)) ∧ (tn 1) (cc 0) = ↑0 * co 2 * cc (0 - 1) ∧ (tn 1) (ss 0) = ↑0 * co 2 * ss (0 - 1) ∧ (tn 2) (cc 0) = -(↑0 * ss 0) ∧ (tn 2) (ss 0) = ↑0 * cc 0
  | zero => simp
  | succ m ih =>
    --> ih : (tn 0) (cc m) = ↑m * co 2 * ss (m - 1) ∧ (tn 0) (ss m) = -(↑m * co 2 * cc (m - 1)) ∧ (tn 1) (cc m) = ↑m * co 2 * cc (m - 1) ∧ (tn 1) (ss m) = ↑m * co 2 * ss (m - 1) ∧ (tn 2) (cc m) = -(↑m * ss m) ∧ (tn 2) (ss m) = ↑m * cc m
    --> ⊢ (tn 0) (cc (m + 1)) = ↑(m + 1) * co 2 * ss (m + 1 - 1) ∧ (tn 0) (ss (m + 1)) = -(↑(m + 1) * co 2 * cc (m + 1 - 1)) ∧ (tn 1) (cc (m + 1)) = ↑(m + 1) * co 2 * cc (m + 1 - 1) ∧ (tn 1) (ss (m + 1)) = ↑(m + 1) * co 2 * ss (m + 1 - 1) ∧ (tn 2) (cc (m + 1)) = -(↑(m + 1) * ss (m + 1)) ∧ (tn 2) (ss (m + 1)) = ↑(m + 1) * cc (m + 1)
    simp [cc_succ, ss_succ, tn_co, ih]
    refine ⟨?_, ?_, ?_, ?_, by ring, by ring⟩
    --> ⊢ co 0 * (↑m * co 2 * ss (m - 1)) - (-(co 2 * ss m) + -(co 1 * (↑m * co 2 * cc (m - 1)))) = (↑m + 1) * co 2 * ss m
    · linear_combination (-co 2) * ss_pred m
    --> ⊢ -(co 0 * (↑m * co 2 * cc (m - 1))) + (-(co 2 * cc m) + co 1 * (↑m * co 2 * ss (m - 1))) = -((↑m + 1) * co 2 * cc m)
    · linear_combination co 2 * cc_pred m
    --> ⊢ co 2 * cc m + co 0 * (↑m * co 2 * cc (m - 1)) - co 1 * (↑m * co 2 * ss (m - 1)) = (↑m + 1) * co 2 * cc m
    · linear_combination (-co 2) * cc_pred m
    --> ⊢ co 2 * ss m + co 0 * (↑m * co 2 * ss (m - 1)) + co 1 * (↑m * co 2 * cc (m - 1)) = (↑m + 1) * co 2 * ss m
    · linear_combination (-co 2) * ss_pred m

def ang (m k : ℕ) : Sm := if k = 0 then cc m else ss m

def ham (f : Sm) : Sm := -(∑ k, tn k (tn k f)) - field • (co 2 * f)

lemma fn_ham (f n) : fn (ham f) n = hamiltonian (fn f) n := by
  simp [ham, hamiltonian, fn_tn, mul_assoc]

lemma ham_symm (f g) : Os (ham f * g) = Os (f * ham g) := by
  simp [ham, Fin.sum_univ_three, add_mul, sub_mul, mul_add, mul_sub, Os_parts, mul_assoc, mul_left_comm f]

lemma ham_ang (m k f) {n : Space} (hn : ‖n‖ = 1) :
    fn (ham (ang m k * lift f)) n = fn (ang m k * lift (H field m f)) n := by
  have h : ∑ j, tn j (tn j (ang m k * lift f)) = ang m k * ((co 0 * co 0 + co 1 * co 1) * lift (D (D f))
      - 2 * (m + 1) * co 2 * lift (D f) - m * (m + 1) * lift f) := by
    unfold ang; split_ifs <;> simp [Fin.sum_univ_three, tn_cs, tn_lift, tn_co]
    --> h✝ : k = 0  ⊢ (long)
    · linear_combination (lift f + 2 * co 2 * lift (D f)) * cc_pred m
    --> h✝ : ¬k = 0  ⊢ (long)
    · linear_combination (lift f + 2 * co 2 * lift (D f)) * ss_pred m
  rw [ham, h]
  --> ⊢ (fn (-(ang m k * ((co 0 * co 0 + co 1 * co 1) * lift (D (D f)) - 2 * (↑m + 1) * co 2 * lift (D f) - ↑m * (↑m + 1) * lift f)) - field • (co 2 * (ang m k * lift f)))) n = …
  have h2 : (2 : C(Space, ℝ)) n = 2 := rfl
  simp [H_eq, on_sphere hn, map_ofNat, h2]; ring

def nm (m : ℕ) : ℕ := if m = 0 then 1 else 2

lemma ang_orth (m m' k k' : ℕ) (hk : k < nm m) (hk' : k' < nm m') (u : A) :
    Os (ang m k * ang m' k' * lift u) = if m = m' ∧ k = k' then O 1 / 2 / mult m * I (W m * u) else 0 := by
  have key : ∀ (m m' : ℕ) (a b a' b' : Sm), tn 2 a = m * b → tn 2 a' = m' * b' →
      m * Os (b * a' * lift u) + m' * Os (a * b' * lift u) = 0 := fun m m' a b a' b' h h' => by
    --> hk : k < nm m✝;  hk' : k' < nm m'✝;  a b a' b' : Sm;  h : (tn 2) a = ↑m * b
    --> h' : (tn 2) a' = ↑m' * b'  ⊢ ↑m * Os (b * a' * lift u) + ↑m' * Os (a * b' * lift u) = 0
    rw [← Os_nat, ← Os_nat, ← map_add, ← Os_tn 2 (a * a' * lift u)]; congr 1
    --> ⊢ ↑m * (b * a' * lift u) + ↑m' * (a * b' * lift u) = (tn 2) (a * a' * lift u)
    simp [h, h', tn_lift, tn_co]; /-> ⊢ ↑m * (b * a' * lift u) + ↑m' * (a * b' * lift u) = (↑m * b * a' + a * (↑m' * b')) * lift u -/ ring
  have hp : ∀ m k : ℕ, ∃ b, tn 2 (ang m k) = m * b ∧ tn 2 b = m * -ang m k := fun m k => by
    --> hk : k✝ < nm m✝  ⊢ ∃ b, (tn 2) (ang m k) = ↑m * b ∧ (tn 2) b = ↑m * -ang m k
    unfold ang; split_ifs
    --> h✝ : k = 0  ⊢ ∃ b, (tn 2) (cc m) = ↑m * b ∧ (tn 2) b = ↑m * -cc m
    · exact ⟨-ss m, by simp [tn_cs]⟩
    --> h✝ : ¬k = 0  ⊢ ∃ b, (tn 2) (ss m) = ↑m * b ∧ (tn 2) b = ↑m * -ss m
    · exact ⟨cc m, by simp [tn_cs]⟩
  by_cases h : m = m'
  --> h : m = m'
  · subst h
    --> hk' : k' < nm m
    --> ⊢ Os (ang m k * ang m k' * lift u) = if m = m ∧ k = k' then O 1 / 2 / mult m * I (W m * u) else 0
    by_cases h0 : m = 0
    --> h0 : m = 0
    · subst h0; simp [nm] at hk hk'; /-> hk : k = 0;  hk' : k' = 0  ⊢ Os (ang 0 k * ang 0 k' * lift u) = if 0 = 0 ∧ k = k' then O 1 / 2 / mult 0 * I (W 0 * u) else 0 -/ simp [hk, hk', ang, mult, Os_lift, W]
    --> h0 : ¬m = 0
    have hm : (m : ℝ) ≠ 0 := by exact_mod_cast h0
    have h1 := key m m (ss m) (cc m) (cc m) (-ss m) (by simp [tn_cs]) (by simp [tn_cs])
    --> h1 : ↑m * Os (cc m * cc m * lift u) + ↑m * Os (ss m * -ss m * lift u) = 0
    have h2 := key m m (ss m) (cc m) (ss m) (cc m) (by simp [tn_cs]) (by simp [tn_cs])
    --> h2 : ↑m * Os (cc m * ss m * lift u) + ↑m * Os (ss m * cc m * lift u) = 0
    rw [← mul_add, mul_eq_zero, or_iff_right hm] at h1 h2
    --> h1 : Os (cc m * cc m * lift u) + Os (ss m * -ss m * lift u) = 0
    --> h2 : Os (cc m * ss m * lift u) + Os (ss m * cc m * lift u) = 0
    have h3 : ∀ m, cc m * cc m + ss m * ss m = (co 0 * co 0 + co 1 * co 1) ^ m := fun m => by
      --> hk : k < nm m✝;  hk' : k' < nm m✝;  h0 : ¬m✝ = 0;  hm : ↑m✝ ≠ 0
      --> h1 : Os (cc m✝ * cc m✝ * lift u) + Os (ss m✝ * -ss m✝ * lift u) = 0
      --> h2 : Os (cc m✝ * ss m✝ * lift u) + Os (ss m✝ * cc m✝ * lift u) = 0
      --> ⊢ cc m * cc m + ss m * ss m = (co 0 * co 0 + co 1 * co 1) ^ m
      induction m with
      --> hk : k < nm m;  hk' : k' < nm m;  h0 : ¬m = 0;  hm : ↑m ≠ 0
      --> h1 : Os (cc m * cc m * lift u) + Os (ss m * -ss m * lift u) = 0
      --> h2 : Os (cc m * ss m * lift u) + Os (ss m * cc m * lift u) = 0
      --> ⊢ cc 0 * cc 0 + ss 0 * ss 0 = (co 0 * co 0 + co 1 * co 1) ^ 0
      | zero => simp
      --> ih : cc m * cc m + ss m * ss m = (co 0 * co 0 + co 1 * co 1) ^ m
      --> ⊢ cc (m + 1) * cc (m + 1) + ss (m + 1) * ss (m + 1) = (co 0 * co 0 + co 1 * co 1) ^ (m + 1)
      | succ m ih => rw [pow_succ, ← ih, cc_succ, ss_succ]; /-> ⊢ (co 0 * cc m - co 1 * ss m) * (co 0 * cc m - co 1 * ss m) + (co 0 * ss m + co 1 * cc m) * (co 0 * ss m + co 1 * cc m) = (cc m * cc m + ss m * ss m) * (co 0 * co 0 + co 1 * co 1) -/ ring
    have h4 : Os (cc m * cc m * lift u) + Os (ss m * ss m * lift u) = O 1 / 2 * I (W m * u) := by
      rw [← map_add, ← add_mul, h3, ← Os_lift]; /-> ⊢ Os ((co 0 * co 0 + co 1 * co 1) ^ m * lift u) = Os (lift (W m * u)) -/ exact O_congr fun n hn => by simp [on_sphere hn]
    simp only [nm, h0, if_false] at hk hk'
    --> hk : k < 2;  hk' : k' < 2
    simp only [mul_neg, neg_mul, map_neg, mul_comm (ss m) (cc m)] at h1 h2
    --> h1 : Os (cc m * cc m * lift u) + -Os (ss m * ss m * lift u) = 0
    --> h2 : Os (cc m * ss m * lift u) + Os (cc m * ss m * lift u) = 0
    interval_cases k <;> interval_cases k' <;> simp [ang, mult, h0, mul_comm (ss m) (cc m)] <;> linarith
  --> h : ¬m = m'
  · obtain ⟨b, h1, h2⟩ := hp m k
    --> b : Sm;  h1 : (tn 2) (ang m k) = ↑m * b;  h2 : (tn 2) b = ↑m * -ang m k
    obtain ⟨b', h3, h4⟩ := hp m' k'
    --> b' : Sm;  h3 : (tn 2) (ang m' k') = ↑m' * b';  h4 : (tn 2) b' = ↑m' * -ang m' k'
    have h5 := key _ _ _ _ _ _ h1 h4
    --> h5 : ↑m * Os (b * b' * lift u) + ↑m' * Os (ang m k * -ang m' k' * lift u) = 0
    have h6 := key _ _ _ _ _ _ h2 h3
    --> h6 : ↑m * Os (-ang m k * ang m' k' * lift u) + ↑m' * Os (b * b' * lift u) = 0
    simp only [mul_neg, neg_mul, map_neg] at h5 h6
    --> h5 : ↑m * Os (b * b' * lift u) + -(↑m' * Os (ang m k * ang m' k' * lift u)) = 0
    --> h6 : -(↑m * Os (ang m k * ang m' k' * lift u)) + ↑m' * Os (b * b' * lift u) = 0
    rw [if_neg (by tauto)]
    --> ⊢ Os (ang m k * ang m' k' * lift u) = 0
    have : (m : ℝ) ^ 2 - m' ^ 2 ≠ 0 := sub_ne_zero.2 (by simpa using h)
    exact mul_left_cancel₀ this (by linear_combination m' * h5 - m * h6)

def B3 : C(Space, ℝ) →ₗ[ℝ] C(Space, ℝ) →ₗ[ℝ] ℝ := (LinearMap.mul ℝ _).compr₂ O
lemma B3_def (f g) : B3 f g = O (f * g) := rfl
lemma B3_symm (f g) : B3 f g = B3 g f := by rw [B3_def, mul_comm, B3_def]
lemma B3_pos (f) : 0 ≤ B3 f f := by
  simpa [B3_def] using O_mono (f := 0) (g := f * f) fun n _ => mul_self_nonneg _

def mode (m k : ℕ) (u : A) : C(Space, ℝ) := fn (ang m k * lift u)

lemma B3_mode (m m' k k' : ℕ) (hk : k < nm m) (hk' : k' < nm m') (u v : A) :
    B3 (mode m k u) (mode m' k' v) = if m = m' ∧ k = k' then O 1 / 2 / mult m * B m u v else 0 := by
  rw [B_def, mul_assoc, ← ang_orth m m' k k' hk hk', B3_def, Os_def]; congr 1
  --> ⊢ mode m k u * mode m' k' v = fn (ang m k * ang m' k' * lift (u * v))
  simp only [mode, map_mul]; /-> ⊢ fn (ang m k) * fn (lift u) * (fn (ang m' k') * fn (lift v)) = fn (ang m k) * fn (ang m' k') * (fn (lift u) * fn (lift v)) -/ ring

lemma Full.congr3 {ι} {e : ι → C(Space, ℝ)} {f g} (h : Full B3 e f) (h' : ∀ n, ‖n‖ = 1 → g n = f n) :
    Full B3 e g := fun u => by
  --> ⊢ HasSum (fun i => (B3 (e i)) g * (B3 (e i)) u) ((B3 g) u)
  have : ∀ u, B3 u g = B3 u f := fun u => O_congr fun n hn => by simp [h' n hn]
  simpa only [B3_symm g, B3_symm f, this] using h u

lemma full_of_modes {ι} {e : ι → C(Space, ℝ)} (he : ONF B3 e) (h : ∀ m k u, k < nm m → Full B3 e (mode m k u)) (g) :
    Full B3 e g := by
  let P : C(Space, ℝ) → Prop := fun g => ∀ m u, Full B3 e (g * fn (cc m * lift u)) ∧ Full B3 e (g * fn (ss m * lift u))
  have h1 : P 1 := fun m u => by
    --> m : ℕ;  u : A  ⊢ Full B3 e (1 * fn (cc m * lift u)) ∧ Full B3 e (1 * fn (ss m * lift u))
    refine ⟨by simpa [mode, ang] using h m 0 u (by unfold nm; split_ifs <;> simp), ?_⟩
    --> ⊢ Full B3 e (1 * fn (ss m * lift u))
    rcases m with _ | m
    --> ⊢ Full B3 e (1 * fn (ss 0 * lift u))
    · simpa using Full.zero
    --> ⊢ Full B3 e (1 * fn (ss (m + 1) * lift u))
    · simpa [mode, ang] using h (m + 1) 1 u (by simp [nm])
  let R : Subalgebra ℝ C(Space, ℝ) :=
    { carrier := {a | ∀ g, P g → P (a * g)}
      mul_mem' := fun ha hb g hg => by rw [mul_assoc]; /-> ha : a✝ ∈ {a | ∀ (g : C(Space, ℝ)), P g → P (a * g)};  hb : b✝ ∈ {a | ∀ (g : C(Space, ℝ)), P g → P (a * g)};  hg : P g  ⊢ P (a✝ * (b✝ * g)) -/ exact ha _ (hb _ hg)
      add_mem' := fun ha hb g hg m u => by
        --> ha : a✝ ∈ {a | ∀ (g : C(Space, ℝ)), P g → P (a * g)}
        --> hb : b✝ ∈ {a | ∀ (g : C(Space, ℝ)), P g → P (a * g)};  hg : P g;  m : ℕ;  u : A
        --> ⊢ Full B3 e ((a✝ + b✝) * g * fn (cc m * lift u)) ∧ Full B3 e ((a✝ + b✝) * g * fn (ss m * lift u))
        simp only [add_mul]; /-> ⊢ Full B3 e (a✝ * g * fn (cc m * lift u) + b✝ * g * fn (cc m * lift u)) ∧ Full B3 e (a✝ * g * fn (ss m * lift u) + b✝ * g * fn (ss m * lift u)) -/ exact ⟨(ha g hg m u).1.add (hb g hg m u).1, (ha g hg m u).2.add (hb g hg m u).2⟩
      algebraMap_mem' := fun c g hg m u => by
        --> c : ℝ;  hg : P g;  m : ℕ;  u : A
        --> ⊢ Full B3 e ((algebraMap ℝ C(Space, ℝ)) c * g * fn (cc m * lift u)) ∧ Full B3 e ((algebraMap ℝ C(Space, ℝ)) c * g * fn (ss m * lift u))
        simp only [← Algebra.smul_def, smul_mul_assoc]; exact ⟨(hg m u).1.smul c, (hg m u).2.smul c⟩ }
  have hx : fn (co 0) ∈ R := by
    rintro g hg (_ | m) u
    --> hg : P g;  u : A
    --> ⊢ Full B3 e (fn (co 0) * g * fn (cc 0 * lift u)) ∧ Full B3 e (fn (co 0) * g * fn (ss 0 * lift u))
    · exact ⟨(hg 1 u).1.congr3 fun n _ => by simp [cc_succ]; ring, by simpa using Full.zero⟩
    --> hg : P g;  m : ℕ;  u : A
    --> ⊢ Full B3 e (fn (co 0) * g * fn (cc (m + 1) * lift u)) ∧ Full B3 e (fn (co 0) * g * fn (ss (m + 1) * lift u))
    · refine ⟨(((hg (m + 2) u).1.add (hg m ((1 - z * z) * u)).1).smul (1 / 2)).congr3 fun n hn => ?_,
        (((hg (m + 2) u).2.add (hg m ((1 - z * z) * u)).2).smul (1 / 2)).congr3 fun n hn => ?_⟩ <;>
      simp [cc_succ, ss_succ, ← on_sphere hn] <;> ring
  have hy : fn (co 1) ∈ R := by
    rintro g hg (_ | m) u
    --> hg : P g;  u : A
    --> ⊢ Full B3 e (fn (co 1) * g * fn (cc 0 * lift u)) ∧ Full B3 e (fn (co 1) * g * fn (ss 0 * lift u))
    · exact ⟨(hg 1 u).2.congr3 fun n _ => by simp [ss_succ]; ring, by simpa using Full.zero⟩
    --> hg : P g;  m : ℕ;  u : A
    --> ⊢ Full B3 e (fn (co 1) * g * fn (cc (m + 1) * lift u)) ∧ Full B3 e (fn (co 1) * g * fn (ss (m + 1) * lift u))
    · refine ⟨(((hg (m + 2) u).2.add (hg m (-(1 - z * z) * u)).2).smul (1 / 2)).congr3 fun n hn => ?_,
        (((hg (m + 2) (-u)).1.add (hg m ((1 - z * z) * u)).1).smul (1 / 2)).congr3 fun n hn => ?_⟩ <;>
      simp [-neg_sub, cc_succ, ss_succ, ← on_sphere hn] <;> ring
  have hz : fn (co 2) ∈ R := fun g hg m u =>
    ⟨(hg m (z * u)).1.congr3 fun n _ => by simp; ring, (hg m (z * u)).2.congr3 fun n _ => by simp; /-> hg : P g;  m : ℕ;  u : A;  n : Space;  x✝ : ‖n‖ = 1  ⊢ n.ofLp 2 * g n * ((fn (ss m)) n * (val (n.ofLp 2)) u) = g n * ((fn (ss m)) n * (n.ofLp 2 * (val (n.ofLp 2)) u)) -/ ring⟩
  have hs : R.SeparatesPoints := fun a b hab => by
    --> a b : Space;  hab : a ≠ b  ⊢ ∃ f ∈ (fun f => ⇑f) '' ↑R, f a ≠ f b
    obtain ⟨i, hi⟩ : ∃ i, a i ≠ b i := by by_contra! h; /-> h : ∀ (i : Fin 3), a.ofLp i = b.ofLp i  ⊢ False -/ exact hab (PiLp.ext h)
    exact ⟨_, ⟨fn (co i), by fin_cases i; exacts [hx, hy, hz], rfl⟩, hi⟩
  refine he.full_of_approx fun ε hε => ?_
  --> ε : ℝ;  hε : ε > 0  ⊢ ∃ p, Full B3 e p ∧ (B3 (g - p)) (g - p) ≤ ε
  have ho := O_one
  --> ho : 0 < O 1
  obtain ⟨p, hp, h2⟩ := ContinuousMap.exists_mem_subalgebra_near_continuous_of_isCompact_of_separatesPoints hs g
    (isCompact_sphere (0 : Space) 1) (ε := Real.sqrt (ε / O 1)) (by positivity)
  --> p : C(Space, ℝ);  hp : p ∈ R;  h2 : ∀ x ∈ Metric.sphere 0 1, ‖p x - g x‖ < √(ε / O 1)
  refine ⟨p, by simpa using (hp 1 h1 0 1).1, ?_⟩
  --> ⊢ (B3 (g - p)) (g - p) ≤ ε
  refine (O_mono (f := (g - p) * (g - p)) (g := (ε / O 1) • 1) fun n hn => ?_).trans (by simp [ho.ne'])
  --> n : Space;  hn : ‖n‖ = 1  ⊢ ((g - p) * (g - p)) n ≤ ((ε / O 1) • 1) n
  have := (Real.lt_sqrt (norm_nonneg _)).1 (h2 n (by simpa using hn))
  --> this : ‖p n - g n‖ ^ 2 < ε / O 1
  simp at this ⊢; /-> this : (p n - g n) ^ 2 < ε / O 1  ⊢ (g n - p n) * (g n - p n) ≤ ε / O 1 -/ linarith

/-- The Gibbs state doesn't depend on the choice of an eigenbasis. -/
lemma trace_eq {ι κ : Type} {e : ι → C(Space, ℝ)} {e' : κ → C(Space, ℝ)} (h1 : ∀ i, B3 (e i) (e i) = 1)
    (hf : ∀ g, Full B3 e g) (hf' : ∀ g, Full B3 e' g) {p : ι → ℝ} {p' : κ → ℝ} (hp : Summable p) (h0 : ∀ i, 0 ≤ p i)
    (h : ∀ i j, p i * B3 (e' j) (e i) = p' j * B3 (e' j) (e i)) (u : C(Space, ℝ)) (hu : ∀ n, ‖n‖ = 1 → u n ^ 2 ≤ 1) :
    HasSum (fun j => p' j * B3 (e' j) (u * e' j)) (∑' i, p i * B3 (e i) (u * e i)) := by
  have hb : ∀ i, B3 (u * e i) (u * e i) ≤ 1 := fun i => by
    --> i : ι  ⊢ (B3 (u * e i)) (u * e i) ≤ 1
    rw [← h1 i, B3_def, B3_def]; refine O_mono fun n hn => ?_
    --> n : Space;  hn : ‖n‖ = 1  ⊢ (u * e i * (u * e i)) n ≤ (e i * e i) n
    simp; /-> ⊢ u n * (e i) n * (u n * (e i) n) ≤ (e i) n * (e i) n -/ nlinarith [hu n hn, mul_self_nonneg (e i n)]
  have h2 := fun i => ((hf' (e i) (e i)).add (hf' (u * e i) (u * e i))).mul_left (p i)
  --> h2 : ∀ (i : ι), HasSum (fun i_1 => p i * ((B3 (e' i_1)) (e i) * (B3 (e' i_1)) (e i) + (B3 (e' i_1)) (u * e i) * (B3 (e' i_1)) (u * e i))) (p i * ((B3 (e i)) (e i) + (B3 (u * e i)) (u * e i)))
  have h3 : Summable fun x : ι × κ => p x.1 * (B3 (e' x.2) (e x.1) * B3 (e' x.2) (e x.1) +
      B3 (e' x.2) (u * e x.1) * B3 (e' x.2) (u * e x.1)) := by
    refine (summable_prod_of_nonneg fun x => mul_nonneg (h0 _) (add_nonneg (mul_self_nonneg _) (mul_self_nonneg _))).2
      ⟨fun i => (h2 i).summable, ?_⟩
    --> ⊢ Summable fun x => ∑' (y : κ), p (x, y).1 * ((B3 (e' (x, y).2)) (e (x, y).1) * (B3 (e' (x, y).2)) (e (x, y).1) + (B3 (e' (x, y).2)) (u * e (x, y).1) * (B3 (e' (x, y).2)) (u * e (x, y).1))
    simp only [(h2 _).tsum_eq]
    --> ⊢ Summable fun x => p x * ((B3 (e x)) (e x) + (B3 (u * e x)) (u * e x))
    exact (hp.mul_right 2).of_nonneg_of_le (fun i => mul_nonneg (h0 i) (add_nonneg (B3_pos _) (B3_pos _)))
      fun i => mul_le_mul_of_nonneg_left (by linarith [hb i, h1 i]) (h0 i)
  obtain ⟨s, hs⟩ : Summable fun x : ι × κ => p x.1 * (B3 (e' x.2) (e x.1) * B3 (e' x.2) (u * e x.1)) := by
    refine h3.of_norm_bounded fun x => ?_
    --> x : ι × κ
    --> ⊢ ‖…‖ ≤ p x.1 * ((B3 (e' x.2)) (e x.1) * (B3 (e' x.2)) (e x.1) + (B3 (e' x.2)) (u * e x.1) * (B3 (e' x.2)) (u * e x.1))
    rw [norm_mul, Real.norm_of_nonneg (h0 _)]
    --> ⊢ p x.1 * ‖(B3 (e' x.2)) (e x.1) * (B3 (e' x.2)) (u * e x.1)‖ ≤ …
    refine mul_le_mul_of_nonneg_left ?_ (h0 _)
    --> ⊢ ‖(B3 (e' x.2)) (e x.1) * (B3 (e' x.2)) (u * e x.1)‖ ≤ (B3 (e' x.2)) (e x.1) * (B3 (e' x.2)) (e x.1) + (B3 (e' x.2)) (u * e x.1) * (B3 (e' x.2)) (u * e x.1)
    generalize B3 (e' x.2) (e x.1) = a; generalize B3 (e' x.2) (u * e x.1) = b
    --> a b : ℝ  ⊢ ‖a * b‖ ≤ a * a + b * b
    exact abs_le.2 ⟨by nlinarith [sq_nonneg (a + b)], by nlinarith [sq_nonneg (a - b)]⟩
  rw [(hs.prod_fiberwise fun i => (hf' (e i) (u * e i)).mul_left (p i)).tsum_eq]
  --> ⊢ HasSum (fun j => p' j * (B3 (e' j)) (u * e' j)) s
  refine ((Equiv.prodComm κ ι).hasSum_iff.2 hs).prod_fiberwise fun j => ?_
  --> j : κ
  --> ⊢ HasSum (fun c => ((fun x => p x.1 * ((B3 (e' x.2)) (e x.1) * (B3 (e' x.2)) (u * e x.1))) ∘ ⇑(Equiv.prodComm κ ι)) (j, c)) (p' j * (B3 (e' j)) (u * e' j))
  refine ((hf (e' j) (u * e' j)).mul_left (p' j)).congr_fun fun i => ?_
  --> i : ι  ⊢ … (j, i) = p' j * ((B3 (e i)) (e' j) * (B3 (e i)) (u * e' j))
  change p i * (B3 (e' j) (e i) * B3 (e' j) (u * e i)) = _
  --> ⊢ p i * ((B3 (e' j)) (e i) * (B3 (e' j)) (u * e i)) = p' j * ((B3 (e i)) (e' j) * (B3 (e i)) (u * e' j))
  rw [← mul_assoc, h, mul_assoc, B3_symm (e' j)]; congr 2
  --> ⊢ (B3 (e' j)) (u * e i) = (B3 (e i)) (u * e' j)
  simp only [B3_def]; congr 1; /-> ⊢ e' j * (u * e i) = e i * (u * e' j) -/ ring

namespace States
variable (S : States field)

lemma mult_pos (m) : 0 < mult m := by unfold mult; split_ifs <;> norm_num
def amp (m : ℕ) : ℝ := Real.sqrt (O 1 / 2 / mult m)⁻¹
lemma amp_sq (m) : amp m * amp m * (O 1 / 2 / mult m) = 1 := by
  have := O_one; have := mult_pos m
  --> this✝ : 0 < O 1;  this : 0 < mult m
  rw [amp, Real.mul_self_sqrt (by positivity)]; /-> ⊢ (O 1 / 2 / mult m)⁻¹ * (O 1 / 2 / mult m) = 1 -/ field_simp

abbrev τ := Σ i : S.σ, Fin (nm (S.sec i))
def wave (a : S.τ) : Sm := amp (S.sec a.1) • (ang (S.sec a.1) a.2 * lift (S.f a.1))
lemma fn_wave (a) : fn (S.wave a) = amp (S.sec a.1) • mode (S.sec a.1) a.2 (S.f a.1) := by
  simp only [wave, map_smul, mode]

lemma wave_eigen (a) {n : Space} (hn : ‖n‖ = 1) : fn (ham (S.wave a)) n = S.E a.1 * fn (S.wave a) n := by
  rw [wave, ← mul_smul_comm, ← map_smul, ham_ang _ _ _ hn]; simp [S.eigen]; /-> ⊢ amp (S.sec a.fst) * (S.E a.fst * ((fn (ang (S.sec a.fst) ↑a.snd)) n * (val (n.ofLp 2)) (S.f a.fst))) = S.E a.fst * (amp (S.sec a.fst) * ((fn (ang (S.sec a.fst) ↑a.snd)) n * (val (n.ofLp 2)) (S.f a.fst))) -/ ring

lemma wave_mean (a) (u : A) :
    B3 (fn (S.wave a)) (fn (lift u) * fn (S.wave a)) = B (S.sec a.1) (S.f a.1) (u * S.f a.1) := by
  have : ∀ m k v, fn (lift u) * mode m k v = mode m k (u * v) := fun m k v => by simp only [mode, map_mul]; /-> m k : ℕ;  v : A  ⊢ fn (lift u) * (fn (ang m k) * fn (lift v)) = fn (ang m k) * (fn (lift u) * fn (lift v)) -/ ring
  simp only [fn_wave, mul_smul_comm, this, map_smul, LinearMap.smul_apply, B3_mode _ _ _ _ a.2.2 a.2.2]
  --> ⊢ (amp (S.sec a.fst) • amp (S.sec a.fst) • if True ∧ True then O 1 / 2 / mult (S.sec a.fst) * … else 0) = ((B (S.sec a.fst)) (S.f a.fst)) (u * S.f a.fst)
  simp; /-> ⊢ amp (S.sec a.fst) * (amp (S.sec a.fst) * (O 1 / 2 / mult (S.sec a.fst) * …)) = … -/ linear_combination B (S.sec a.1) (S.f a.1) (u * S.f a.1) * amp_sq (S.sec a.1)

lemma wave_onf : ONF B3 fun a => fn (S.wave a) := by
  refine ⟨B3_symm, B3_pos, fun a => by simpa [S.one] using S.wave_mean a 1, ?_⟩
  --> ⊢ ∀ (i j : S.τ), i ≠ j → (B3 (fn (S.wave i))) (fn (S.wave j)) = 0
  rintro ⟨i, k⟩ ⟨j, l⟩ h
  --> i : S.σ;  k : Fin (nm (S.sec i));  j : S.σ;  l : Fin (nm (S.sec j));  h : ⟨i, k⟩ ≠ ⟨j, l⟩
  --> ⊢ (B3 (fn (S.wave ⟨i, k⟩))) (fn (S.wave ⟨j, l⟩)) = 0
  simp only [fn_wave, map_smul, LinearMap.smul_apply, B3_mode _ _ _ _ k.2 l.2]
  --> ⊢ (amp (S.sec j) • amp (S.sec i) • if S.sec i = S.sec j ∧ ↑k = ↑l then O 1 / 2 / mult (S.sec i) * ((B (S.sec i)) (S.f i)) (S.f j) else 0) = 0
  split_ifs with h1
  --> h1 : S.sec i = S.sec j ∧ ↑k = ↑l
  --> ⊢ amp (S.sec j) • amp (S.sec i) • (O 1 / 2 / mult (S.sec i) * ((B (S.sec i)) (S.f i)) (S.f j)) = 0
  · rw [S.zero i j h1.1.symm (by rintro rfl; exact h (by rw [Fin.ext h1.2]))]; /-> ⊢ amp (S.sec j) • amp (S.sec i) • (O 1 / 2 / mult (S.sec i) * 0) = 0 -/ simp
  --> h1 : ¬(S.sec i = S.sec j ∧ ↑k = ↑l)  ⊢ amp (S.sec j) • amp (S.sec i) • 0 = 0
  · simp

lemma wave_full (g) : Full B3 (fun a => fn (S.wave a)) g := by
  refine full_of_modes S.wave_onf (fun m k u hk => S.wave_onf.full_of_sq ?_) g
  --> m k : ℕ;  u : A;  hk : k < nm m
  --> ⊢ HasSum (fun i => (B3 (fn (S.wave i))) (mode m k u) ^ 2) ((B3 (mode m k u)) (mode m k u))
  rw [B3_mode _ _ _ _ hk hk, if_pos ⟨rfl, rfl⟩]
  --> ⊢ HasSum (fun i => (B3 (fn (S.wave i))) (mode m k u) ^ 2) (O 1 / 2 / mult m * ((B m) u) u)
  refine HasSum.sigma_of_hasSum ((S.full m u u).mul_left _) (fun i => ?_) (S.wave_onf.summable _)
  --> i : S.σ
  --> ⊢ HasSum (fun c => (B3 (fn (S.wave ⟨i, c⟩))) (mode m k u) ^ 2) (O 1 / 2 / mult m * if S.sec i = m then ((B m) (S.f i)) u * ((B m) (S.f i)) u else 0)
  simp only [fn_wave, map_smul, LinearMap.smul_apply, B3_mode _ _ _ _ (Fin.isLt _) hk]
  --> ⊢ HasSum (fun c => (amp (S.sec i) • if S.sec i = m ∧ ↑c = k then O 1 / 2 / mult (S.sec i) * ((B (S.sec i)) (S.f i)) u else 0) ^ 2) …
  by_cases h : S.sec i = m
  --> h : S.sec i = m
  · subst h
    --> hk : k < nm (S.sec i)
    --> ⊢ HasSum (fun c => (amp (S.sec i) • if S.sec i = S.sec i ∧ ↑c = k then … else 0) ^ 2) (O 1 / 2 / mult (S.sec i) * if S.sec i = S.sec i then ((B (S.sec i)) (S.f i)) u * ((B (S.sec i)) (S.f i)) u else 0)
    refine (hasSum_ite_eq (⟨k, hk⟩ : Fin _) _).congr_fun fun l => ?_
    --> l : Fin (nm (S.sec i))
    --> ⊢ (amp (S.sec i) • if S.sec i = S.sec i ∧ ↑l = k then … else 0) ^ 2 = if l = ⟨k, hk⟩ then O 1 / 2 / mult (S.sec i) * … else 0
    by_cases h : l.1 = k
    --> h : ↑l = k
    · simp [Fin.ext_iff, h]
      --> ⊢ (amp (S.sec i) * (O 1 / 2 / mult (S.sec i) * ((B (S.sec i)) (S.f i)) u)) ^ 2 = O 1 / 2 / mult (S.sec i) * (((B (S.sec i)) (S.f i)) u * ((B (S.sec i)) (S.f i)) u)
      linear_combination O 1 / 2 / mult (S.sec i) * B (S.sec i) (S.f i) u ^ 2 * amp_sq (S.sec i)
    --> h : ¬↑l = k
    · simp [Fin.ext_iff, h]
  --> h : ¬S.sec i = m
  · simp [h]

lemma sum_nm (m : ℕ) (x : ℝ) : HasSum (fun _ : Fin (nm m) => x) (mult m * x) := by
  convert hasSum_fintype fun _ : Fin (nm m) => x
  --> ⊢ mult m * x = ∑ b, x
  rw [Finset.sum_const, Finset.card_fin]; /-> ⊢ mult m * x = nm m • x -/ simp [nm, mult]

lemma wave_summable {β : ℝ} (hβ : 0 < β) : Summable fun a : S.τ => Real.exp (-β * S.E a.1) := by
  refine (summable_sigma_of_nonneg fun _ => (Real.exp_pos _).le).2 ⟨fun _ => Summable.of_finite, ?_⟩
  --> ⊢ Summable fun x => ∑' (y : Fin (nm (S.sec x))), Real.exp (-β * S.E ⟨x, y⟩.fst)
  simp only [(sum_nm _ _).tsum_eq]
  --> ⊢ Summable fun x => mult (S.sec x) * Real.exp (-β * S.E x)
  exact ((S.summable β hβ).mul_left 2).of_nonneg_of_le (fun _ => (mul_pos (mult_pos _) (Real.exp_pos _)).le)
    fun _ => by gcongr; unfold mult; /-> x✝ : S.σ  ⊢ (if S.sec x✝ = 0 then 1 else 2) ≤ 2 -/ split_ifs <;> norm_num

include S in
theorem eigenbasis : ∃ E ψ, IsEigenbasis E ψ := by
  have : Countable S.τ := by
    have h := (S.wave_summable one_pos).countable_support
    --> h : (Function.support fun a => Real.exp (-1 * S.E a.fst)).Countable
    simpa [Function.support, Set.countable_univ_iff] using h
  have : Infinite S.τ := Infinite.of_surjective (fun a => S.sec a.1) fun m => by
    --> m : ℕ  ⊢ ∃ a, (fun a => S.sec a.fst) a = m
    obtain ⟨i, hi⟩ := S.surj m
    --> i : S.σ;  hi : S.sec i = m
    exact ⟨⟨i, ⟨0, by unfold nm; split_ifs <;> simp⟩⟩, hi⟩
  obtain ⟨e⟩ : Nonempty (ℕ ≃ S.τ) := inferInstance
  refine ⟨fun a => S.E (e a).1, fun a => fn (S.wave (e a)), fun a => Sm.smooth _, fun a n hn => ?_, fun a b => ?_,
    fun f hf => ?_, fun β hβ => e.summable_iff.2 (S.wave_summable hβ)⟩
  --> a : ℕ;  n : Space;  hn : ‖n‖ = 1
  --> ⊢ hamiltonian (⇑(fn (S.wave (e a)))) n = S.E (e a).fst * (fn (S.wave (e a))) n
  · rw [← fn_ham, S.wave_eigen _ hn]
  --> a b : ℕ  ⊢ overSphere (⇑(fn (S.wave (e a))) * ⇑(fn (S.wave (e b)))) = if a = b then 1 else 0
  · split_ifs with h
    --> h : a = b  ⊢ overSphere (⇑(fn (S.wave (e a))) * ⇑(fn (S.wave (e b)))) = 1
    · subst h; /-> ⊢ overSphere (⇑(fn (S.wave (e a))) * ⇑(fn (S.wave (e a)))) = 1 -/ exact S.wave_onf.one _
    --> h : ¬a = b  ⊢ overSphere (⇑(fn (S.wave (e a))) * ⇑(fn (S.wave (e b)))) = 0
    · exact S.wave_onf.zero _ _ (e.injective.ne h)
  --> f : Space → ℝ;  hf : Continuous f
  --> ⊢ HasSum (fun a => overSphere (⇑(fn (S.wave (e a))) * f) ^ 2) (overSphere (f * f))
  · simp only [sq]; /-> ⊢ HasSum (fun a => … * overSphere (⇑(fn (S.wave (e a))) * f)) (overSphere (f * f)) -/ exact e.hasSum_iff.2 (S.wave_full ⟨f, hf⟩ ⟨f, hf⟩)

theorem mean_eq {E ψ} (h : IsEigenbasis E ψ) {T : ℝ} (hT : 0 < T) :
    (∑' a, Real.exp (-E a / T) * overSphere fun n => n 2 * ψ a n ^ 2) / ∑' a, Real.exp (-E a / T) = S.mean (1 / T) := by
  let e : ℕ → Sm := fun a => Sm.mk (ψ a) (h.smooth a)
  have ho : ONF B3 fun a => fn (e a) := ⟨B3_symm, B3_pos, fun a => (h.orthonormal a a).trans (if_pos rfl),
    fun a b hab => (h.orthonormal a b).trans (if_neg hab)⟩
  have key : ∀ u : A, (∀ x, x * x ≤ 1 → val x u ^ 2 ≤ 1) →
      ∑' i, Real.exp (-(1 / T) * S.E i) * (mult (S.sec i) * B (S.sec i) (S.f i) (u * S.f i)) =
      ∑' a, Real.exp (-(1 / T) * E a) * B3 (fn (e a)) (fn (lift u) * fn (e a)) := fun u hu => by
    --> u : A;  hu : ∀ (x : ℝ), x * x ≤ 1 → (val x) u ^ 2 ≤ 1
    --> ⊢ ∑' (i : S.σ), Real.exp (-(1 / T) * S.E i) * (mult (S.sec i) * ((B (S.sec i)) (S.f i)) (u * S.f i)) = ∑' (a : ℕ), Real.exp (-(1 / T) * E a) * (B3 (fn (e a))) (fn (lift u) * fn (e a))
    have h1 := trace_eq (p' := fun a : S.τ => Real.exp (-(1 / T) * S.E a.1)) ho.one
      (fun g => ho.full_of_sq (h.complete g g.2)) S.wave_full (h.summable (1 / T) (by positivity))
      (fun _ => (Real.exp_pos _).le) (fun a j => by
        --> a : ℕ;  j : S.τ
        --> ⊢ Real.exp (-(1 / T) * E a) * (B3 (fn (S.wave j))) (fn (e a)) = Real.exp (-(1 / T) * S.E j.fst) * (B3 (fn (S.wave j))) (fn (e a))
        have h2 := ham_symm (S.wave j) (e a)
        --> h2 : Os (ham (S.wave j) * e a) = Os (S.wave j * ham (e a))
        have h3 : Os (ham (S.wave j) * e a) = O (S.E j.1 • (fn (S.wave j) * fn (e a))) :=
          O_congr fun n hn => by simp [S.wave_eigen j hn, mul_assoc]
        have h4 : Os (S.wave j * ham (e a)) = O (E a • (fn (S.wave j) * fn (e a))) :=
          O_congr fun n hn => by simp [fn_ham, e, h.eigen a n hn]; /-> n : Space;  hn : ‖n‖ = 1  ⊢ (fn (S.wave j)) n * (E a * ψ a n) = E a * ((fn (S.wave j)) n * ψ a n) -/ ring
        rw [h3, h4, map_smul, map_smul] at h2
        --> h2 : S.E j.fst • O (fn (S.wave j) * fn (e a)) = E a • O (fn (S.wave j) * fn (e a))
        rcases mul_eq_mul_right_iff.1 h2 with h5 | h5 <;> simp [B3_def, h5])
      (fn (lift u)) (fun n hn => hu _ (by nlinarith [on_sphere hn, mul_self_nonneg (n 0), mul_self_nonneg (n 1)]))
    --> h1 : HasSum (fun j => Real.exp (-(1 / T) * S.E j.fst) * (B3 (fn (S.wave j))) (fn (lift u) * fn (S.wave j))) (∑' (i : ℕ), Real.exp (-(1 / T) * E i) * (B3 (fn (e i))) (fn (lift u) * fn (e i)))
    simp only [wave_mean] at h1
    --> h1 : HasSum (fun j => Real.exp (-(1 / T) * S.E j.fst) * ((B (S.sec j.fst)) (S.f j.fst)) (u * S.f j.fst)) …
    refine (h1.sigma fun i => ?_).tsum_eq
    --> i : S.σ
    --> ⊢ HasSum (fun c => Real.exp (-(1 / T) * S.E ⟨i, c⟩.fst) * ((B (S.sec ⟨i, c⟩.fst)) (S.f ⟨i, c⟩.fst)) (u * S.f ⟨i, c⟩.fst)) (Real.exp (-(1 / T) * S.E i) * …)
    rw [mul_left_comm]; /-> ⊢ HasSum … (mult (S.sec i) * (Real.exp (-(1 / T) * S.E i) * ((B (S.sec i)) (S.f i)) (u * S.f i))) -/ exact sum_nm (S.sec i) (Real.exp (-(1 / T) * S.E i) * B (S.sec i) (S.f i) (u * S.f i))
  have k1 := key z (by simp [sq])
  --> k1 : ∑' (i : S.σ), Real.exp (-(1 / T) * S.E i) * (mult (S.sec i) * ((B (S.sec i)) (S.f i)) (z * S.f i)) = ∑' (a : ℕ), Real.exp (-(1 / T) * E a) * (B3 (fn (e a))) (fn (lift z) * fn (e a))
  have k2 := key 1 (by simp)
  --> k2 : ∑' (i : S.σ), Real.exp (-(1 / T) * S.E i) * (mult (S.sec i) * ((B (S.sec i)) (S.f i)) (1 * S.f i)) = ∑' (a : ℕ), Real.exp (-(1 / T) * E a) * (B3 (fn (e a))) (fn (lift 1) * fn (e a))
  simp only [map_one, one_mul, S.one, ho.one, mul_one] at k2
  --> k2 : ∑' (i : S.σ), Real.exp (-(1 / T) * S.E i) * mult (S.sec i) = ∑' (a : ℕ), Real.exp (-(1 / T) * E a)
  simp only [mean, ζ, k1, k2, show ∀ a, -E a / T = -(1 / T) * E a from fun a => by ring]
  --> ⊢ (∑' (a : ℕ), Real.exp (-(1 / T) * E a) * …) / ∑' (a : ℕ), Real.exp (-(1 / T) * E a) = (∑' (a : ℕ), Real.exp (-(1 / T) * E a) * (B3 (fn (e a))) (fn (lift z) * fn (e a))) / ∑' (a : ℕ), Real.exp (-(1 / T) * E a)
  congr 2; funext a; congr 1
  --> a : ℕ  ⊢ (overSphere fun n => n.ofLp 2 * ψ a n ^ 2) = (B3 (fn (e a))) (fn (lift z) * fn (e a))
  change _ = overSphere _
  --> ⊢ … = overSphere ⇑(((LinearMap.mul ℝ C(Space, ℝ)) (fn (e a))) (fn (lift z) * fn (e a)))
  congr 1; funext n; simp [e]; /-> n : Space  ⊢ n.ofLp 2 * ψ a n ^ 2 = ψ a n * (n.ofLp 2 * ψ a n) -/ ring

end States

theorem claims {lo hi : ℝ} (hF : 0 < field) (hT : 0 < temperature)
    (h : ∀ S : States field, lo ≤ S.mean (1 / temperature) ∧ S.mean (1 / temperature) < hi) : Claim lo ∧ ¬Claim hi := by
  obtain ⟨S⟩ := states_exist hF
  --> S : States field
  refine ⟨fun E ψ hψ => by rw [S.mean_eq hψ hT]; exact (h S).1, fun hc => ?_⟩
  --> hc : Claim hi  ⊢ False
  obtain ⟨E, ψ, hψ⟩ := S.eigenbasis
  --> E : ℕ → ℝ;  ψ : ℕ → Space → ℝ;  hψ : IsEigenbasis E ψ
  have := hc E ψ hψ
  --> this : hi ≤ (∑' (a : ℕ), Real.exp (-E a / temperature) * overSphere fun n => n.ofLp 2 * ψ a n ^ 2) / ∑' (a : ℕ), Real.exp (-E a / temperature)
  rw [S.mean_eq hψ hT] at this
  --> this : hi ≤ S.mean (1 / temperature)
  exact not_lt.2 this (h S).2

end Rotor
end

/-! ## What the commutation relations and positivity say about the moments -/
noncomputable section
namespace Rotor

/-- `Lp F μ H d` is the normal-ordered power :(F cos θ - J₋J₊)^d: in the sector μ. -/
def Lp (F μ E : ℝ) : ℕ → ℝ
  | 0 => 1
  | d + 1 => (lam (μ + d) - E) * Lp F μ E d + d * (1 - d) * (F * F) * Lp F μ E (d - 2)

/-- Up to a commutator with H, `Vp F μ H cos θ (d + 1)` is (d + 1) J₋ (Lp F (μ + 1) H d) J₊. -/
def Vp (F μ E ζ : ℝ) : ℕ → ℝ
  | 0 => 0
  | d + 1 => (lam (μ + d) - E) * Vp F μ E ζ d + d * (1 - d) * (F * F) * Vp F μ E ζ (d - 2)
      - Lp F μ E (d + 1) + F * ζ * Lp F μ E d

def Y (F : ℝ) : ℕ → ℝ → A →ₗ[ℝ] A →ₗ[ℝ] A
  | 0, _ => LinearMap.mul ℝ A
  | d + 1, μ => F • Y F d μ ∘ₗ LinearMap.mulLeft ℝ z - ((Y F d (μ + 1)).compl₂ D).compr₂ (Jm μ)

variable {F : ℝ}
lemma Y_zero (μ φ w) : Y F 0 μ φ w = φ * w := rfl
lemma Y_succ (d μ φ w) : Y F (d + 1) μ φ w = F • Y F d μ (z * φ) w - Jm μ (Y F d (μ + 1) φ (D w)) := rfl

lemma Y_pred (F) (d : ℕ) (μ φ w) : (d : ℝ) • Y F d μ φ w =
    (d : ℝ) • (F • Y F (d - 1) μ (z * φ) w - Jm μ (Y F (d - 1) (μ + 1) φ (D w))) := by
  cases d <;> simp [Y_succ]

lemma Y_pred2 (F) (d : ℕ) (μ φ w) : (d * (1 - d) : ℝ) • Y F (d - 1) μ φ w =
    (d * (1 - d) : ℝ) • (F • Y F (d - 2) μ (z * φ) w - Jm μ (Y F (d - 2) (μ + 1) φ (D w))) := by
  rcases d with _ | _ | d <;> simp [Y_succ]

lemma Y_z (F) (d : ℕ) (μ φ w) : Y F d μ φ (z * w) = Y F d μ (z * φ) w - (d : ℝ) • Jm μ (Y F (d - 1) (μ + 1) φ w) := by
  induction d generalizing μ φ w with
  --> ⊢ ((Y F 0 μ) φ) (z * w) = ((Y F 0 μ) (z * φ)) w - ↑0 • (Jm μ) (((Y F (0 - 1) (μ + 1)) φ) w)
  | zero => simp [Y_zero]; /-> ⊢ φ * (z * w) = z * φ * w -/ ring
  | succ d ih =>
    --> ih : ∀ (μ : ℝ) (φ w : A), ((Y F d μ) φ) (z * w) = ((Y F d μ) (z * φ)) w - ↑d • (Jm μ) (((Y F (d - 1) (μ + 1)) φ) w)
    --> ⊢ ((Y F (d + 1) μ) φ) (z * w) = ((Y F (d + 1) μ) (z * φ)) w - ↑(d + 1) • (Jm μ) (((Y F (d + 1 - 1) (μ + 1)) φ) w)
    have h := congrArg (Jm μ) (Y_pred F d (μ + 1) φ w)
    --> h : (Jm μ) (↑d • ((Y F d (μ + 1)) φ) w) = (Jm μ) (↑d • (F • ((Y F (d - 1) (μ + 1)) (z * φ)) w - (Jm (μ + 1)) (((Y F (d - 1) (μ + 1 + 1)) φ) (D w))))
    simp only [Y_succ, D_mul, D_z, one_mul, map_add, map_sub, map_smul, ih, Nat.add_sub_cancel, Nat.cast_succ] at h ⊢
    --> h : ↑d • (Jm μ) (((Y F d (μ + 1)) φ) w) = ↑d • (F • (Jm μ) (((Y F (d - 1) (μ + 1)) (z * φ)) w) - (Jm μ) ((Jm (μ + 1)) …))
    --> ⊢ F • (((Y F d μ) (z * (z * φ))) w - ↑d • (Jm μ) (((Y F (d - 1) (μ + 1)) (z * φ)) w)) - ((Jm μ) (((Y F d (μ + 1)) φ) w) + ((Jm μ) (((Y F d (μ + 1)) (z * φ)) (D w)) - ↑d • (Jm μ) ((Jm (μ + 1)) (((Y F (d - 1) (μ + 1 + 1)) φ) (D w))))) = F • ((Y F d μ) (z * (z * φ))) w - (Jm μ) (((Y F d (μ + 1)) (z * φ)) (D w)) - (↑d + 1) • (Jm μ) (((Y F d (μ + 1)) φ) w)
    linear_combination (norm := module) h

lemma Y_J (F) (d : ℕ) (μ φ w) : Jm μ (Y F d (μ + 1) φ w) =
    Y F d μ (z * (z * φ) - φ) (D w) + (2 * μ + 2 * d + 2) • Y F d μ (z * φ) w + Y F d μ (z * (z * D φ) - D φ) w
      - (d * F) • Y F (d - 1) μ (z * (z * φ) + φ) w := by
  induction d generalizing μ φ w with
  --> ⊢ (Jm μ) (((Y F 0 (μ + 1)) φ) w) = ((Y F 0 μ) (z * (z * φ) - φ)) (D w) + (2 * μ + 2 * ↑0 + 2) • ((Y F 0 μ) (z * φ)) w + ((Y F 0 μ) (z * (z * D φ) - D φ)) w - (↑0 * F) • ((Y F (0 - 1) μ) (z * (z * φ) + φ)) w
  | zero => simp [Y_zero, Jm_def, smul_C, map_ofNat]; /-> ⊢ 2 * (C μ + 1) * z * (φ * w) - (1 - z * z) * (D φ * w + φ * D w) = z * (z * φ) * D w - φ * D w + (2 * C μ + 2) * (z * φ * w) + (z * (z * D φ) * w - D φ * w) -/ ring
  | succ d ih =>
    --> ih : ∀ (μ : ℝ) (φ w : A), (Jm μ) (((Y F d (μ + 1)) φ) w) = ((Y F d μ) (z * (z * φ) - φ)) (D w) + (2 * μ + 2 * ↑d + 2) • ((Y F d μ) (z * φ)) w + ((Y F d μ) (z * (z * D φ) - D φ)) w - (↑d * F) • ((Y F (d - 1) μ) (z * (z * φ) + φ)) w
    --> ⊢ (Jm μ) (((Y F (d + 1) (μ + 1)) φ) w) = ((Y F (d + 1) μ) (z * (z * φ) - φ)) (D w) + (2 * μ + 2 * ↑(d + 1) + 2) • ((Y F (d + 1) μ) (z * φ)) w + ((Y F (d + 1) μ) (z * (z * D φ) - D φ)) w - (↑(d + 1) * F) • ((Y F (d + 1 - 1) μ) (z * (z * φ) + φ)) w
    have h1 := ih μ (z * φ) w
    --> h1 : (Jm μ) (((Y F d (μ + 1)) (z * φ)) w) = ((Y F d μ) (z * (z * (z * φ)) - z * φ)) (D w) + (2 * μ + 2 * ↑d + 2) • ((Y F d μ) (z * (z * φ))) w + ((Y F d μ) (z * (z * D (z * φ)) - D (z * φ))) w - (↑d * F) • ((Y F (d - 1) μ) (z * (z * (z * φ)) + z * φ)) w
    have h2 := congrArg (Jm μ) (ih (μ + 1) φ (D w))
    --> h2 : (Jm μ) ((Jm (μ + 1)) (((Y F d (μ + 1 + 1)) φ) (D w))) = (Jm μ) (((Y F d (μ + 1)) (z * (z * φ) - φ)) (D (D w)) + (2 * (μ + 1) + 2 * ↑d + 2) • ((Y F d (μ + 1)) (z * φ)) (D w) + ((Y F d (μ + 1)) (z * (z * D φ) - D φ)) (D w) - (↑d * F) • ((Y F (d - 1) (μ + 1)) (z * (z * φ) + φ)) (D w))
    simp only [Y_succ, D_mul, D_z, one_mul, mul_add, map_add, map_sub, map_smul, Nat.add_sub_cancel, Nat.cast_succ,
      LinearMap.add_apply, LinearMap.sub_apply] at h1 h2 ⊢
    --> h1 : … = ((Y F d μ) (z * (z * (z * φ)))) (D w) - ((Y F d μ) (z * φ)) (D w) + … + (((Y F d μ) (z * (z * φ))) w + ((Y F d μ) (z * (z * (z * D φ)))) w - (((Y F d μ) φ) w + ((Y F d μ) (z * D φ)) w)) - (↑d * F) • (((Y F (d - 1) μ) (z * (z * (z * φ)))) w + ((Y F (d - 1) μ) (z * φ)) w)
    --> h2 : … = (Jm μ) (((Y F d (μ + 1)) (z * (z * φ))) (D (D w))) - (Jm μ) (((Y F d (μ + 1)) φ) (D (D w))) + (2 * μ + 2 * 1 + 2 * ↑d + 2) • (Jm μ) (((Y F d (μ + 1)) (z * φ)) (D w)) + ((Jm μ) (((Y F d (μ + 1)) (z * (z * D φ))) (D w)) - (Jm μ) (((Y F d (μ + 1)) (D φ)) (D w))) - (↑d * F) • ((Jm μ) (((Y F (d - 1) (μ + 1)) (z * (z * φ))) (D w)) + (Jm μ) (((Y F (d - 1) (μ + 1)) φ) (D w)))
    --> ⊢ (long)
    linear_combination (norm := module) F • h1 - h2 + F • Y_pred F d μ φ w + F • Y_pred F d μ (z * (z * φ)) w

lemma D_H (F μ w) : D (H F μ w) = H F (μ + 1) (D w) - F • w := by simp [H_eq, smul_C]; /-> ⊢ 2 * (C μ + 1) * D w + 2 * (C μ + 1) * z * D (D w) - ((-z + -z) * D (D w) + (1 - z * z) * D (D (D w))) + C μ * (C μ + 1) * D w - C F * (w + z * D w) = 2 * (C μ + 1 + 1) * z * D (D w) - (1 - z * z) * D (D (D w)) + (C μ + 1) * (C μ + 1 + 1) * D w - C F * (z * D w) - C F * w -/ ring

lemma Y_H (F) (d : ℕ) (μ φ w) : Y F d μ φ (H F μ w) =
    lam (μ + d) • Y F d μ φ w - Y F (d + 1) μ φ w + (d * (1 - d) * (F * F)) • Y F (d - 2) μ φ w
      - Y F d μ (z * (z * D φ) - D φ) (D w) + (d * F) • Y F (d - 1) μ (z * (z * D φ) - D φ) w := by
  induction d generalizing μ φ w with
  --> ⊢ ((Y F 0 μ) φ) ((H F μ) w) = lam (μ + ↑0) • ((Y F 0 μ) φ) w - ((Y F (0 + 1) μ) φ) w + (↑0 * (1 - ↑0) * (F * F)) • ((Y F (0 - 2) μ) φ) w - ((Y F 0 μ) (z * (z * D φ) - D φ)) (D w) + (↑0 * F) • ((Y F (0 - 1) μ) (z * (z * D φ) - D φ)) w
  | zero => simp [Y_zero, Y_succ, Jm_def, H_eq, smul_C, lam]; /-> ⊢ φ * (2 * (C μ + 1) * z * D w - (1 - z * z) * D (D w) + C μ * (C μ + 1) * w - C F * (z * w)) = C μ * (C μ + 1) * (φ * w) - (C F * (z * φ * w) - (2 * (C μ + 1) * z * (φ * D w) - (1 - z * z) * (D φ * D w + φ * D (D w)))) - (z * (z * D φ) * D w - D φ * D w) -/ ring
  | succ d ih =>
    --> ih : ∀ (μ : ℝ) (φ w : A), ((Y F d μ) φ) ((H F μ) w) = lam (μ + ↑d) • ((Y F d μ) φ) w - ((Y F (d + 1) μ) φ) w + (↑d * (1 - ↑d) * (F * F)) • ((Y F (d - 2) μ) φ) w - ((Y F d μ) (z * (z * D φ) - D φ)) (D w) + (↑d * F) • ((Y F (d - 1) μ) (z * (z * D φ) - D φ)) w
    --> ⊢ ((Y F (d + 1) μ) φ) ((H F μ) w) = lam (μ + ↑(d + 1)) • ((Y F (d + 1) μ) φ) w - ((Y F (d + 1 + 1) μ) φ) w + (↑(d + 1) * (1 - ↑(d + 1)) * (F * F)) • ((Y F (d + 1 - 2) μ) φ) w - ((Y F (d + 1) μ) (z * (z * D φ) - D φ)) (D w) + (↑(d + 1) * F) • ((Y F (d + 1 - 1) μ) (z * (z * D φ) - D φ)) w
    have h1 := ih μ (z * φ) w
    --> h1 : ((Y F d μ) (z * φ)) ((H F μ) w) = lam (μ + ↑d) • ((Y F d μ) (z * φ)) w - ((Y F (d + 1) μ) (z * φ)) w + (↑d * (1 - ↑d) * (F * F)) • ((Y F (d - 2) μ) (z * φ)) w - ((Y F d μ) (z * (z * D (z * φ)) - D (z * φ))) (D w) + (↑d * F) • ((Y F (d - 1) μ) (z * (z * D (z * φ)) - D (z * φ))) w
    have h2 := congrArg (Jm μ) (ih (μ + 1) φ (D w))
    --> h2 : (Jm μ) (((Y F d (μ + 1)) φ) ((H F (μ + 1)) (D w))) = (Jm μ) (lam (μ + 1 + ↑d) • ((Y F d (μ + 1)) φ) (D w) - ((Y F (d + 1) (μ + 1)) φ) (D w) + (↑d * (1 - ↑d) * (F * F)) • ((Y F (d - 2) (μ + 1)) φ) (D w) - ((Y F d (μ + 1)) (z * (z * D φ) - D φ)) (D (D w)) + (↑d * F) • ((Y F (d - 1) (μ + 1)) (z * (z * D φ) - D φ)) (D w))
    have h3 := Y_J F d μ φ w
    --> h3 : (Jm μ) (((Y F d (μ + 1)) φ) w) = ((Y F d μ) (z * (z * φ) - φ)) (D w) + (2 * μ + 2 * ↑d + 2) • ((Y F d μ) (z * φ)) w + ((Y F d μ) (z * (z * D φ) - D φ)) w - (↑d * F) • ((Y F (d - 1) μ) (z * (z * φ) + φ)) w
    simp only [Y_succ, D_mul, D_z, D_H, one_mul, mul_add, map_add, map_sub, map_smul, Nat.add_sub_cancel, Nat.cast_succ,
      LinearMap.add_apply, LinearMap.sub_apply, lam, show d + 1 - 2 = d - 1 by omega] at h1 h2 h3 ⊢
    --> h3 : (Jm μ) (((Y F d (μ + 1)) φ) w) = ((Y F d μ) (z * (z * φ))) (D w) - ((Y F d μ) φ) (D w) + … + (((Y F d μ) (z * (z * D φ))) w - ((Y F d μ) (D φ)) w) - (↑d * F) • (((Y F (d - 1) μ) (z * (z * φ))) w + ((Y F (d - 1) μ) φ) w)
    --> ⊢ (long)
    linear_combination (norm := module) F • h1 - h2 + F • h3 + F • Y_pred F d μ (D φ) w
      - F • Y_pred F d μ (z * (z * D φ)) w - (F * F) • Y_pred2 F d μ φ w

lemma Y_rec (F) (d : ℕ) (μ w) : Y F (d + 1) μ 1 w =
    lam (μ + d) • Y F d μ 1 w - Y F d μ 1 (H F μ w) + (d * (1 - d) * (F * F)) • Y F (d - 2) μ 1 w := by
  rw [Y_H]; simp only [D_one, mul_zero, sub_zero, map_zero, LinearMap.zero_apply]; /-> ⊢ ((Y F (d + 1) μ) 1) w = lam (μ + ↑d) • ((Y F d μ) 1) w - (lam (μ + ↑d) • ((Y F d μ) 1) w - ((Y F (d + 1) μ) 1) w + … + (↑d * F) • 0) + (↑d * (1 - ↑d) * (F * F)) • ((Y F (d - 2) μ) 1) w -/ module

lemma Y_star (F) (d : ℕ) (μ w) : Y F (d + 1) μ 1 w =
    F • Y F d μ 1 (z * w) + (d * F) • Jm μ (Y F (d - 1) (μ + 1) 1 w) - Jm μ (Y F d (μ + 1) 1 (D w)) := by
  rw [Y_succ, Y_z]; /-> ⊢ F • ((Y F d μ) (z * 1)) w - (Jm μ) (((Y F d (μ + 1)) 1) (D w)) = F • (((Y F d μ) (z * 1)) w - ↑d • …) + (↑d * F) • (Jm μ) (((Y F (d - 1) (μ + 1)) 1) w) - (Jm μ) (((Y F d (μ + 1)) 1) (D w)) -/ module

lemma Y_up {m : ℕ} {E : ℝ} {f} (h : H F m f = E • f) (d w) : B m f (Y F d m 1 w) = Lp F m E d * B m f w := by
  induction d using Nat.strong_induction_on generalizing w with | _ d ih =>
  --> ih : ∀ m_1 < d, ∀ (w : A), ((B m) f) (((Y F m_1 ↑m) 1) w) = Lp F (↑m) E m_1 * ((B m) f) w
  rcases d with _ | d
  --> ih : ∀ m_1 < 0, ∀ (w : A), ((B m) f) (((Y F m_1 ↑m) 1) w) = Lp F (↑m) E m_1 * ((B m) f) w
  --> ⊢ ((B m) f) (((Y F 0 ↑m) 1) w) = Lp F (↑m) E 0 * ((B m) f) w
  · simp [Y_zero, Lp]
  --> ih : ∀ m_1 < d + 1, ∀ (w : A), ((B m) f) (((Y F m_1 ↑m) 1) w) = Lp F (↑m) E m_1 * ((B m) f) w
  --> ⊢ ((B m) f) (((Y F (d + 1) ↑m) 1) w) = Lp F (↑m) E (d + 1) * ((B m) f) w
  · simp only [Y_rec, Lp, map_add, map_sub, map_smul, ih d (by omega), ih (d - 2) (by omega), B_H_symm, h,
      LinearMap.smul_apply, smul_eq_mul]
    --> ⊢ lam (↑m + ↑d) * (Lp F (↑m) E d * ((B m) f) w) - Lp F (↑m) E d * (E * ((B m) f) w) + ↑d * (1 - ↑d) * (F * F) * (Lp F (↑m) E (d - 2) * ((B m) f) w) = ((lam (↑m + ↑d) - E) * Lp F (↑m) E d + ↑d * (1 - ↑d) * (F * F) * Lp F (↑m) E (d - 2)) * ((B m) f) w
    ring

lemma H_neg (F) (m : ℕ) (w) : H F (-m) (W m * w) = W m * H F m w := by
  rcases m with _ | m
  --> ⊢ (H F (-↑0)) (W 0 * w) = W 0 * (H F ↑0) w
  · simp [W]
  --> ⊢ (H F (-↑(m + 1))) (W (m + 1) * w) = W (m + 1) * (H F ↑(m + 1)) w
  · simp [H_eq, D_W_succ]; simp only [W_succ]; linear_combination 2 * (m + 1) * z * w * D_W m

lemma Y_down (F) (m : ℕ) (d w) : ∃ v, Y F d (-m) 1 (W m * w) = W m * v ∧
    ∀ (E : ℝ) f, H F m f = E • f → B m f v = Lp F (-m) E d * B m f w := by
  induction d using Nat.strong_induction_on generalizing w with | _ d ih =>
  --> ih : ∀ m_1 < d, ∀ (w : A), ∃ v, ((Y F m_1 (-↑m)) 1) (W m * w) = W m * v ∧ ∀ (E : ℝ) (f : A), (H F ↑m) f = E • f → ((B m) f) v = Lp F (-↑m) E m_1 * ((B m) f) w
  rcases d with _ | d
  --> ih : ∀ m_1 < 0, …
  --> ⊢ ∃ v, ((Y F 0 (-↑m)) 1) (W m * w) = W m * v ∧ ∀ (E : ℝ) (f : A), (H F ↑m) f = E • f → ((B m) f) v = Lp F (-↑m) E 0 * ((B m) f) w
  · exact ⟨w, by simp [Y_zero, Lp]⟩
  --> ih : ∀ m_1 < d + 1, …
  --> ⊢ ∃ v, ((Y F (d + 1) (-↑m)) 1) (W m * w) = W m * v ∧ ∀ (E : ℝ) (f : A), (H F ↑m) f = E • f → ((B m) f) v = Lp F (-↑m) E (d + 1) * ((B m) f) w
  obtain ⟨a, a1, a2⟩ := ih d (by omega) w
  --> a : A;  a1 : ((Y F d (-↑m)) 1) (W m * w) = W m * a
  --> a2 : ∀ (E : ℝ) (f : A), (H F ↑m) f = E • f → ((B m) f) a = Lp F (-↑m) E d * ((B m) f) w
  obtain ⟨b, b1, b2⟩ := ih d (by omega) (H F m w)
  --> b : A;  b1 : ((Y F d (-↑m)) 1) (W m * (H F ↑m) w) = W m * b
  --> b2 : ∀ (E : ℝ) (f : A), (H F ↑m) f = E • f → ((B m) f) b = Lp F (-↑m) E d * ((B m) f) ((H F ↑m) w)
  obtain ⟨c, c1, c2⟩ := ih (d - 2) (by omega) w
  --> c : A;  c1 : ((Y F (d - 2) (-↑m)) 1) (W m * w) = W m * c
  --> c2 : ∀ (E : ℝ) (f : A), (H F ↑m) f = E • f → ((B m) f) c = Lp F (-↑m) E (d - 2) * ((B m) f) w
  refine ⟨lam (-m + d) • a - b + (d * (1 - d) * (F * F)) • c, ?_, fun E f h => ?_⟩
  --> ⊢ ((Y F (d + 1) (-↑m)) 1) (W m * w) = W m * (lam (-↑m + ↑d) • a - b + (↑d * (1 - ↑d) * (F * F)) • c)
  · rw [Y_rec, H_neg, a1, b1, c1]; simp only [smul_C]; /-> ⊢ C (lam (-↑m + ↑d)) * (W m * a) - W m * b + C (↑d * (1 - ↑d) * (F * F)) * (W m * c) = W m * (C (lam (-↑m + ↑d)) * a - b + C (↑d * (1 - ↑d) * (F * F)) * c) -/ ring
  --> E : ℝ;  f : A;  h : (H F ↑m) f = E • f
  --> ⊢ ((B m) f) (lam (-↑m + ↑d) • a - b + (↑d * (1 - ↑d) * (F * F)) • c) = Lp F (-↑m) E (d + 1) * ((B m) f) w
  · simp only [Lp, map_add, map_sub, map_smul, a2 E f h, b2 E f h, c2 E f h, B_H_symm, h, LinearMap.smul_apply, smul_eq_mul]
    --> ⊢ lam (-↑m + ↑d) * (Lp F (-↑m) E d * ((B m) f) w) - Lp F (-↑m) E d * (E * ((B m) f) w) + ↑d * (1 - ↑d) * (F * F) * (Lp F (-↑m) E (d - 2) * ((B m) f) w) = ((lam (-↑m + ↑d) - E) * Lp F (-↑m) E d + ↑d * (1 - ↑d) * (F * F) * Lp F (-↑m) E (d - 2)) * ((B m) f) w
    ring

lemma rule_of {ι} {μ E ζ : ℝ} {T E' : ι → ℝ} {u v : ℕ → ℝ}
    (hu : ∀ d, HasSum (fun j => T j * Lp F (μ + 1) (E' j) d) (u d))
    (hv : ∀ d, HasSum (fun j => T j * (E' j - E) * Lp F (μ + 1) (E' j) d) (F * v d))
    (h : ∀ d : ℕ, Lp F μ E (d + 1) = F * (Lp F μ E d * ζ) + d * F * v (d - 1) - u d) (d : ℕ) :
    Vp F μ E ζ d = d * u (d - 1) := by
  have r : ∀ e : ℕ, u (e + 1) = (lam (μ + 1 + e) - E) * u e - F * v e + e * (1 - e) * (F * F) * u (e - 2) := fun e =>
    (hu _).unique (((((hu e).mul_left _).sub (hv e)).add ((hu _).mul_left _)).congr_fun fun j => by rw [Lp]; /-> e : ℕ;  j : ι  ⊢ T j * ((lam (μ + 1 + ↑e) - E' j) * Lp F (μ + 1) (E' j) e + ↑e * (1 - ↑e) * (F * F) * Lp F (μ + 1) (E' j) (e - 2)) = (lam (μ + 1 + ↑e) - E) * (T j * Lp F (μ + 1) (E' j) e) - T j * (E' j - E) * Lp F (μ + 1) (E' j) e + ↑e * (1 - ↑e) * (F * F) * (T j * Lp F (μ + 1) (E' j) (e - 2)) -/ ring)
  induction d using Nat.strong_induction_on with | _ d ih =>
  --> ih : ∀ m < d, Vp F μ E ζ m = ↑m * u (m - 1)
  rcases d with _ | d
  --> ih : ∀ m < 0, Vp F μ E ζ m = ↑m * u (m - 1)  ⊢ Vp F μ E ζ 0 = ↑0 * u (0 - 1)
  · simp [Vp]
  --> ih : ∀ m < d + 1, Vp F μ E ζ m = ↑m * u (m - 1)  ⊢ Vp F μ E ζ (d + 1) = ↑(d + 1) * u (d + 1 - 1)
  rw [Vp, ih d (by omega), ih (d - 2) (by omega), h]
  --> ⊢ (lam (μ + ↑d) - E) * (↑d * u (d - 1)) + ↑d * (1 - ↑d) * (F * F) * (↑(d - 2) * u (d - 2 - 1)) - (F * (Lp F μ E d * ζ) + ↑d * F * v (d - 1) - u d) + F * ζ * Lp F μ E d = ↑(d + 1) * u (d + 1 - 1)
  rcases d with _ | _ | d
  --> ih : ∀ m < 0 + 1, Vp F μ E ζ m = ↑m * u (m - 1)
  --> ⊢ (lam (μ + ↑0) - E) * (↑0 * u (0 - 1)) + ↑0 * (1 - ↑0) * (F * F) * (↑(0 - 2) * u (0 - 2 - 1)) - (F * (Lp F μ E 0 * ζ) + ↑0 * F * v (0 - 1) - u 0) + F * ζ * Lp F μ E 0 = ↑(0 + 1) * u (0 + 1 - 1)
  · simp; /-> ⊢ u 0 - F * (Lp F μ E 0 * ζ) + F * ζ * Lp F μ E 0 = u 0 -/ ring
  --> ih : ∀ m < 0 + 1 + 1, Vp F μ E ζ m = ↑m * u (m - 1)
  --> ⊢ (lam (μ + ↑(0 + 1)) - E) * (↑(0 + 1) * u (0 + 1 - 1)) + ↑(0 + 1) * (1 - ↑(0 + 1)) * (F * F) * (↑(0 + 1 - 2) * u (0 + 1 - 2 - 1)) - (F * (Lp F μ E (0 + 1) * ζ) + ↑(0 + 1) * F * v (0 + 1 - 1) - u (0 + 1)) + F * ζ * Lp F μ E (0 + 1) = ↑(0 + 1 + 1) * u (0 + 1 + 1 - 1)
  · simp [r 0]; /-> ⊢ (lam (μ + 1) - E) * u 0 - (F * (Lp F μ E 1 * ζ) + F * v 0 - ((lam (μ + 1) - E) * u 0 - F * v 0)) + F * ζ * Lp F μ E 1 = 2 * ((lam (μ + 1) - E) * u 0 - F * v 0) -/ ring
  --> ih : ∀ m < d + 1 + 1 + 1, Vp F μ E ζ m = ↑m * u (m - 1)
  --> ⊢ (lam (μ + ↑(d + 1 + 1)) - E) * (↑(d + 1 + 1) * u (d + 1 + 1 - 1)) + ↑(d + 1 + 1) * (1 - ↑(d + 1 + 1)) * (F * F) * (↑(d + 1 + 1 - 2) * u (d + 1 + 1 - 2 - 1)) - (F * (Lp F μ E (d + 1 + 1) * ζ) + ↑(d + 1 + 1) * F * v (d + 1 + 1 - 1) - u (d + 1 + 1)) + F * ζ * Lp F μ E (d + 1 + 1) = ↑(d + 1 + 1 + 1) * u (d + 1 + 1 + 1 - 1)
  · simp [r (d + 1), lam]; ring

def Chain (F μ E : ℝ) (a b c d : A) : Prop := H F μ a - E • a = b ∧ H F μ b - E • b = c ∧ H F μ c - E • c = d

lemma chain_up {F E : ℝ} {m : ℕ} {f : A} (h : H F m f = E • f) : Chain F (m + 1) E (f)
    (f * (2 * m + 2) + 2 * D f * z)
    (f * (4 * C E + 6 * C F * z + 4 * m + 4) + 4 * D f * z)
    (f * (8 * C E * m + 16 * C E + 24 * C F * m * z + 48 * C F * z + 8 * m + 8) + D f * (8 * C E * z + 24 * C F * z ^ 2 - 12 * C F + 8 * z)) := by
  simp [H_eq, smul_C] at h
  --> h : 2 * (↑m + 1) * z * D f - (1 - z * z) * D (D f) + ↑m * (↑m + 1) * f - C F * (z * f) = C E * f
  have h' := congrArg D h
  --> h' : D (2 * (↑m + 1) * z * D f - (1 - z * z) * D (D f) + ↑m * (↑m + 1) * f - C F * (z * f)) = D (C E * f)
  simp at h'
  --> h' : 2 * (↑m + 1) * D f + 2 * (↑m + 1) * z * D (D f) - ((-z + -z) * D (D f) + (1 - z * z) * D (D (D f))) + ↑m * (↑m + 1) * D f - C F * (f + z * D f) = C E * D f
  refine ⟨?_, ?_, ?_⟩
  --> ⊢ (H F (↑m + 1)) f - E • f = f * (2 * ↑m + 2) + 2 * D f * z
  · simp [H_eq, smul_C]; /-> ⊢ 2 * (↑m + 1 + 1) * z * D f - (1 - z * z) * D (D f) + (↑m + 1) * (↑m + 1 + 1) * f - C F * (z * f) - C E * f = f * (2 * ↑m + 2) + 2 * D f * z -/ linear_combination (0) * h' + (1) * h
  --> ⊢ (H F (↑m + 1)) (f * (2 * ↑m + 2) + 2 * D f * z) - E • (f * (2 * ↑m + 2) + 2 * D f * z) = … + 4 * D f * z
  · simp [H_eq, smul_C]; /-> ⊢ 2 * (↑m + 1 + 1) * z * (D f * (2 * ↑m + 2) + (2 * D (D f) * z + 2 * D f)) - (1 - z * z) * (D (D f) * (2 * ↑m + 2) + (2 * D (D (D f)) * z + 2 * D (D f) + 2 * D (D f))) + (↑m + 1) * (↑m + 1 + 1) * (f * (2 * ↑m + 2) + 2 * D f * z) - C F * (z * (f * (2 * ↑m + 2) + 2 * D f * z)) - (C E * (f * (2 * ↑m + 2)) + C E * (2 * D f * z)) = … -/ linear_combination (2 * z) * h' + (2 * m + 6) * h
  --> ⊢ (H F (↑m + 1)) … - E • (f * (4 * C E + 6 * C F * z + 4 * ↑m + 4) + 4 * D f * z) = … + …
  · simp [H_eq, smul_C, pow_succ]; linear_combination (4 * z) * h' + (4 * C E + 6 * C F * z + 4 * m + 12) * h

lemma chain_down {F E : ℝ} {m : ℕ} {f : A} (h : H F m f = E • f) : Chain F (m - 1) E ((1 - z * z) * f)
    (f * (-2 * m * z ^ 2 - 2 * m - 2 * z ^ 2 + 2) + D f * (-2 * z ^ 3 + 2 * z))
    (f * (-4 * C E * z ^ 2 + 4 * C E - 6 * C F * z ^ 3 + 6 * C F * z - 4 * m * z ^ 2 - 4 * m - 4 * z ^ 2 + 4) + D f * (-4 * z ^ 3 + 4 * z))
    (f * (-8 * C E * m * z ^ 2 - 8 * C E * m - 16 * C E * z ^ 2 + 16 * C E - 24 * C F * m * z ^ 3 - 48 * C F * z ^ 3 + 48 * C F * z - 8 * m * z ^ 2 - 8 * m - 8 * z ^ 2 + 8) + D f * (-8 * C E * z ^ 3 + 8 * C E * z - 24 * C F * z ^ 4 + 36 * C F * z ^ 2 - 12 * C F - 8 * z ^ 3 + 8 * z)) := by
  simp [H_eq, smul_C] at h
  --> h : 2 * (↑m + 1) * z * D f - (1 - z * z) * D (D f) + ↑m * (↑m + 1) * f - C F * (z * f) = C E * f
  have h' := congrArg D h
  --> h' : D (2 * (↑m + 1) * z * D f - (1 - z * z) * D (D f) + ↑m * (↑m + 1) * f - C F * (z * f)) = D (C E * f)
  simp at h'
  --> h' : 2 * (↑m + 1) * D f + 2 * (↑m + 1) * z * D (D f) - ((-z + -z) * D (D f) + (1 - z * z) * D (D (D f))) + ↑m * (↑m + 1) * D f - C F * (f + z * D f) = C E * D f
  refine ⟨?_, ?_, ?_⟩
  --> ⊢ (H F (↑m - 1)) ((1 - z * z) * f) - E • ((1 - z * z) * f) = … + D f * (-2 * z ^ 3 + 2 * z)
  · simp [H_eq, smul_C, pow_succ]; /-> ⊢ 2 * ↑m * z * ((-z + -z) * f + (1 - z * z) * D f) - (1 - z * z) * ((-1 + -1) * f + (-z + -z) * D f + ((-z + -z) * D f + (1 - z * z) * D (D f))) + (↑m - 1) * ↑m * ((1 - z * z) * f) - C F * (z * ((1 - z * z) * f)) - C E * ((1 - z * z) * f) = f * (-(2 * ↑m * (z * z)) - 2 * ↑m - 2 * (z * z) + 2) + D f * (-(2 * (z * z * z)) + 2 * z) -/ linear_combination (0) * h' + (1 - z ^ 2) * h
  --> ⊢ (H F (↑m - 1)) … - E • (f * (-2 * ↑m * z ^ 2 - 2 * ↑m - 2 * z ^ 2 + 2) + D f * (-2 * z ^ 3 + 2 * z)) = … + D f * (-4 * z ^ 3 + 4 * z)
  · simp [H_eq, smul_C, pow_succ]; linear_combination (-2 * z ^ 3 + 2 * z) * h' + (-2 * m * z ^ 2 - 2 * m - 6 * z ^ 2 + 6) * h
  --> ⊢ (H F (↑m - 1)) … - E • (f * (-4 * C E * z ^ 2 + 4 * C E - 6 * C F * z ^ 3 + 6 * C F * z - 4 * ↑m * z ^ 2 - 4 * ↑m - 4 * z ^ 2 + 4) + D f * (-4 * z ^ 3 + 4 * z)) = … + …
  · simp [H_eq, smul_C, pow_succ]; linear_combination (-4 * z ^ 3 + 4 * z) * h' + (-4 * C E * z ^ 2 + 4 * C E - 6 * C F * z ^ 3 + 6 * C F * z - 4 * m * z ^ 2 - 4 * m - 12 * z ^ 2 + 12) * h

lemma chain_level {F E : ℝ} {m : ℕ} {f : A} (h : H F m f = E • f) : Chain F m E (f * z)
    (f * (2 * m * z + 2 * z) + D f * (2 * z ^ 2 - 2))
    (f * (4 * C E * z + 6 * C F * z ^ 2 - 2 * C F + 4 * m * z + 4 * z) + D f * (4 * z ^ 2 - 4))
    (f * (8 * C E * m * z + 16 * C E * z + 24 * C F * m * z ^ 2 + 48 * C F * z ^ 2 - 16 * C F + 8 * m * z + 8 * z) + D f * (8 * C E * z ^ 2 - 8 * C E + 24 * C F * z ^ 3 - 24 * C F * z + 8 * z ^ 2 - 8)) := by
  simp [H_eq, smul_C] at h
  --> h : 2 * (↑m + 1) * z * D f - (1 - z * z) * D (D f) + ↑m * (↑m + 1) * f - C F * (z * f) = C E * f
  have h' := congrArg D h
  --> h' : D (2 * (↑m + 1) * z * D f - (1 - z * z) * D (D f) + ↑m * (↑m + 1) * f - C F * (z * f)) = D (C E * f)
  simp at h'
  --> h' : 2 * (↑m + 1) * D f + 2 * (↑m + 1) * z * D (D f) - ((-z + -z) * D (D f) + (1 - z * z) * D (D (D f))) + ↑m * (↑m + 1) * D f - C F * (f + z * D f) = C E * D f
  refine ⟨?_, ?_, ?_⟩
  --> ⊢ (H F ↑m) (f * z) - E • (f * z) = f * (2 * ↑m * z + 2 * z) + D f * (2 * z ^ 2 - 2)
  · simp [H_eq, smul_C, pow_succ]; /-> ⊢ 2 * (↑m + 1) * z * (D f * z + f) - (1 - z * z) * (D (D f) * z + D f + D f) + ↑m * (↑m + 1) * (f * z) - C F * (z * (f * z)) - C E * (f * z) = f * (2 * ↑m * z + 2 * z) + D f * (2 * (z * z) - 2) -/ linear_combination (0) * h' + (z) * h
  --> ⊢ (H F ↑m) … - E • (f * (2 * ↑m * z + 2 * z) + D f * (2 * z ^ 2 - 2)) = … + D f * (4 * z ^ 2 - 4)
  · simp [H_eq, smul_C, pow_succ]; linear_combination (2 * z ^ 2 - 2) * h' + (2 * m * z + 6 * z) * h
  --> ⊢ (H F ↑m) … - E • (f * (4 * C E * z + 6 * C F * z ^ 2 - 2 * C F + 4 * ↑m * z + 4 * z) + D f * (4 * z ^ 2 - 4)) = … + …
  · simp [H_eq, smul_C, pow_succ]; linear_combination (4 * z ^ 2 - 4) * h' + (4 * C E * z + 6 * C F * z ^ 2 - 2 * C F + 4 * m * z + 12 * z) * h

/-- The sectors are neighbours, and μ is the first one's J_z along the direction of the step. -/
def Adj (m m' : ℕ) (μ : ℝ) : Prop := m' = m + 1 ∧ μ = m ∨ m = m' + 1 ∧ μ = -m

def nullSize (F : ℝ) (m d : ℕ) (top : ℝ) : ℝ :=
  (2 * F) ^ d * ∏ k ∈ Finset.range d, (1 + max (top + F - lam (m + k) + (k : ℝ) ^ 2 / 4) 0 / F)

/-- All that the bootstrap knows about the rotor. `R` and `K` are the squared matrix elements of J± and of n. -/
structure Moments (F : ℝ) where
  σ : Type
  sec : σ → ℕ
  E : σ → ℝ
  ζ : σ → ℝ
  R : σ → σ → ℝ
  K : σ → σ → ℝ
  nonempty : Nonempty σ
  summable : ∀ β : ℝ, 0 < β → Summable fun i => Real.exp (-β * E i)
  ζ_le : ∀ i, |ζ i| ≤ 1
  low : ∀ i, lam (sec i) - F ≤ E i
  null : ∀ i d top, E i ≤ top → |Lp F (sec i) (E i) d| ≤ nullSize F (sec i) d top ∧
    |Vp F (sec i) (E i) (ζ i) d| ≤ d * nullSize F (sec i) d top
  R_pos : ∀ i j, 0 ≤ R i j
  R_symm : ∀ i j, R i j = R j i
  rule : ∀ i m μ, Adj (sec i) m μ → ∀ d : ℕ, HasSum (fun j => (if sec j = m then R i j else 0) * Lp F (μ + 1) (E j) d)
    (Vp F μ (E i) (ζ i) (d + 1) / (d + 1))
  R_mean : ∀ i, HasSum (fun j => R i j * (E j - E i)) (mult (sec i) * (F * ζ i))
  R_near : ∀ i j, R i j = (if sec j = sec i + 1 then R i j else 0) + (if sec i = sec j + 1 then R i j else 0)
  K_pos : ∀ i j, 0 ≤ K i j
  K_symm : ∀ i j, K i j = K j i
  K_mean : ∀ i a b c d, HasSum (fun j => K i j * (a + b * (E j - E i) + c * (E j - E i) ^ 2 + d * (E j - E i) ^ 3))
    (mult (sec i) * (a + 2 * b + 4 * (E i + F * ζ i + 1) * c + (16 * E i + 20 * F * ζ i + 8) * d))

lemma B_z (m f) : |B m f (z * f)| ≤ B m f f := B_abs m f (by simp)

/-- Positivity bounds the moments of J₋^r cos^a θ J₊^r. -/
lemma Y_bound (hF : 0 < F) {m : ℕ} {E top : ℝ} {f} (h : H F m f = E • f) (h1 : B m f f = 1) (hE : E ≤ top) (N : ℕ) :
    ∀ d r a : ℕ, r + d ≤ N → |B (m + r) ((D ^ r) f) (Y F d (m + r : ℕ) (z ^ a) ((D ^ r) f))| ≤
      F ^ r * (2 * F) ^ d * ∏ k ∈ Finset.range N, (1 + max (top + F - lam (m + k) + (k : ℝ) ^ 2 / 4) 0 / F) := by
  have hD : ∀ r, (D ^ (r + 1)) f = D ((D ^ r) f) := fun r => by rw [pow_succ']; /-> r : ℕ  ⊢ (D * D ^ r) f = D ((D ^ r) f) -/ rfl
  have hH : ∀ r : ℕ, H F (m + r : ℕ) ((D ^ r) f) = E • (D ^ r) f + (r * F) • (D ^ (r - 1)) f := fun r => by
    --> r : ℕ  ⊢ (H F ↑(m + r)) ((D ^ r) f) = E • (D ^ r) f + (↑r * F) • (D ^ (r - 1)) f
    induction r with
    --> ⊢ (H F ↑(m + 0)) ((D ^ 0) f) = E • (D ^ 0) f + (↑0 * F) • (D ^ (0 - 1)) f
    | zero => simpa using h
    | succ r ih =>
      --> ih : (H F ↑(m + r)) ((D ^ r) f) = E • (D ^ r) f + (↑r * F) • (D ^ (r - 1)) f
      --> ⊢ (H F ↑(m + (r + 1))) ((D ^ (r + 1)) f) = E • (D ^ (r + 1)) f + (↑(r + 1) * F) • (D ^ (r + 1 - 1)) f
      have h2 := congrArg D ih
      --> h2 : D ((H F ↑(m + r)) ((D ^ r) f)) = D (E • (D ^ r) f + (↑r * F) • (D ^ (r - 1)) f)
      have h3 : (r : ℝ) • D ((D ^ (r - 1)) f) = (r : ℝ) • (D ^ r) f := by cases r <;> simp [hD]
      simp only [D_H, map_add, map_smul, hD, Nat.cast_add, Nat.cast_one, ← add_assoc, Nat.add_sub_cancel] at h2 ⊢
      --> h2 : (H F (↑m + ↑r + 1)) (D ((D ^ r) f)) - F • (D ^ r) f = E • D ((D ^ r) f) + (↑r * F) • D ((D ^ (r - 1)) f)
      --> ⊢ (H F (↑m + ↑r + 1)) (D ((D ^ r) f)) = E • D ((D ^ r) f) + ((↑r + 1) * F) • (D ^ r) f
      linear_combination (norm := module) h2 + F • h3
  set x : ℕ → ℝ := fun k => max (top + F - lam (m + k) + (k : ℝ) ^ 2 / 4) 0 with hx
  set q : ℕ → ℝ := fun r => B (m + r) ((D ^ r) f) ((D ^ r) f) with hq
  set P : ℕ → ℝ := fun r => ∏ k ∈ Finset.range r, (1 + x k / F) with hP
  have x0 : ∀ k, 0 ≤ x k := fun _ => le_max_right _ _
  have P0 : ∀ r, 0 ≤ P r := fun r => Finset.prod_nonneg fun k _ => by have := x0 k; /-> r k : ℕ;  x✝ : k ∈ Finset.range r;  this : 0 ≤ x k  ⊢ 0 ≤ 1 + x k / F -/ positivity
  have P1 : ∀ r, P (r + 1) = P r * (1 + x r / F) := fun r => Finset.prod_range_succ _ _
  have Pm : Monotone P := monotone_nat_of_le_succ fun r => by
    --> r : ℕ  ⊢ P r ≤ P (r + 1)
    rw [P1]; /-> ⊢ P r ≤ P r * (1 + x r / F) -/ exact le_mul_of_one_le_right (P0 r) (le_add_of_nonneg_right (div_nonneg (x0 r) hF.le))
  have step : ∀ r : ℕ, q (r + 1) ≤ x r * q r + (r * F * B (m + r) ((D ^ r) f) ((D ^ (r - 1)) f) - r ^ 2 / 4 * q r) := fun r => by
    --> r : ℕ
    --> ⊢ q (r + 1) ≤ x r * q r + (↑r * F * ((B (m + r)) ((D ^ r) f)) ((D ^ (r - 1)) f) - ↑r ^ 2 / 4 * q r)
    have h2 := B_H F (m + r) ((D ^ r) f) ((D ^ r) f)
    --> h2 : ((B (m + r)) ((D ^ r) f)) ((H F ↑(m + r)) ((D ^ r) f)) = ((B (m + r + 1)) (D ((D ^ r) f))) (D ((D ^ r) f)) + lam ↑(m + r) * ((B (m + r)) ((D ^ r) f)) ((D ^ r) f) - F * ((B (m + r)) ((D ^ r) f)) (z * (D ^ r) f)
    rw [hH, ← hD] at h2
    --> h2 : ((B (m + r)) ((D ^ r) f)) (E • (D ^ r) f + (↑r * F) • (D ^ (r - 1)) f) = ((B (m + r + 1)) ((D ^ (r + 1)) f)) ((D ^ (r + 1)) f) + … - …
    have h3 := mul_le_mul_of_nonneg_left (abs_le.1 (B_z (m + r) ((D ^ r) f))).2 hF.le
    --> h3 : F * ((B (m + r)) ((D ^ r) f)) (z * (D ^ r) f) ≤ F * ((B (m + r)) ((D ^ r) f)) ((D ^ r) f)
    have h4 : (E + F - lam (m + r) + (r : ℝ) ^ 2 / 4) * q r ≤ x r * q r :=
      mul_le_mul_of_nonneg_right (le_trans (by linarith) (le_max_left _ _)) (B_pos _ _)
    simp only [map_add, map_smul, smul_eq_mul, Nat.cast_add, hq, ← add_assoc] at h2 h4 ⊢
    --> h2 : E * … + ↑r * F * ((B (m + r)) ((D ^ r) f)) ((D ^ (r - 1)) f) = ((B (m + r + 1)) ((D ^ (r + 1)) f)) ((D ^ (r + 1)) f) + lam (↑m + ↑r) * ((B (m + r)) ((D ^ r) f)) ((D ^ r) f) - …
    --> h4 : … * ((B (m + r)) ((D ^ r) f)) ((D ^ r) f) ≤ x r * ((B (m + r)) ((D ^ r) f)) ((D ^ r) f)
    --> ⊢ ((B (m + r + 1)) ((D ^ (r + 1)) f)) ((D ^ (r + 1)) f) ≤ x r * ((B (m + r)) ((D ^ r) f)) ((D ^ r) f) + (… - ↑r ^ 2 / 4 * ((B (m + r)) ((D ^ r) f)) ((D ^ r) f))
    linarith
  have hb : ∀ r, q r ≤ F ^ r * P r := fun r => by
    --> r : ℕ  ⊢ q r ≤ F ^ r * P r
    induction r using Nat.strong_induction_on with | _ r ih =>
    --> ih : ∀ m < r, q m ≤ F ^ m * P m
    rcases r with _ | r
    --> ih : ∀ m < 0, q m ≤ F ^ m * P m  ⊢ q 0 ≤ F ^ 0 * P 0
    · simp [hq, hP, h1]
    --> ih : ∀ m < r + 1, q m ≤ F ^ m * P m  ⊢ q (r + 1) ≤ F ^ (r + 1) * P (r + 1)
    have h2 : r * F * B (m + r) ((D ^ r) f) ((D ^ (r - 1)) f) - r ^ 2 / 4 * q r ≤ F ^ (r + 1) * P r := by
      rcases r with _ | r
      --> ih : ∀ m < 0 + 1, q m ≤ F ^ m * P m
      --> ⊢ ↑0 * F * ((B (m + 0)) ((D ^ 0) f)) ((D ^ (0 - 1)) f) - ↑0 ^ 2 / 4 * q 0 ≤ F ^ (0 + 1) * P 0
      · simp [hP, hF.le]
      --> ih : ∀ m < r + 1 + 1, q m ≤ F ^ m * P m
      --> ⊢ ↑(r + 1) * F * ((B (m + (r + 1))) ((D ^ (r + 1)) f)) ((D ^ (r + 1 - 1)) f) - ↑(r + 1) ^ 2 / 4 * q (r + 1) ≤ F ^ (r + 1 + 1) * P (r + 1)
      have h3 := B_pos (m + (r + 1)) (((r + 1) / 2 : ℝ) • (D ^ (r + 1)) f - F • (D ^ r) f)
      --> h3 : 0 ≤ ((B (m + (r + 1))) (((↑r + 1) / 2) • (D ^ (r + 1)) f - F • (D ^ r) f)) (((↑r + 1) / 2) • (D ^ (r + 1)) f - F • (D ^ r) f)
      have h4 : B (m + (r + 1)) ((D ^ r) f) ((D ^ r) f) ≤ F ^ r * P (r + 1) := by
        rw [← add_assoc, B_succ]
        --> ⊢ ((B (m + r)) ((D ^ r) f)) ((1 - z * z) * (D ^ r) f) ≤ F ^ r * P (r + 1)
        refine (le_abs_self _).trans ((B_abs _ _ fun x hx => ?_).trans ((ih r (by omega)).trans ?_))
        --> hx✝ : x✝ = fun k => max (top + F - lam (↑m + ↑k) + ↑k ^ 2 / 4) 0
        --> hP : P = fun r => ∏ k ∈ Finset.range r, (1 + x✝ k / F);  x0 : ∀ (k : ℕ), 0 ≤ x✝ k
        --> P1 : ∀ (r : ℕ), P (r + 1) = P r * (1 + x✝ r / F)
        --> step : ∀ (r : ℕ), q (r + 1) ≤ x✝ r * q r + (↑r * F * ((B (m + r)) ((D ^ r) f)) ((D ^ (r - 1)) f) - ↑r ^ 2 / 4 * q r)
        --> x : ℝ;  hx : |x| ≤ 1  ⊢ |(val x) (1 - z * z)| ≤ 1
        · have := abs_le.1 hx; simp only [map_sub, map_mul, map_one, val_z, abs_le]; /-> this : -1 ≤ x ∧ x ≤ 1  ⊢ -1 ≤ 1 - x * x ∧ 1 - x * x ≤ 1 -/ constructor <;> nlinarith
        --> ⊢ F ^ r * P r ≤ F ^ r * P (r + 1)
        · exact mul_le_mul_of_nonneg_left (Pm r.le_succ) (by positivity)
      simp only [map_sub, map_smul, LinearMap.sub_apply, LinearMap.smul_apply, smul_eq_mul, hq, Nat.add_sub_cancel,
        B_symm _ ((D ^ r) f) ((D ^ (r + 1)) f), Nat.cast_succ] at h3 ⊢
      --> h3 : 0 ≤ (↑r + 1) / 2 * ((↑r + 1) / 2 * ((B (m + (r + 1))) ((D ^ (r + 1)) f)) ((D ^ (r + 1)) f) - F * ((B (m + (r + 1))) ((D ^ (r + 1)) f)) ((D ^ r) f)) - F * ((↑r + 1) / 2 * ((B (m + (r + 1))) ((D ^ (r + 1)) f)) ((D ^ r) f) - F * ((B (m + (r + 1))) ((D ^ r) f)) ((D ^ r) f))
      --> ⊢ (↑r + 1) * F * … ((D ^ r) f) - (↑r + 1) ^ 2 / 4 * ((B (m + (r + 1))) ((D ^ (r + 1)) f)) ((D ^ (r + 1)) f) ≤ F ^ (r + 1 + 1) * P (r + 1)
      rw [pow_succ F, pow_succ F]
      --> ⊢ … ≤ F ^ r * F * F * P (r + 1)
      linarith [mul_le_mul_of_nonneg_left h4 (mul_self_nonneg F)]
    refine (step r).trans ((add_le_add (mul_le_mul_of_nonneg_left (ih r (by omega)) (x0 r)) h2).trans (le_of_eq ?_))
    --> ⊢ x r * (F ^ r * P r) + F ^ (r + 1) * P r = F ^ (r + 1) * P (r + 1)
    rw [P1, pow_succ]; field_simp; /-> ⊢ P r * (x r + F) = P r * (F + x r) -/ ring
  intro d
  --> d : ℕ  ⊢ ∀ (r a : ℕ), …
  change ∀ r a : ℕ, _ → _ ≤ _ * P N
  --> ⊢ ∀ (r a : ℕ), r + d ≤ N → … ≤ F ^ r * (2 * F) ^ d * P N
  induction d with
  | zero =>
    --> ⊢ ∀ (r a : ℕ), r + 0 ≤ N → |((B (m + r)) ((D ^ r) f)) (((Y F 0 ↑(m + r)) (z ^ a)) ((D ^ r) f))| ≤ F ^ r * (2 * F) ^ 0 * P N
    intro r a hr
    --> r a : ℕ;  hr : r + 0 ≤ N
    refine (B_abs _ _ fun x hx => by simpa using pow_le_one₀ (abs_nonneg x) hx).trans ((hb r).trans ?_)
    --> ⊢ F ^ r * P r ≤ F ^ r * (2 * F) ^ 0 * P N
    rw [pow_zero, mul_one]; /-> ⊢ F ^ r * P r ≤ F ^ r * P N -/ exact mul_le_mul_of_nonneg_left (Pm hr) (by positivity)
  | succ d ih =>
    --> ih : ∀ (r a : ℕ), r + d ≤ N → |((B (m + r)) ((D ^ r) f)) (((Y F d ↑(m + r)) (z ^ a)) ((D ^ r) f))| ≤ F ^ r * (2 * F) ^ d * P N
    --> ⊢ ∀ (r a : ℕ), r + (d + 1) ≤ N → |((B (m + r)) ((D ^ r) f)) (((Y F (d + 1) ↑(m + r)) (z ^ a)) ((D ^ r) f))| ≤ F ^ r * (2 * F) ^ (d + 1) * P N
    intro r a hr
    --> r a : ℕ;  hr : r + (d + 1) ≤ N
    have h2 := ih r (a + 1) (by omega)
    --> h2 : |((B (m + r)) ((D ^ r) f)) (((Y F d ↑(m + r)) (z ^ (a + 1))) ((D ^ r) f))| ≤ F ^ r * (2 * F) ^ d * P N
    have h3 := ih (r + 1) a (by omega)
    --> h3 : |((B (m + (r + 1))) ((D ^ (r + 1)) f)) (((Y F d ↑(m + (r + 1))) (z ^ a)) ((D ^ (r + 1)) f))| ≤ F ^ (r + 1) * (2 * F) ^ d * P N
    rw [← add_assoc, Nat.cast_succ, hD] at h3
    --> h3 : |((B (m + r + 1)) (D ((D ^ r) f))) (((Y F d (↑(m + r) + 1)) (z ^ a)) (D ((D ^ r) f)))| ≤ F ^ (r + 1) * (2 * F) ^ d * P N
    rw [Y_succ, map_sub, map_smul, B_Jm, ← pow_succ', smul_eq_mul]
    --> ⊢ |F * ((B (m + r)) ((D ^ r) f)) (((Y F d ↑(m + r)) (z ^ (a + 1))) ((D ^ r) f)) - ((B (m + r + 1)) (D ((D ^ r) f))) (((Y F d (↑(m + r) + 1)) (z ^ a)) (D ((D ^ r) f)))| ≤ F ^ r * (2 * F) ^ (d + 1) * P N
    refine (abs_sub _ _).trans ?_
    --> ⊢ |…| + |…| ≤ F ^ r * (2 * F) ^ (d + 1) * P N
    rw [abs_mul, abs_of_pos hF]
    --> ⊢ F * |…| + … ≤ F ^ r * (2 * F) ^ (d + 1) * P N
    exact (add_le_add (mul_le_mul_of_nonneg_left h2 hF.le) h3).trans (le_of_eq (by ring))

lemma J_n {m : ℕ} {E E' : ℝ} {f g} (hf : H F m f = E • f) (hg : H F (m + 1 : ℕ) g = E' • g) :
    F * B (m + 1) g f = (E' - E) * B (m + 1) g (D f) := by
  have h := congrArg (fun u => B (m + 1) g (D u)) hf
  --> h : ((B (m + 1)) g) (D ((H F ↑m) f)) = ((B (m + 1)) g) (D (E • f))
  simp only [D_H, map_sub, map_smul, ← Nat.cast_succ, B_H_symm, hg, LinearMap.smul_apply, smul_eq_mul] at h
  --> h : E' * ((B (m + 1)) g) (D f) - F * ((B (m + 1)) g) f = E * ((B (m + 1)) g) (D f)
  linarith

namespace States
variable (S : States F)

def up (u : A → A) (i j : S.σ) : ℝ := if S.sec j = S.sec i + 1 then B (S.sec j) (S.f j) (u (S.f i)) ^ 2 else 0
lemma up_pos (u i j) : 0 ≤ S.up u i j := by unfold up; /-> ⊢ 0 ≤ if S.sec j = S.sec i + 1 then ((B (S.sec j)) (S.f j)) (u (S.f i)) ^ 2 else 0 -/ positivity
lemma eigen' {i m} (h : S.sec i = m) : H F m (S.f i) = S.E i • S.f i := h ▸ S.eigen i

lemma rule_up (i) (d : ℕ) :
    HasSum (fun j => S.up D i j * Lp F (S.sec i + 1) (S.E j) d)
      (B (S.sec i + 1) (D (S.f i)) (Y F d (S.sec i + 1 : ℕ) 1 (D (S.f i)))) :=
  (S.full _ _ _).congr_fun fun j => by
    --> ⊢ S.up (⇑D) i j * Lp F (↑(S.sec i) + 1) (S.E j) d = if S.sec j = S.sec i + 1 then ((B (S.sec i + 1)) (S.f j)) (D (S.f i)) * ((B (S.sec i + 1)) (S.f j)) (((Y F d ↑(S.sec i + 1)) 1) (D (S.f i))) else 0
    unfold up; split_ifs with h
    --> h : S.sec j = S.sec i + 1
    --> ⊢ ((B (S.sec j)) (S.f j)) (D (S.f i)) ^ 2 * Lp F (↑(S.sec i) + 1) (S.E j) d = …
    · rw [Y_up (S.eigen' h), h]; push_cast; /-> ⊢ … ^ 2 * Lp F (↑(S.sec i) + 1) (S.E j) d = ((B (S.sec i + 1)) (S.f j)) (D (S.f i)) * (Lp F (↑(S.sec i) + 1) (S.E j) d * ((B (S.sec i + 1)) (S.f j)) (D (S.f i))) -/ ring
    --> h : ¬S.sec j = S.sec i + 1  ⊢ 0 * Lp F (↑(S.sec i) + 1) (S.E j) d = 0
    · simp

lemma V_up (i) (d : ℕ) : Vp F (S.sec i) (S.E i) (S.ζ i) d =
    d * B (S.sec i + 1) (D (S.f i)) (Y F (d - 1) (S.sec i + 1 : ℕ) 1 (D (S.f i))) := by
  refine rule_of (S.rule_up i) (v := fun d => B (S.sec i + 1) (D (S.f i)) (Y F d (S.sec i + 1 : ℕ) 1 (S.f i)))
    (fun d => ((S.full _ _ _).mul_left F).congr_fun fun j => ?_) (fun d => ?_) d
  --> j : S.σ
  --> ⊢ S.up (⇑D) i j * (S.E j - S.E i) * Lp F (↑(S.sec i) + 1) (S.E j) d = F * if S.sec j = S.sec i + 1 then ((B (S.sec i + 1)) (S.f j)) (D (S.f i)) * ((B (S.sec i + 1)) (S.f j)) (((Y F d ↑(S.sec i + 1)) 1) (S.f i)) else 0
  · unfold up; split_ifs with h
    --> h : S.sec j = S.sec i + 1
    --> ⊢ ((B (S.sec j)) (S.f j)) (D (S.f i)) ^ 2 * (S.E j - S.E i) * Lp F (↑(S.sec i) + 1) (S.E j) d = F * (… * …)
    · rw [Y_up (S.eigen' h), h]; push_cast
      --> ⊢ … ^ 2 * (S.E j - S.E i) * Lp F (↑(S.sec i) + 1) (S.E j) d = F * (((B (S.sec i + 1)) (S.f j)) (D (S.f i)) * (Lp F (↑(S.sec i) + 1) (S.E j) d * ((B (S.sec i + 1)) (S.f j)) (S.f i)))
      linear_combination (-B (S.sec i + 1) (S.f j) (D (S.f i))) * Lp F (S.sec i + 1) (S.E j) d * J_n (S.eigen i) (S.eigen' h)
    --> h : ¬S.sec j = S.sec i + 1  ⊢ 0 * (S.E j - S.E i) * Lp F (↑(S.sec i) + 1) (S.E j) d = F * 0
    · simp
  --> ⊢ Lp F (↑(S.sec i)) (S.E i) (d + 1) = F * (Lp F (↑(S.sec i)) (S.E i) d * S.ζ i) + ↑d * F * ((B (S.sec i + 1)) (D (S.f i))) (((Y F (d - 1) ↑(S.sec i + 1)) 1) (S.f i)) - ((B (S.sec i + 1)) (D (S.f i))) (((Y F d ↑(S.sec i + 1)) 1) (D (S.f i)))
  · simpa [Y_up (S.eigen i), S.one, B_Jm, ζ] using congrArg (B (S.sec i) (S.f i)) (Y_star F d (S.sec i) (S.f i))

lemma rule_down {j m} (hj : S.sec j = m + 1) (d : ℕ) :
    HasSum (fun i => S.up D i j * Lp F (-(m + 1 : ℕ) + 1) (S.E i) d) (Vp F (-(m + 1 : ℕ)) (S.E j) (S.ζ j) (d + 1) / (d + 1)) := by
  choose y y1 y2 using Y_down F
  --> y : ℕ → ℕ → A → A;  y1 : ∀ (m d : ℕ) (w : A), ((Y F d (-↑m)) 1) (W m * w) = W m * y m d w
  --> y2 : ∀ (m d : ℕ) (w : A) (E : ℝ) (f : A), (H F ↑m) f = E • f → ((B m) f) (y m d w) = Lp F (-↑m) E d * ((B m) f) w
  have hμ : -((m + 1 : ℕ) : ℝ) + 1 = -m := by push_cast; /-> ⊢ -(↑m + 1) + 1 = -↑m -/ ring
  have hup : ∀ i, S.up D i j = if S.sec i = m then B (m + 1) (D (S.f i)) (S.f j) ^ 2 else 0 := fun i => by
    --> i : S.σ  ⊢ S.up (⇑D) i j = if S.sec i = m then ((B (m + 1)) (D (S.f i))) (S.f j) ^ 2 else 0
    simp [up, hj, eq_comm (a := m), B_symm _ (S.f j)]
  have hu : ∀ d, HasSum (fun i => S.up D i j * Lp F (-(m + 1 : ℕ) + 1) (S.E i) d)
      (B m (Jm m (S.f j)) (y m d (Jm m (S.f j)))) := fun d => (S.full _ _ _).congr_fun fun i => by
    --> i : S.σ
    --> ⊢ … = if S.sec i = m then ((B m) (S.f i)) ((Jm ↑m) (S.f j)) * ((B m) (S.f i)) (y m d ((Jm ↑m) (S.f j))) else 0
    rw [hup, hμ]; split_ifs with h
    --> h : S.sec i = m  ⊢ ((B (m + 1)) (D (S.f i))) (S.f j) ^ 2 * Lp F (-↑m) (S.E i) d = …
    · rw [y2 _ _ _ _ _ (S.eigen' h), B_Jm]; /-> ⊢ … = ((B (m + 1)) (D (S.f i))) (S.f j) * (Lp F (-↑m) (S.E i) d * ((B (m + 1)) (D (S.f i))) (S.f j)) -/ ring
    --> h : ¬S.sec i = m  ⊢ 0 * Lp F (-↑m) (S.E i) d = 0
    · simp
  rw [rule_of hu (E := S.E j) (v := fun d => -B m (Jm m (S.f j)) (y m d ((1 - z * z) * S.f j)))
    (fun d => ((S.full _ _ _).neg.mul_left F).congr_fun fun i => ?_) (fun d => ?_)]
  --> ⊢ HasSum … (↑(d + 1) * ((B m) ((Jm ↑m) (S.f j))) (y m (d + 1 - 1) ((Jm ↑m) (S.f j))) / (↑d + 1))
  · rw [Nat.cast_succ d, mul_div_cancel_left₀ _ (by positivity)]; /-> ⊢ HasSum … (((B m) ((Jm ↑m) (S.f j))) (y m (d + 1 - 1) ((Jm ↑m) (S.f j)))) -/ exact hu d
  --> i : S.σ
  --> ⊢ S.up (⇑D) i j * (S.E i - S.E j) * Lp F (-↑(m + 1) + 1) (S.E i) d = F * -if S.sec i = m then ((B m) (S.f i)) ((Jm ↑m) (S.f j)) * ((B m) (S.f i)) (y m d ((1 - z * z) * S.f j)) else 0
  · rw [hup, hμ]; split_ifs with h
    --> h : S.sec i = m
    --> ⊢ ((B (m + 1)) (D (S.f i))) (S.f j) ^ 2 * (S.E i - S.E j) * Lp F (-↑m) (S.E i) d = F * -(((B m) (S.f i)) ((Jm ↑m) (S.f j)) * …)
    · have := J_n (S.eigen' h) (S.eigen' hj)
      --> this : F * ((B (m + 1)) (S.f j)) (S.f i) = (S.E j - S.E i) * ((B (m + 1)) (S.f j)) (D (S.f i))
      rw [B_symm, B_symm _ (S.f j)] at this
      --> this : F * ((B (m + 1)) (S.f i)) (S.f j) = (S.E j - S.E i) * ((B (m + 1)) (D (S.f i))) (S.f j)
      rw [y2 _ _ _ _ _ (S.eigen' h), B_Jm, ← B_succ]
      --> ⊢ … = F * -(((B (m + 1)) (D (S.f i))) (S.f j) * (Lp F (-↑m) (S.E i) d * ((B (m + 1)) (S.f i)) (S.f j)))
      linear_combination B (m + 1) (D (S.f i)) (S.f j) * Lp F (-m) (S.E i) d * this
    --> h : ¬S.sec i = m  ⊢ 0 * (S.E i - S.E j) * Lp F (-↑m) (S.E i) d = F * -0
    · simp
  --> ⊢ Lp F (-↑(m + 1)) (S.E j) (d + 1) = F * (Lp F (-↑(m + 1)) (S.E j) d * S.ζ j) + ↑d * F * -((B m) ((Jm ↑m) (S.f j))) (y m (d - 1) ((1 - z * z) * S.f j)) - ((B m) ((Jm ↑m) (S.f j))) (y m d ((Jm ↑m) (S.f j)))
  · have h1 : ∀ w, I (S.f j * Jm (-(m + 1 : ℕ)) (W m * w)) = -B m (Jm m (S.f j)) w := fun w => by
      --> w : A  ⊢ I (S.f j * (Jm (-↑(m + 1))) (W m * w)) = -((B m) ((Jm ↑m) (S.f j))) w
      rw [B_def, ← map_neg]; apply I_parts (-(S.f j * (W m * w))); simp [Jm_def]; /-> ⊢ S.f j * (-(2 * ↑m * z * (W m * w)) - (1 - z * z) * (D (W m) * w + W m * D w)) = -(W m * (2 * (↑m + 1) * z * S.f j - (1 - z * z) * D (S.f j)) * w) + (-((1 - z * z) * (D (S.f j) * (W m * w) + S.f j * (D (W m) * w + W m * D w))) + -((-z + -z) * (S.f j * (W m * w)))) -/ ring
    have h2 : ∀ w, I (S.f j * (W (m + 1) * w)) = B (m + 1) (S.f j) w := fun w => by rw [B_def]; congr 1; /-> w : A  ⊢ S.f j * (W (m + 1) * w) = W (m + 1) * S.f j * w -/ ring
    have h3 : D (W (m + 1) * S.f j) = -(W m * Jm m (S.f j)) := by simp [D_W_succ, Jm_def]; rw [W_succ]; /-> ⊢ -(2 * (↑m + 1) * z * W m * S.f j) + (1 - z * z) * W m * D (S.f j) = -(W m * (2 * (↑m + 1) * z * S.f j - (1 - z * z) * D (S.f j))) -/ ring
    have h4 : W (m + 1) * S.f j = W m * ((1 - z * z) * S.f j) := by rw [W_succ]; /-> ⊢ (1 - z * z) * W m * S.f j = W m * ((1 - z * z) * S.f j) -/ ring
    have h := Y_star F d (-(m + 1 : ℕ)) (W (m + 1) * S.f j)
    --> h : ((Y F (d + 1) (-↑(m + 1))) 1) (W (m + 1) * S.f j) = F • ((Y F d (-↑(m + 1))) 1) (z * (W (m + 1) * S.f j)) + (↑d * F) • (Jm (-↑(m + 1))) (((Y F (d - 1) (-↑(m + 1) + 1)) 1) (W (m + 1) * S.f j)) - (Jm (-↑(m + 1))) (((Y F d (-↑(m + 1) + 1)) 1) (D (W (m + 1) * S.f j)))
    rw [y1, mul_left_comm z, y1, h3, h4, hμ, map_neg, y1, y1] at h
    --> h : W (m + 1) * y (m + 1) (d + 1) (S.f j) = F • (W (m + 1) * y (m + 1) d (z * S.f j)) + (↑d * F) • (Jm (-↑(m + 1))) (W m * y m (d - 1) ((1 - z * z) * S.f j)) - (Jm (-↑(m + 1))) (-(W m * y m d ((Jm ↑m) (S.f j))))
    have h5 := congrArg (fun w => I (S.f j * w)) h
    --> h5 : I (S.f j * (W (m + 1) * y (m + 1) (d + 1) (S.f j))) = I (S.f j * (F • (W (m + 1) * y (m + 1) d (z * S.f j)) + (↑d * F) • (Jm (-↑(m + 1))) (W m * y m (d - 1) ((1 - z * z) * S.f j)) - (Jm (-↑(m + 1))) (-(W m * y m d ((Jm ↑m) (S.f j))))))
    have h6 := S.one j
    --> h6 : ((B (S.sec j)) (S.f j)) (S.f j) = 1
    rw [hj] at h6
    --> h6 : ((B (m + 1)) (S.f j)) (S.f j) = 1
    simp only [mul_add (S.f j), mul_sub (S.f j), mul_smul_comm, map_add, map_sub, map_smul, map_neg, mul_neg, h1, h2,
      y2 _ _ _ _ _ (S.eigen' hj), smul_eq_mul, h6] at h5
    --> h5 : Lp F (-↑(m + 1)) (S.E j) (d + 1) * 1 = F * (Lp F (-↑(m + 1)) (S.E j) d * ((B (m + 1)) (S.f j)) (z * S.f j)) + -(↑d * F * ((B m) ((Jm ↑m) (S.f j))) (y m (d - 1) ((1 - z * z) * S.f j))) - - -((B m) ((Jm ↑m) (S.f j))) (y m d ((Jm ↑m) (S.f j)))
    rw [ζ, hj]; /-> ⊢ Lp F (-↑(m + 1)) (S.E j) (d + 1) = F * (Lp F (-↑(m + 1)) (S.E j) d * ((B (m + 1)) (S.f j)) (z * S.f j)) + … - … -/ linarith

lemma chain {m : ℕ} {E : ℝ} {u u1 u2 u3} (h : Chain F m E u u1 u2 u3) (a b c d : ℝ) :
    HasSum (fun j => (if S.sec j = m then B m (S.f j) u ^ 2 else 0) *
      (a + b * (S.E j - E) + c * (S.E j - E) ^ 2 + d * (S.E j - E) ^ 3)) (B m u (a • u + b • u1 + c • u2 + d • u3)) := by
  obtain ⟨rfl, rfl, rfl⟩ := h
  --> ⊢ HasSum … (((B m) u) (a • u + b • ((H F ↑m) u - E • u) + c • ((H F ↑m) ((H F ↑m) u - E • u) - E • ((H F ↑m) u - E • u)) + d • ((H F ↑m) ((H F ↑m) ((H F ↑m) u - E • u) - E • ((H F ↑m) u - E • u)) - E • ((H F ↑m) ((H F ↑m) u - E • u) - E • ((H F ↑m) u - E • u)))))
  refine (S.full _ _ _).congr_fun fun j => ?_
  --> j : S.σ  ⊢ … = if S.sec j = m then ((B m) (S.f j)) u * ((B m) (S.f j)) … else 0
  split_ifs with h
  --> h : S.sec j = m  ⊢ ((B m) (S.f j)) u ^ 2 * … = …
  · simp only [map_add, map_sub, map_smul, B_H_symm, S.eigen' h, LinearMap.smul_apply, smul_eq_mul]; ring
  --> h : ¬S.sec j = m  ⊢ 0 * (a + b * (S.E j - E) + c * (S.E j - E) ^ 2 + d * (S.E j - E) ^ 3) = 0
  · simp

def K (i j : S.σ) : ℝ :=
  S.up id i j + S.up id j i + mult (S.sec i) * if S.sec j = S.sec i then B (S.sec i) (S.f j) (S.f i * z) ^ 2 else 0

lemma K_mean (i a b c d) :
    HasSum (fun j => S.K i j * (a + b * (S.E j - S.E i) + c * (S.E j - S.E i) ^ 2 + d * (S.E j - S.E i) ^ 3))
      (mult (S.sec i) * (a + 2 * b + 4 * (S.E i + F * S.ζ i + 1) * c + (16 * S.E i + 20 * F * S.ζ i + 8) * d)) := by
  have h0 : a + 2 * b + 4 * (S.E i + F * S.ζ i + 1) * c + (16 * S.E i + 20 * F * S.ζ i + 8) * d =
      B (S.sec i) (S.f i) ((a + 2 * b + 4 * (S.E i + 1) * c + (16 * S.E i + 8) * d) • S.f i
        + (4 * F * c + 20 * F * d) • (z * S.f i)) := by simp [S.one, ζ]; /-> ⊢ a + 2 * b + 4 * (S.E i + F * ((B (S.sec i)) (S.f i)) (z * S.f i) + 1) * c + (16 * S.E i + 20 * F * ((B (S.sec i)) (S.f i)) (z * S.f i) + 8) * d = a + 2 * b + 4 * (S.E i + 1) * c + (16 * S.E i + 8) * d + (4 * F * c + 20 * F * d) * ((B (S.sec i)) (S.f i)) (z * S.f i) -/ ring
  rw [h0]
  --> ⊢ HasSum … (mult (S.sec i) * ((B (S.sec i)) (S.f i)) ((a + 2 * b + 4 * (S.E i + 1) * c + (16 * S.E i + 8) * d) • S.f i + (4 * F * c + 20 * F * d) • (z * S.f i)))
  generalize hm : S.sec i = m
  --> m : ℕ;  hm : S.sec i = m  ⊢ HasSum … (mult m * ((B m) (S.f i)) …)
  have c1 := chain_up (S.eigen' hm)
  --> c1 : Chain F (↑m + 1) (S.E i) (S.f i) (S.f i * (2 * ↑m + 2) + 2 * D (S.f i) * z) (S.f i * (4 * C (S.E i) + 6 * C F * z + 4 * ↑m + 4) + 4 * D (S.f i) * z) (S.f i * (8 * C (S.E i) * ↑m + 16 * C (S.E i) + 24 * C F * ↑m * z + 48 * C F * z + 8 * ↑m + 8) + D (S.f i) * (8 * C (S.E i) * z + 24 * C F * z ^ 2 - 12 * C F + 8 * z))
  rw [← Nat.cast_succ] at c1
  --> c1 : Chain F (↑m.succ) (S.E i) (S.f i) … … …
  have h1 := S.chain c1 a b c d
  have h2 := S.chain (chain_level (S.eigen' hm)) a b c d
  have conv : ∀ {f g : S.σ → ℝ} {x y : ℝ}, HasSum f x → (∀ j, g j = f j) → x = y → HasSum g y :=
    fun h h' e => e ▸ h.congr_fun h'
  rcases m with _ | m
  --> hm : S.sec i = 0
  --> c1 : Chain F (↑(Nat.succ 0)) (S.E i) (S.f i) (S.f i * (2 * ↑0 + 2) + 2 * D (S.f i) * z) (S.f i * (4 * C (S.E i) + 6 * C F * z + 4 * ↑0 + 4) + 4 * D (S.f i) * z) (S.f i * (8 * C (S.E i) * ↑0 + 16 * C (S.E i) + 24 * C F * ↑0 * z + 48 * C F * z + 8 * ↑0 + 8) + …)
  --> ⊢ HasSum … (mult 0 * ((B 0) (S.f i)) …)
  · refine conv (h1.add h2) (fun j => ?_) ?_
    --> j : S.σ
    --> ⊢ … = (if S.sec j = Nat.succ 0 then ((B (Nat.succ 0)) (S.f j)) (S.f i) ^ 2 else 0) * (a + b * (S.E j - S.E i) + c * (S.E j - S.E i) ^ 2 + d * (S.E j - S.E i) ^ 3) + (if S.sec j = 0 then ((B 0) (S.f j)) (S.f i * z) ^ 2 else 0) * (a + b * (S.E j - S.E i) + c * (S.E j - S.E i) ^ 2 + d * (S.E j - S.E i) ^ 3)
    · simp +contextual only [K, up, hm, mult, id, Nat.succ_eq_add_one, if_true, (Nat.succ_ne_zero _).symm, if_false]; /-> ⊢ ((if S.sec j = 0 + 1 then ((B (0 + 1)) (S.f j)) (S.f i) ^ 2 else 0) + 0 + 1 * if S.sec j = 0 then ((B 0) (S.f j)) (S.f i * z) ^ 2 else 0) * … = (if S.sec j = 0 + 1 then ((B (0 + 1)) (S.f j)) (S.f i) ^ 2 else 0) * … + … -/ ring
    · simp only [B_def, ← map_add, ← I_C]
      apply I_parts (-6 * C F * C d * S.f i * S.f i)
      simp [smul_C, W, mult, map_ofNat]; ring
  --> hm : S.sec i = m + 1
  --> c1 : Chain F (↑(m + 1).succ) (S.E i) (S.f i) (S.f i * (2 * ↑(m + 1) + 2) + 2 * D (S.f i) * z) (S.f i * (4 * C (S.E i) + 6 * C F * z + 4 * ↑(m + 1) + 4) + 4 * D (S.f i) * z) (S.f i * (8 * C (S.E i) * ↑(m + 1) + 16 * C (S.E i) + 24 * C F * ↑(m + 1) * z + 48 * C F * z + 8 * ↑(m + 1) + 8) + …)
  --> ⊢ HasSum … (mult (m + 1) * ((B (m + 1)) (S.f i)) …)
  · have c3 := chain_down (S.eigen' hm)
    rw [show ((m + 1 : ℕ) : ℝ) - 1 = m by simp] at c3
    refine conv ((h1.add (S.chain c3 a b c d)).add (h2.mul_left 2)) (fun j => ?_) ?_
    --> j : S.σ  ⊢ (long)
    · simp +contextual only [K, up, hm, mult, id, Nat.succ_eq_add_one, Nat.succ_ne_zero, if_false, ← B_succ,
        Nat.add_right_cancel_iff, eq_comm (a := m), B_symm _ (S.f i)]
      ring
    · simp only [B_def, ← I_C]; simp only [← map_add I]
      apply I_parts (-12 * C F * C d * W (m + 1) * S.f i * S.f i)
      simp [smul_C, mult, map_ofNat, D_W_succ]; simp only [W_succ]; ring

def moments (hF : 0 < F) : Moments F where
  σ := S.σ
  sec := S.sec
  E := S.E
  ζ := S.ζ
  R i j := S.up D i j + S.up D j i
  K := S.K
  nonempty := ⟨(S.surj 0).choose⟩
  summable := S.summable
  ζ_le i := (B_z _ _).trans (S.one i).le
  low i := by
    --> ⊢ lam ↑(S.sec i) - F ≤ S.E i
    have h := B_H F (S.sec i) (S.f i) (S.f i)
    --> h : ((B (S.sec i)) (S.f i)) ((H F ↑(S.sec i)) (S.f i)) = ((B (S.sec i + 1)) (D (S.f i))) (D (S.f i)) + lam ↑(S.sec i) * ((B (S.sec i)) (S.f i)) (S.f i) - F * ((B (S.sec i)) (S.f i)) (z * S.f i)
    simp only [S.eigen, map_smul, S.one, smul_eq_mul] at h
    --> h : S.E i * 1 = … + lam ↑(S.sec i) * 1 - …
    nlinarith [B_pos (S.sec i + 1) (D (S.f i)), (abs_le.1 ((B_z _ _).trans (S.one i).le)).2]
  null i d top h := by
    --> ⊢ |Lp F (↑(S.sec i)) (S.E i) d| ≤ nullSize F (S.sec i) d top ∧ |Vp F (↑(S.sec i)) (S.E i) (S.ζ i) d| ≤ ↑d * nullSize F (S.sec i) d top
    have key := Y_bound hF (S.eigen i) (S.one i) h d
    --> key : ∀ (d_1 r a : ℕ), r + d_1 ≤ d → |((B (S.sec i + r)) ((D ^ r) (S.f i))) (((Y F d_1 ↑(S.sec i + r)) (z ^ a)) ((D ^ r) (S.f i)))| ≤ F ^ r * (2 * F) ^ d_1 * ∏ k ∈ Finset.range d, (1 + max (top + F - lam (↑(S.sec i) + ↑k) + ↑k ^ 2 / 4) 0 / F)
    refine ⟨by simpa [Y_up (S.eigen i), S.one, nullSize] using key d 0 0 (by omega), ?_⟩
    --> ⊢ |Vp F (↑(S.sec i)) (S.E i) (S.ζ i) d| ≤ ↑d * nullSize F (S.sec i) d top
    rw [V_up, abs_mul, Nat.abs_cast]
    --> ⊢ ↑d * |((B (S.sec i + 1)) (D (S.f i))) (((Y F (d - 1) ↑(S.sec i + 1)) 1) (D (S.f i)))| ≤ ↑d * nullSize F (S.sec i) d top
    rcases d with _ | d
    --> key : ∀ (d r a : ℕ), r + d ≤ 0 → |… (((Y F d ↑(S.sec i + r)) (z ^ a)) ((D ^ r) (S.f i)))| ≤ F ^ r * (2 * F) ^ d * ∏ k ∈ Finset.range 0, …
    --> ⊢ ↑0 * |((B (S.sec i + 1)) (D (S.f i))) (((Y F (0 - 1) ↑(S.sec i + 1)) 1) (D (S.f i)))| ≤ ↑0 * nullSize F (S.sec i) 0 top
    · simp
    --> key : ∀ (d_1 r a : ℕ), r + d_1 ≤ d + 1 → … ≤ F ^ r * (2 * F) ^ d_1 * ∏ k ∈ Finset.range (d + 1), …
    --> ⊢ ↑(d + 1) * |((B (S.sec i + 1)) (D (S.f i))) (((Y F (d + 1 - 1) ↑(S.sec i + 1)) 1) (D (S.f i)))| ≤ ↑(d + 1) * nullSize F (S.sec i) (d + 1) top
    have h1 := key d 1 0 (by omega)
    --> h1 : |((B (S.sec i + 1)) ((D ^ 1) (S.f i))) (((Y F d ↑(S.sec i + 1)) (z ^ 0)) ((D ^ 1) (S.f i)))| ≤ F ^ 1 * (2 * F) ^ d * ∏ k ∈ Finset.range (d + 1), (1 + max (top + F - lam (↑(S.sec i) + ↑k) + ↑k ^ 2 / 4) 0 / F)
    simp only [pow_one, pow_zero] at h1
    --> h1 : |((B (S.sec i + 1)) (D (S.f i))) (((Y F d ↑(S.sec i + 1)) 1) (D (S.f i)))| ≤ F * (2 * F) ^ d * …
    refine mul_le_mul_of_nonneg_left (h1.trans ?_) (by positivity)
    --> ⊢ F * (2 * F) ^ d * ∏ k ∈ Finset.range (d + 1), (1 + max (top + F - lam (↑(S.sec i) + ↑k) + ↑k ^ 2 / 4) 0 / F) ≤ nullSize F (S.sec i) (d + 1) top
    rw [nullSize, pow_succ' (2 * F)]; gcongr; /-> ⊢ F ≤ 2 * F -/ linarith
  R_pos i j := add_nonneg (S.up_pos ..) (S.up_pos ..)
  R_symm i j := add_comm _ _
  rule := by
    --> ⊢ ∀ (i : S.σ) (m : ℕ) (μ : ℝ), Adj (S.sec i) m μ → ∀ (d : ℕ), HasSum (fun j => (if S.sec j = m then S.up (⇑D) i j + S.up (⇑D) j i else 0) * Lp F (μ + 1) (S.E j) d) (Vp F μ (S.E i) (S.ζ i) (d + 1) / (↑d + 1))
    rintro i m μ (⟨rfl, rfl⟩ | ⟨h, rfl⟩) d
    --> i : S.σ;  d : ℕ
    --> ⊢ HasSum (fun j => (if S.sec j = S.sec i + 1 then S.up (⇑D) i j + S.up (⇑D) j i else 0) * Lp F (↑(S.sec i) + 1) (S.E j) d) (Vp F (↑(S.sec i)) (S.E i) (S.ζ i) (d + 1) / (↑d + 1))
    · rw [V_up, Nat.cast_succ d, mul_div_cancel_left₀ _ (by positivity)]
      --> ⊢ HasSum … (((B (S.sec i + 1)) (D (S.f i))) (((Y F (d + 1 - 1) ↑(S.sec i + 1)) 1) (D (S.f i))))
      refine (S.rule_up i d).congr_fun fun j => ?_
      --> j : S.σ  ⊢ … = S.up (⇑D) i j * Lp F (↑(S.sec i) + 1) (S.E j) d
      unfold up; /-> ⊢ (if S.sec j = S.sec i + 1 then (if S.sec j = S.sec i + 1 then ((B (S.sec j)) (S.f j)) (D (S.f i)) ^ 2 else 0) + if S.sec i = S.sec j + 1 then ((B (S.sec i)) (S.f i)) (D (S.f j)) ^ 2 else 0 else 0) * Lp F (↑(S.sec i) + 1) (S.E j) d = (if S.sec j = S.sec i + 1 then ((B (S.sec j)) (S.f j)) (D (S.f i)) ^ 2 else 0) * Lp F (↑(S.sec i) + 1) (S.E j) d -/ split_ifs <;> first | omega | simp
    --> i : S.σ;  m : ℕ;  h : S.sec i = m + 1;  d : ℕ
    --> ⊢ HasSum (fun j => … * Lp F (-↑(S.sec i) + 1) (S.E j) d) (Vp F (-↑(S.sec i)) (S.E i) (S.ζ i) (d + 1) / (↑d + 1))
    · rw [h]
      --> ⊢ HasSum (fun j => … * Lp F (-↑(m + 1) + 1) (S.E j) d) (Vp F (-↑(m + 1)) (S.E i) (S.ζ i) (d + 1) / (↑d + 1))
      refine (S.rule_down h d).congr_fun fun j => ?_
      --> j : S.σ  ⊢ … = S.up (⇑D) j i * Lp F (-↑(m + 1) + 1) (S.E j) d
      unfold up; /-> ⊢ (if S.sec j = m then (if S.sec j = S.sec i + 1 then ((B (S.sec j)) (S.f j)) (D (S.f i)) ^ 2 else 0) + if S.sec i = S.sec j + 1 then ((B (S.sec i)) (S.f i)) (D (S.f j)) ^ 2 else 0 else 0) * Lp F (-↑(m + 1) + 1) (S.E j) d = (if S.sec i = S.sec j + 1 then ((B (S.sec i)) (S.f i)) (D (S.f j)) ^ 2 else 0) * Lp F (-↑(m + 1) + 1) (S.E j) d -/ split_ifs <;> first | omega | simp
  R_mean i := by
    --> ⊢ HasSum (fun j => (S.up (⇑D) i j + S.up (⇑D) j i) * (S.E j - S.E i)) (mult (S.sec i) * (F * S.ζ i))
    have key : ∀ (μ : ℝ) (T : S.σ → ℝ), (∀ d : ℕ, HasSum (fun j => T j * Lp F (μ + 1) (S.E j) d)
        (Vp F μ (S.E i) (S.ζ i) (d + 1) / (d + 1))) → HasSum (fun j => T j * (S.E j - S.E i)) ((μ + 1) * (F * S.ζ i)) := by
      intro μ T h
      --> μ : ℝ;  T : S.σ → ℝ
      --> h : ∀ (d : ℕ), HasSum (fun j => T j * Lp F (μ + 1) (S.E j) d) (Vp F μ (S.E i) (S.ζ i) (d + 1) / (↑d + 1))
      have h1 := (((h 0).mul_left (lam (μ + 1) - S.E i)).sub (h 1)).congr_fun
        (g := fun j => T j * (S.E j - S.E i)) fun j => by simp [Lp]; /-> j : S.σ  ⊢ T j * (S.E j - S.E i) = (lam (μ + 1) - S.E i) * T j - T j * (lam (μ + 1) - S.E j) -/ ring
      --> h1 : HasSum (fun j => T j * (S.E j - S.E i)) ((lam (μ + 1) - S.E i) * (Vp F μ (S.E i) (S.ζ i) (0 + 1) / (↑0 + 1)) - Vp F μ (S.E i) (S.ζ i) (1 + 1) / (↑1 + 1))
      refine Eq.subst (motive := HasSum _) ?_ h1
      --> ⊢ (lam (μ + 1) - S.E i) * (Vp F μ (S.E i) (S.ζ i) (0 + 1) / (↑0 + 1)) - Vp F μ (S.E i) (S.ζ i) (1 + 1) / (↑1 + 1) = (μ + 1) * (F * S.ζ i)
      simp [Vp, Lp, lam]; /-> ⊢ ((μ + 1) * (μ + 1 + 1) - S.E i) * (S.E i - μ * (μ + 1) + F * S.ζ i) - (((μ + 1) * (μ + 1 + 1) - S.E i) * (S.E i - μ * (μ + 1) + F * S.ζ i) - ((μ + 1) * (μ + 1 + 1) - S.E i) * (μ * (μ + 1) - S.E i) + F * S.ζ i * (μ * (μ + 1) - S.E i)) / (1 + 1) = (μ + 1) * (F * S.ζ i) -/ ring
    have h1 := key (S.sec i) (S.up D i) fun d => by
      --> d : ℕ
      --> ⊢ HasSum (fun j => S.up (⇑D) i j * Lp F (↑(S.sec i) + 1) (S.E j) d) (Vp F (↑(S.sec i)) (S.E i) (S.ζ i) (d + 1) / (↑d + 1))
      rw [V_up, Nat.cast_succ d, mul_div_cancel_left₀ _ (by positivity)]; /-> ⊢ HasSum … (((B (S.sec i + 1)) (D (S.f i))) (((Y F (d + 1 - 1) ↑(S.sec i + 1)) 1) (D (S.f i)))) -/ exact S.rule_up i d
    --> h1 : HasSum (fun j => S.up (⇑D) i j * (S.E j - S.E i)) ((↑(S.sec i) + 1) * (F * S.ζ i))
    rcases h : S.sec i with _ | m
    --> h : S.sec i = 0
    --> ⊢ HasSum (fun j => (S.up (⇑D) i j + S.up (⇑D) j i) * (S.E j - S.E i)) (mult 0 * (F * S.ζ i))
    · simpa [mult, up, h] using h1
    --> m : ℕ;  h : S.sec i = m + 1
    --> ⊢ HasSum (fun j => (S.up (⇑D) i j + S.up (⇑D) j i) * (S.E j - S.E i)) (mult (m + 1) * (F * S.ζ i))
    · have h2 := h1.add (key _ _ (S.rule_down h))
      --> h2 : HasSum (fun b => S.up (⇑D) i b * (S.E b - S.E i) + S.up (⇑D) b i * (S.E b - S.E i)) ((↑(S.sec i) + 1) * (F * S.ζ i) + (-↑(m + 1) + 1) * (F * S.ζ i))
      simp only [← add_mul] at h2
      --> h2 : HasSum (fun b => (S.up (⇑D) i b + S.up (⇑D) b i) * (S.E b - S.E i)) ((↑(S.sec i) + 1 + (-↑(m + 1) + 1)) * (F * S.ζ i))
      convert h2 using 2
      --> ⊢ mult (m + 1) = ↑(S.sec i) + 1 + (-↑(m + 1) + 1)
      simp [mult, h]; /-> ⊢ 2 = ↑m + 1 + 1 + -↑m -/ ring
  R_near i j := by unfold up; split_ifs <;> first | omega | simp
  K_pos i j := add_nonneg (add_nonneg (S.up_pos ..) (S.up_pos ..)) (by unfold mult; /-> ⊢ 0 ≤ (if S.sec i = 0 then 1 else 2) * if S.sec j = S.sec i then ((B (S.sec i)) (S.f j)) (S.f i * z) ^ 2 else 0 -/ positivity)
  K_symm i j := by
    --> ⊢ S.K i j = S.K j i
    unfold K; rw [add_comm (S.up id i j)]; congr 1
    --> ⊢ (mult (S.sec i) * if S.sec j = S.sec i then ((B (S.sec i)) (S.f j)) (S.f i * z) ^ 2 else 0) = mult (S.sec j) * if S.sec i = S.sec j then ((B (S.sec j)) (S.f i)) (S.f j * z) ^ 2 else 0
    by_cases h : S.sec j = S.sec i
    --> h : S.sec j = S.sec i
    · simp only [h, if_true, B_def]; congr 3; /-> ⊢ W (S.sec i) * S.f j * (S.f i * z) = W (S.sec i) * S.f i * (S.f j * z) -/ ring
    --> h : ¬S.sec j = S.sec i
    · simp [h, Ne.symm h]
  K_mean := S.K_mean

end States
end Rotor
end

/-! ## The correlation inequalities of the Gibbs state, and weak duality -/
noncomputable section
namespace Rotor
namespace Moments
open Finset
variable {F : ℝ} (S : Moments F)

def X (i : S.σ) : ℝ := 1 + F + S.E i
lemma sec_le (i) : 1 + (S.sec i : ℝ) ≤ S.X i := by
  have := S.low i; unfold lam at this; unfold X; /-> this : ↑(S.sec i) * (↑(S.sec i) + 1) - F ≤ S.E i  ⊢ 1 + ↑(S.sec i) ≤ 1 + F + S.E i -/ nlinarith [sq_nonneg (S.sec i : ℝ)]
lemma one_le (i) : 1 ≤ S.X i := le_trans (by simp) (S.sec_le i)
lemma X_pos (i) : 0 < S.X i := one_pos.trans_le (S.one_le i)

/-- Observables that grow at most like a power of the energy. -/
def PB (u : S.σ → ℝ) : Prop := ∃ (c : ℝ) (k : ℕ), 0 ≤ c ∧ ∀ i, |u i| ≤ c * S.X i ^ k

/-- The thermal mean, up to the normalization, which is never estimated. -/
def av (β : ℝ) (u : S.σ → ℝ) : ℝ := ∑' i, Real.exp (-β * S.E i) * u i
def mean (β : ℝ) : ℝ := S.av β (fun i => mult (S.sec i) * S.ζ i) / S.av β fun i => mult (S.sec i)

lemma one_le_mult (m) : 1 ≤ mult m := by unfold mult; /-> ⊢ 1 ≤ if m = 0 then 1 else 2 -/ split_ifs <;> norm_num
lemma mult_le (m) : |mult m| ≤ 2 := by unfold mult; /-> ⊢ |if m = 0 then 1 else 2| ≤ 2 -/ split_ifs <;> norm_num

variable {S} {u v : S.σ → ℝ} {β : ℝ}
lemma PB.const (c : ℝ) : S.PB fun _ => c := ⟨|c|, 0, by simp⟩
lemma PB.add (hu : S.PB u) (hv : S.PB v) : S.PB fun i => u i + v i := by
  obtain ⟨c, k, hc, h⟩ := hu; obtain ⟨d, l, hd, h'⟩ := hv
  --> c : ℝ;  k : ℕ;  hc : 0 ≤ c;  h : ∀ (i : S.σ), |u i| ≤ c * S.X i ^ k;  d : ℝ;  l : ℕ;  hd : 0 ≤ d
  --> h' : ∀ (i : S.σ), |v i| ≤ d * S.X i ^ l
  refine ⟨c + d, k + l, by positivity, fun i => (abs_add_le _ _).trans ((add_le_add (h i) (h' i)).trans ?_)⟩
  --> i : S.σ  ⊢ c * S.X i ^ k + d * S.X i ^ l ≤ (c + d) * S.X i ^ (k + l)
  have := S.one_le i
  --> this : 1 ≤ S.X i
  rw [add_mul]; /-> ⊢ c * S.X i ^ k + d * S.X i ^ l ≤ c * S.X i ^ (k + l) + d * S.X i ^ (k + l) -/ gcongr <;> first | assumption | omega
lemma PB.mul (hu : S.PB u) (hv : S.PB v) : S.PB fun i => u i * v i := by
  obtain ⟨c, k, hc, h⟩ := hu; obtain ⟨d, l, hd, h'⟩ := hv
  --> c : ℝ;  k : ℕ;  hc : 0 ≤ c;  h : ∀ (i : S.σ), |u i| ≤ c * S.X i ^ k;  d : ℝ;  l : ℕ;  hd : 0 ≤ d
  --> h' : ∀ (i : S.σ), |v i| ≤ d * S.X i ^ l
  refine ⟨c * d, k + l, by positivity, fun i => ?_⟩
  --> i : S.σ  ⊢ |(fun i => u i * v i) i| ≤ c * d * S.X i ^ (k + l)
  rw [abs_mul]
  --> ⊢ |u i| * |v i| ≤ c * d * S.X i ^ (k + l)
  exact (mul_le_mul (h i) (h' i) (abs_nonneg _) ((abs_nonneg _).trans (h i))).trans (le_of_eq (by ring))
lemma PB.of_le (hv : S.PB v) (h : ∀ i, |u i| ≤ v i) : S.PB u := by
  obtain ⟨c, k, hc, h'⟩ := hv
  --> c : ℝ;  k : ℕ;  hc : 0 ≤ c;  h' : ∀ (i : S.σ), |v i| ≤ c * S.X i ^ k
  exact ⟨c, k, hc, fun i => (h i).trans ((le_abs_self _).trans (h' i))⟩
lemma PB.sub (hu : S.PB u) (hv : S.PB v) : S.PB fun i => u i - v i := by
  simpa [sub_eq_add_neg] using hu.add ((PB.const (-1)).mul hv)
lemma PB.pow (hu : S.PB u) (k : ℕ) : S.PB fun i => u i ^ k := by
  induction k with
  --> ⊢ S.PB fun i => u i ^ 0
  | zero => simpa using PB.const 1
  --> ih : S.PB fun i => u i ^ k  ⊢ S.PB fun i => u i ^ (k + 1)
  | succ k ih => simpa [pow_succ] using ih.mul hu
lemma PB.sum {ι} (s : Finset ι) {u : ι → S.σ → ℝ} (h : ∀ x ∈ s, S.PB (u x)) : S.PB fun i => ∑ x ∈ s, u x i := by
  classical
  induction s using Finset.induction_on with
  --> h : ∀ x ∈ ∅, S.PB (u x)  ⊢ S.PB fun i => ∑ x ∈ ∅, u x i
  | empty => simpa using PB.const 0
  --> a : ι;  ha : a ∉ s;  ih : (∀ x ∈ s, S.PB (u x)) → S.PB fun i => ∑ x ∈ s, u x i
  --> h : ∀ x ∈ insert a s, S.PB (u x)  ⊢ S.PB fun i => ∑ x ∈ insert a s, u x i
  | insert a s ha ih => simpa [ha] using (h a (by simp)).add (ih fun x hx => h x (by simp [hx]))
lemma PB.X : S.PB S.X := ⟨1, 1, zero_le_one, fun i => by simp [abs_of_pos (S.X_pos i)]⟩
lemma PB.E : S.PB S.E := by simpa [Moments.X] using (PB.X (S := S)).sub (PB.const (1 + F))
lemma PB.ζ : S.PB S.ζ := (PB.const 1).of_le S.ζ_le
lemma PB.mult : S.PB fun i => mult (S.sec i) := (PB.const 2).of_le fun _ => mult_le _
lemma PB.eval (hu : S.PB u) (p : Polynomial ℝ) : S.PB fun i => p.eval (u i) := by
  simp only [Polynomial.eval_eq_sum_range]; /-> ⊢ S.PB fun i => ∑ i_1 ∈ range (p.natDegree + 1), p.coeff i_1 * u i ^ i_1 -/ exact PB.sum _ fun k _ => (PB.const _).mul (hu.pow k)

lemma PB.summable (hu : S.PB u) (hβ : 0 < β) : Summable fun i => Real.exp (-β * S.E i) * u i := by
  obtain ⟨c, k, hc, h⟩ := hu
  --> c : ℝ;  k : ℕ;  hc : 0 ≤ c;  h : ∀ (i : S.σ), |u i| ≤ c * S.X i ^ k
  refine ((S.summable (β / 2) (by positivity)).mul_left
    (c * k.factorial / (β / 2) ^ k * Real.exp (β / 2 * (1 + F)))).of_norm_bounded fun i => ?_
  --> i : S.σ
  --> ⊢ ‖Real.exp (-β * S.E i) * u i‖ ≤ c * ↑k.factorial / (β / 2) ^ k * Real.exp (β / 2 * (1 + F)) * Real.exp (-(β / 2) * S.E i)
  have h0 := S.X_pos i
  --> h0 : 0 < S.X i
  have h1 := Real.pow_div_factorial_le_exp (x := β / 2 * S.X i) (by positivity) k
  --> h1 : (β / 2 * S.X i) ^ k / ↑k.factorial ≤ Real.exp (β / 2 * S.X i)
  rw [norm_mul, Real.norm_of_nonneg (Real.exp_pos _).le]
  --> ⊢ Real.exp (-β * S.E i) * ‖u i‖ ≤ …
  calc _ ≤ Real.exp (-β * S.E i) * (c * S.X i ^ k) := by gcongr; /-> ⊢ ‖u i‖ ≤ c * S.X i ^ k -/ exact h i
    _ = c * k.factorial / (β / 2) ^ k * (Real.exp (-β * S.E i) * ((β / 2 * S.X i) ^ k / k.factorial)) := by
      rw [mul_pow]; /-> ⊢ … = c * ↑k.factorial / (β / 2) ^ k * (Real.exp (-β * S.E i) * ((β / 2) ^ k * S.X i ^ k / ↑k.factorial)) -/ field_simp
    _ ≤ c * k.factorial / (β / 2) ^ k * (Real.exp (-β * S.E i) * Real.exp (β / 2 * S.X i)) := by gcongr
    _ = _ := by rw [mul_assoc _ (Real.exp _), ← Real.exp_add, ← Real.exp_add, Moments.X]; congr 2; /-> ⊢ -β * S.E i + β / 2 * (1 + F + S.E i) = β / 2 * (1 + F) + -(β / 2) * S.E i -/ ring

lemma PB.hasSum (hu : S.PB u) (hβ : 0 < β) : HasSum (fun i => Real.exp (-β * S.E i) * u i) (S.av β u) :=
  (hu.summable hβ).hasSum

lemma PB.L (μ d) : S.PB fun i => Lp F μ (S.E i) d := by
  induction d using Nat.strong_induction_on with | _ d ih =>
  --> ih : ∀ m < d, S.PB fun i => Lp F μ (S.E i) m
  rcases d with _ | d <;> simp only [Lp]
  --> ih : ∀ m < 0, S.PB fun i => Lp F μ (S.E i) m  ⊢ S.PB fun i => 1
  · exact PB.const 1
  --> ih : ∀ m < d + 1, S.PB fun i => Lp F μ (S.E i) m
  --> ⊢ S.PB fun i => (lam (μ + ↑d) - S.E i) * Lp F μ (S.E i) d + ↑d * (1 - ↑d) * (F * F) * Lp F μ (S.E i) (d - 2)
  · exact (((PB.const _).sub PB.E).mul (ih d (by omega))).add ((PB.const _).mul (ih _ (by omega)))

lemma PB.V (μ d) : S.PB fun i => Vp F μ (S.E i) (S.ζ i) d := by
  induction d using Nat.strong_induction_on with | _ d ih =>
  --> ih : ∀ m < d, S.PB fun i => Vp F μ (S.E i) (S.ζ i) m
  rcases d with _ | d <;> simp only [Vp]
  --> ih : ∀ m < 0, S.PB fun i => Vp F μ (S.E i) (S.ζ i) m  ⊢ S.PB fun i => 0
  · exact PB.const 0
  --> ih : ∀ m < d + 1, S.PB fun i => Vp F μ (S.E i) (S.ζ i) m
  --> ⊢ S.PB fun i => (lam (μ + ↑d) - S.E i) * Vp F μ (S.E i) (S.ζ i) d + ↑d * (1 - ↑d) * (F * F) * Vp F μ (S.E i) (S.ζ i) (d - 2) - Lp F μ (S.E i) (d + 1) + F * S.ζ i * Lp F μ (S.E i) d
  · exact (((((PB.const _).sub PB.E).mul (ih d (by omega))).add ((PB.const _).mul (ih _ (by omega)))).sub
      (PB.L _ _)).add (((PB.const _).mul PB.ζ).mul (PB.L _ _))

lemma tame (hβ : 0 < β) {K a : S.σ → S.σ → ℝ} (hK : ∀ i j, 0 ≤ K i j) {k : ℕ} (hv : S.PB v)
    (h : ∀ i, HasSum (fun j => K i j * S.X j ^ k) (v i)) (hu : S.PB u) (ha : ∀ i j, |a i j| ≤ u i * S.X j ^ k) :
    Summable fun x : S.σ × S.σ => Real.exp (-β * S.E x.1) * (K x.1 x.2 * a x.1 x.2) := by
  have h1 : ∀ i, HasSum (fun j => Real.exp (-β * S.E i) * (K i j * (u i * S.X j ^ k))) (Real.exp (-β * S.E i) * (u i * v i)) :=
    fun i => (((h i).mul_left _).mul_left _).congr_fun fun j => by ring
  refine Summable.of_norm_bounded (g := fun x => Real.exp (-β * S.E x.1) * (K x.1 x.2 * (u x.1 * S.X x.2 ^ k))) ?_ fun x => ?_
  --> ⊢ Summable fun x => Real.exp (-β * S.E x.1) * (K x.1 x.2 * (u x.1 * S.X x.2 ^ k))
  · refine (summable_prod_of_nonneg fun x => mul_nonneg (Real.exp_pos _).le
      (mul_nonneg (hK _ _) ((abs_nonneg _).trans (ha _ _)))).2 ⟨fun i => (h1 i).summable, ?_⟩
    --> ⊢ Summable fun x => ∑' (y : S.σ), Real.exp (-β * S.E (x, y).1) * (K (x, y).1 (x, y).2 * (u (x, y).1 * S.X (x, y).2 ^ k))
    simpa only [(h1 _).tsum_eq] using (hu.mul hv).summable hβ
  --> x : S.σ × S.σ  ⊢ ‖…‖ ≤ Real.exp (-β * S.E x.1) * (K x.1 x.2 * (u x.1 * S.X x.2 ^ k))
  · have := hK x.1 x.2
    --> this : 0 ≤ K x.1 x.2
    rw [norm_mul, norm_mul, Real.norm_of_nonneg (Real.exp_pos _).le, Real.norm_of_nonneg this]
    --> ⊢ Real.exp (-β * S.E x.1) * (K x.1 x.2 * ‖a x.1 x.2‖) ≤ …
    gcongr; /-> ⊢ ‖a x.1 x.2‖ ≤ u x.1 * S.X x.2 ^ k -/ exact ha _ _

lemma pair {a b : S.σ → S.σ → ℝ} (hu : ∀ i, HasSum (a i) (u i)) (hv : ∀ i, HasSum (b i) (v i))
    (ha : Summable fun x : S.σ × S.σ => Real.exp (-β * S.E x.1) * a x.1 x.2)
    (hb : Summable fun x : S.σ × S.σ => Real.exp (-β * S.E x.1) * b x.1 x.2)
    (h : ∀ i j, Real.exp (-β * S.E i) * a i j ≤ Real.exp (-β * S.E j) * b j i) : S.av β u ≤ S.av β v := by
  rw [av, av, (ha.hasSum.prod_fiberwise fun i => (hu i).mul_left (Real.exp (-β * S.E i))).tsum_eq,
    (hb.hasSum.prod_fiberwise fun i => (hv i).mul_left (Real.exp (-β * S.E i))).tsum_eq]
  --> ⊢ ∑' (b : S.σ × S.σ), Real.exp (-β * S.E b.1) * a b.1 b.2 ≤ ∑' (b_1 : S.σ × S.σ), Real.exp (-β * S.E b_1.1) * b b_1.1 b_1.2
  have h1 := (Equiv.prodComm S.σ S.σ).hasSum_iff.2 hb.hasSum
  --> h1 : HasSum ((fun x => Real.exp (-β * S.E x.1) * b x.1 x.2) ∘ ⇑(Equiv.prodComm S.σ S.σ)) (∑' (b_1 : S.σ × S.σ), Real.exp (-β * S.E b_1.1) * b b_1.1 b_1.2)
  refine hasSum_le ?_ ha.hasSum h1
  --> ⊢ ∀ (i : S.σ × S.σ), Real.exp (-β * S.E i.1) * a i.1 i.2 ≤ ((fun x => Real.exp (-β * S.E x.1) * b x.1 x.2) ∘ ⇑(Equiv.prodComm S.σ S.σ)) i
  rintro ⟨i, j⟩; /-> i j : S.σ  ⊢ Real.exp (-β * S.E (i, j).1) * a (i, j).1 (i, j).2 ≤ … (i, j) -/ exact h i j

variable (S)
def ker (m m' : ℕ) (i j : S.σ) : ℝ := if S.sec i = m ∧ S.sec j = m' then S.R i j else 0
lemma ker_pos (m m' i j) : 0 ≤ S.ker m m' i j := by have := S.R_pos i j; unfold ker; /-> this : 0 ≤ S.R i j  ⊢ 0 ≤ if S.sec i = m ∧ S.sec j = m' then S.R i j else 0 -/ positivity
lemma ker_symm (m m' i j) : S.ker m m' i j = S.ker m' m j i := by simp only [ker, and_comm, S.R_symm i j]

/-- The observable J∓ G J± in the sector m, for an observable G in the sector m'. -/
def across (m m' : ℕ) (G : S.σ → ℝ) (i : S.σ) : ℝ := ∑' j, S.ker m m' i j * G j

variable {S} {m m' : ℕ} {μ : ℝ}
lemma across_zero {i} (h : S.sec i ≠ m) : S.across m m' u i = 0 := by simp [across, ker, h]

lemma ker_rule (h : Adj m m' μ) {i} (hi : S.sec i = m) (d : ℕ) :
    HasSum (fun j => S.ker m m' i j * Lp F (μ + 1) (S.E j) d) (Vp F μ (S.E i) (S.ζ i) (d + 1) / (d + 1)) := by
  simpa only [ker, hi, true_and] using S.rule i m' μ (hi ▸ h) d

lemma ker_pow (h : Adj m m' μ) (k : ℕ) : ∃ r, S.PB r ∧ ∀ i, HasSum (fun j => S.ker m m' i j * S.X j ^ k) (r i) := by
  suffices ∀ d, ∃ r, S.PB r ∧ ∀ i, HasSum (fun j => S.ker m m' i j * S.X j ^ k * Lp F (μ + 1) (S.E j) d) (r i) by
    --> this : ∀ (d : ℕ), ∃ r, S.PB r ∧ ∀ (i : S.σ), HasSum (fun j => S.ker m m' i j * S.X j ^ k * Lp F (μ + 1) (S.E j) d) (r i)
    simpa [Lp] using this 0
  induction k with
  | zero =>
    --> ⊢ ∀ (d : ℕ), ∃ r, S.PB r ∧ ∀ (i : S.σ), HasSum (fun j => S.ker m m' i j * S.X j ^ 0 * Lp F (μ + 1) (S.E j) d) (r i)
    refine fun d => ⟨fun i => (if S.sec i = m then 1 else 0) * (Vp F μ (S.E i) (S.ζ i) (d + 1) * (d + 1 : ℝ)⁻¹),
      ((PB.const 1).of_le fun i => by split_ifs <;> simp).mul ((PB.V _ _).mul (PB.const _)), fun i => ?_⟩
    --> d : ℕ;  i : S.σ
    --> ⊢ HasSum … ((fun i => (if S.sec i = m then 1 else 0) * (Vp F μ (S.E i) (S.ζ i) (d + 1) * (↑d + 1)⁻¹)) i)
    by_cases hi : S.sec i = m
    --> hi : S.sec i = m
    · simpa [hi, div_eq_mul_inv] using ker_rule h hi d
    --> hi : ¬S.sec i = m
    · simp [ker, hi]
  | succ k ih =>
    --> ih : ∀ (d : ℕ), ∃ r, S.PB r ∧ ∀ (i : S.σ), HasSum (fun j => S.ker m m' i j * S.X j ^ k * Lp F (μ + 1) (S.E j) d) (r i)
    --> ⊢ ∀ (d : ℕ), ∃ r, S.PB r ∧ ∀ (i : S.σ), HasSum (fun j => S.ker m m' i j * S.X j ^ (k + 1) * Lp F (μ + 1) (S.E j) d) (r i)
    choose r h1 h2 using ih
    --> r : ℕ → S.σ → ℝ;  h1 : ∀ (d : ℕ), S.PB (r d)
    --> h2 : ∀ (d : ℕ) (i : S.σ), HasSum (fun j => S.ker m m' i j * S.X j ^ k * Lp F (μ + 1) (S.E j) d) (r d i)
    refine fun d => ⟨_, (((PB.const (1 + F + lam (μ + 1 + d))).mul (h1 d)).sub (h1 (d + 1))).add
      ((PB.const (d * (1 - d) * (F * F))).mul (h1 (d - 2))), fun i => ?_⟩
    --> d : ℕ;  i : S.σ
    --> ⊢ HasSum … ((1 + F + lam (μ + 1 + ↑d)) * r d i - r (d + 1) i + ↑d * (1 - ↑d) * (F * F) * r (d - 2) i)
    exact ((((h2 d i).mul_left _).sub (h2 (d + 1) i)).add ((h2 (d - 2) i).mul_left _)).congr_fun fun j => by
      --> j : S.σ
      --> ⊢ … = (1 + F + lam (μ + 1 + ↑d)) * (S.ker m m' i j * S.X j ^ k * Lp F (μ + 1) (S.E j) d) - S.ker m m' i j * S.X j ^ k * Lp F (μ + 1) (S.E j) (d + 1) + ↑d * (1 - ↑d) * (F * F) * (S.ker m m' i j * S.X j ^ k * Lp F (μ + 1) (S.E j) (d - 2))
      rw [Lp, pow_succ]; unfold X; ring

lemma across_spec (h : Adj m m' μ) (hv : S.PB v) :
    (∀ i, HasSum (fun j => S.ker m m' i j * v j) (S.across m m' v i)) ∧ S.PB (S.across m m' v) := by
  obtain ⟨c, k, -, hc⟩ := hv
  --> c : ℝ;  k : ℕ;  hc : ∀ (i : S.σ), |v i| ≤ c * S.X i ^ k
  obtain ⟨r, h1, h2⟩ := ker_pow (S := S) h k
  --> r : S.σ → ℝ;  h1 : S.PB r;  h2 : ∀ (i : S.σ), HasSum (fun j => S.ker m m' i j * S.X j ^ k) (r i)
  have h3 : ∀ i j, ‖S.ker m m' i j * v j‖ ≤ c * (S.ker m m' i j * S.X j ^ k) := fun i j => by
    --> i j : S.σ  ⊢ ‖S.ker m m' i j * v j‖ ≤ c * (S.ker m m' i j * S.X j ^ k)
    rw [norm_mul, Real.norm_of_nonneg (S.ker_pos ..), mul_left_comm]
    --> ⊢ S.ker m m' i j * ‖v j‖ ≤ S.ker m m' i j * (c * S.X j ^ k)
    exact mul_le_mul_of_nonneg_left (hc j) (S.ker_pos ..)
  exact ⟨fun i => (((h2 i).mul_left c).summable.of_norm_bounded (h3 i)).hasSum,
    ((PB.const c).mul h1).of_le fun i => tsum_of_norm_bounded ((h2 i).mul_left c) (h3 i)⟩

lemma ker_tame (hβ : 0 < β) (h : Adj m m' μ) (hu : S.PB u) (hv : S.PB v) :
    Summable fun x : S.σ × S.σ => Real.exp (-β * S.E x.1) * (u x.1 * (S.ker m m' x.1 x.2 * v x.2)) := by
  obtain ⟨c, k, -, hc⟩ := hv
  --> c : ℝ;  k : ℕ;  hc : ∀ (i : S.σ), |v i| ≤ c * S.X i ^ k
  obtain ⟨d, l, -, hd⟩ := hu
  --> d : ℝ;  l : ℕ;  hd : ∀ (i : S.σ), |u i| ≤ d * S.X i ^ l
  obtain ⟨r, h1, h2⟩ := ker_pow (S := S) h k
  --> r : S.σ → ℝ;  h1 : S.PB r;  h2 : ∀ (i : S.σ), HasSum (fun j => S.ker m m' i j * S.X j ^ k) (r i)
  refine (tame hβ (a := fun i j => u i * v j) (S.ker_pos m m') h1 h2 (((PB.const d).mul (PB.X.pow l)).mul (PB.const c))
    fun i j => ?_).congr fun x => by ring
  --> i j : S.σ  ⊢ |u i * v j| ≤ d * S.X i ^ l * c * S.X j ^ k
  rw [abs_mul, mul_assoc]; /-> ⊢ |u i| * |v j| ≤ d * S.X i ^ l * (c * S.X j ^ k) -/ exact mul_le_mul (hd i) (hc j) (abs_nonneg _) ((abs_nonneg _).trans (hd i))

lemma _root_.Rotor.Adj.symm (h : Adj m m' μ) : Adj m' m (-μ - 1) := by
  rcases h with ⟨rfl, rfl⟩ | ⟨rfl, rfl⟩
  --> ⊢ Adj (m + 1) m (-↑m - 1)
  · right; push_cast; /-> ⊢ m = m ∧ -↑m - 1 = -(↑m + 1) -/ exact ⟨rfl, by ring⟩
  --> ⊢ Adj m' (m' + 1) (- -↑(m' + 1) - 1)
  · left; /-> ⊢ m' + 1 = m' + 1 ∧ - -↑(m' + 1) - 1 = ↑m' -/ simp

/-- Squared filters `g x` = w f(H)², each with a tangent energy `t x`. -/
structure Probe (S : Moments F) where
  s : Finset ℝ
  t : ℝ → ℝ
  g : ℝ → S.σ → ℝ
  pos : ∀ x ∈ s, ∀ i, 0 ≤ g x i
  pb : ∀ x, S.PB (g x)

namespace Probe
variable (P : S.Probe) (β : ℝ)
def own (i : S.σ) : ℝ := ∑ x ∈ P.s, P.g x i
def tilt (i : S.σ) : ℝ := ∑ x ∈ P.s, P.g x i * (β * (S.E i - P.t x))
def up (i : S.σ) : ℝ := ∑ x ∈ P.s, P.g x i * Real.exp (-β * P.t x)
def gap (i : S.σ) : ℝ := ∑ x ∈ P.s, P.g x i * Real.exp (-β * P.t x) * (β * (S.E i - P.t x))
lemma pb_own : S.PB P.own := PB.sum _ fun x _ => P.pb x
lemma pb_tilt : S.PB (P.tilt β) := PB.sum _ fun x _ => (P.pb x).mul ((PB.const _).mul (PB.E.sub (PB.const _)))
lemma pb_up : S.PB (P.up β) := PB.sum _ fun x _ => (P.pb x).mul (PB.const _)
lemma pb_gap : S.PB (P.gap β) :=
  PB.sum _ fun x _ => ((P.pb x).mul (PB.const _)).mul ((PB.const _).mul (PB.E.sub (PB.const _)))
end Probe

/-- The energy-entropy balance of Roepstorff, Araki and Sewell, in its tangent form
`exp(-βω) ((1 + βω) ⟨a* a⟩ - β ⟨a* [H, a]⟩) ≤ ⟨a a*⟩`, summed over the operators `a = f'(H) J± f(H)` of two probes. -/
theorem energy_entropy (hβ : 0 < β) (h : Adj m m' μ) (P Q : S.Probe) :
    S.av β (fun i => P.own i * S.across m m' (Q.up β) i -
      (P.own i * S.across m m' (Q.gap β) i - P.tilt β i * S.across m m' (Q.up β) i)) ≤
    S.av β fun j => Q.own j * S.across m' m (P.up β) j := by
  refine pair
    (fun i => (((across_spec h (Q.pb_up β)).1 i).mul_left _).sub ((((across_spec h (Q.pb_gap β)).1 i).mul_left _).sub
      (((across_spec h (Q.pb_up β)).1 i).mul_left _))) (fun j => ((across_spec h.symm (P.pb_up β)).1 j).mul_left _)
    ?_ (ker_tame hβ h.symm Q.pb_own (P.pb_up β)) fun i j => ?_
  --> ⊢ Summable fun x => Real.exp (-β * S.E x.1) * (P.own x.1 * (S.ker m m' x.1 x.2 * Q.up β x.2) - (P.own x.1 * (S.ker m m' x.1 x.2 * Q.gap β x.2) - P.tilt β x.1 * (S.ker m m' x.1 x.2 * Q.up β x.2)))
  · simpa only [mul_sub] using (ker_tame hβ h P.pb_own (Q.pb_up β)).sub
      ((ker_tame hβ h P.pb_own (Q.pb_gap β)).sub (ker_tame hβ h (P.pb_tilt β) (Q.pb_up β)))
  --> i j : S.σ
  --> ⊢ Real.exp (-β * S.E i) * (P.own i * (S.ker m m' i j * Q.up β j) - (P.own i * (S.ker m m' i j * Q.gap β j) - P.tilt β i * (S.ker m m' i j * Q.up β j))) ≤ Real.exp (-β * S.E j) * (Q.own j * (S.ker m' m j i * P.up β i))
  have key : Real.exp (-β * S.E i) * (P.own i * Q.up β j - (P.own i * Q.gap β j - P.tilt β i * Q.up β j)) ≤
      Real.exp (-β * S.E j) * (P.up β i * Q.own j) := by
    simp only [Probe.own, Probe.up, Probe.gap, Probe.tilt, sum_mul_sum, ← sum_sub_distrib]
    --> ⊢ Real.exp (-β * S.E i) * ∑ x ∈ P.s, ∑ x_1 ∈ Q.s, (P.g x i * (Q.g x_1 j * Real.exp (-β * Q.t x_1)) - (P.g x i * (Q.g x_1 j * Real.exp (-β * Q.t x_1) * (β * (S.E j - Q.t x_1))) - P.g x i * (β * (S.E i - P.t x)) * (Q.g x_1 j * Real.exp (-β * Q.t x_1)))) ≤ Real.exp (-β * S.E j) * ∑ i_1 ∈ P.s, ∑ j_1 ∈ Q.s, P.g i_1 i * Real.exp (-β * P.t i_1) * Q.g j_1 j
    simp only [mul_sum]
    --> ⊢ ∑ x ∈ P.s, ∑ i_1 ∈ Q.s, Real.exp (-β * S.E i) * (P.g x i * (Q.g i_1 j * Real.exp (-β * Q.t i_1)) - (P.g x i * (Q.g i_1 j * Real.exp (-β * Q.t i_1) * (β * (S.E j - Q.t i_1))) - P.g x i * (β * (S.E i - P.t x)) * (Q.g i_1 j * Real.exp (-β * Q.t i_1)))) ≤ ∑ x ∈ P.s, ∑ i_1 ∈ Q.s, Real.exp (-β * S.E j) * (P.g x i * Real.exp (-β * P.t x) * Q.g i_1 j)
    refine sum_le_sum fun x hx => sum_le_sum fun y hy => ?_
    --> x : ℝ;  hx : x ∈ P.s;  y : ℝ;  hy : y ∈ Q.s
    --> ⊢ Real.exp (-β * S.E i) * (P.g x i * (Q.g y j * Real.exp (-β * Q.t y)) - (P.g x i * (Q.g y j * Real.exp (-β * Q.t y) * (β * (S.E j - Q.t y))) - P.g x i * (β * (S.E i - P.t x)) * (Q.g y j * Real.exp (-β * Q.t y)))) ≤ Real.exp (-β * S.E j) * (P.g x i * Real.exp (-β * P.t x) * Q.g y j)
    have h1 := P.pos x hx i
    --> h1 : 0 ≤ P.g x i
    have h2 := Q.pos y hy j
    --> h2 : 0 ≤ Q.g y j
    have h3 := mul_le_mul_of_nonneg_left (Real.add_one_le_exp (β * (S.E i - P.t x) - β * (S.E j - Q.t y)))
      (by positivity : 0 ≤ P.g x i * Q.g y j * (Real.exp (-β * S.E i) * Real.exp (-β * Q.t y)))
    --> h3 : P.g x i * Q.g y j * (Real.exp (-β * S.E i) * Real.exp (-β * Q.t y)) * (β * (S.E i - P.t x) - β * (S.E j - Q.t y) + 1) ≤ P.g x i * Q.g y j * (Real.exp (-β * S.E i) * Real.exp (-β * Q.t y)) * Real.exp (β * (S.E i - P.t x) - β * (S.E j - Q.t y))
    have h4 : Real.exp (-β * S.E i) * Real.exp (-β * Q.t y) * Real.exp (β * (S.E i - P.t x) - β * (S.E j - Q.t y)) =
        Real.exp (-β * S.E j) * Real.exp (-β * P.t x) := by simp only [← Real.exp_add]; congr 1; /-> ⊢ -β * S.E i + -β * Q.t y + (β * (S.E i - P.t x) - β * (S.E j - Q.t y)) = -β * S.E j + -β * P.t x -/ ring
    rw [mul_assoc _ (Real.exp _ * Real.exp _) (Real.exp _), h4] at h3
    --> h3 : … ≤ P.g x i * Q.g y j * (Real.exp (-β * S.E j) * Real.exp (-β * P.t x))
    linarith
  rw [S.ker_symm m' m]
  --> ⊢ … ≤ Real.exp (-β * S.E j) * (Q.own j * (S.ker m m' i j * P.up β i))
  linarith [mul_le_mul_of_nonneg_left key (S.ker_pos m m' i j)]

lemma omega_le (i j) : |S.E j - S.E i| ≤ S.X i * S.X j := by
  have h1 := S.one_le i; have h2 := S.one_le j
  --> h1 : 1 ≤ S.X i;  h2 : 1 ≤ S.X j
  rw [show S.E j - S.E i = S.X j - S.X i by unfold X; ring, abs_le]; /-> ⊢ -(S.X i * S.X j) ≤ S.X j - S.X i ∧ S.X j - S.X i ≤ S.X i * S.X j -/ constructor <;> nlinarith

/-- Passivity, for the operators J±. -/
lemma passive (hβ : 0 < β) : 0 ≤ S.av β fun i => mult (S.sec i) * (F * S.ζ i) := by
  have h1 : ∀ i, HasSum (fun j => S.R i j) (Vp F (S.sec i) (S.E i) (S.ζ i) 1 +
      (mult (S.sec i) - 1) * Vp F (-S.sec i) (S.E i) (S.ζ i) 1) := fun i => by
    --> i : S.σ
    --> ⊢ HasSum (fun j => S.R i j) (Vp F (↑(S.sec i)) (S.E i) (S.ζ i) 1 + (mult (S.sec i) - 1) * Vp F (-↑(S.sec i)) (S.E i) (S.ζ i) 1)
    refine (HasSum.add ?_ ?_).congr_fun (S.R_near i)
    --> ⊢ HasSum (fun x => if S.sec x = S.sec i + 1 then S.R i x else 0) (Vp F (↑(S.sec i)) (S.E i) (S.ζ i) 1)
    · simpa [Lp] using S.rule i _ _ (.inl ⟨rfl, rfl⟩) 0
    --> ⊢ HasSum (fun x => if S.sec i = S.sec x + 1 then S.R i x else 0) ((mult (S.sec i) - 1) * …)
    · rcases h : S.sec i with _ | m
      --> h : S.sec i = 0
      --> ⊢ HasSum (fun x => if 0 = S.sec x + 1 then S.R i x else 0) ((mult 0 - 1) * Vp F (-↑0) (S.E i) (S.ζ i) 1)
      · simp [mult]
      --> m : ℕ;  h : S.sec i = m + 1
      --> ⊢ HasSum (fun x => if m + 1 = S.sec x + 1 then S.R i x else 0) ((mult (m + 1) - 1) * Vp F (-↑(m + 1)) (S.E i) (S.ζ i) 1)
      · have := S.rule i _ _ (.inr ⟨h, rfl⟩) 0
        --> this : HasSum (fun j => (if S.sec j = m then S.R i j else 0) * Lp F (-↑(S.sec i) + 1) (S.E j) 0) (Vp F (-↑(S.sec i)) (S.E i) (S.ζ i) (0 + 1) / (↑0 + 1))
        simpa [Lp, h, mult, eq_comm (a := m), show (2 : ℝ) - 1 = 1 by norm_num] using this
  have hs : S.PB fun i => S.sec i := PB.X.of_le fun i => by rw [Nat.abs_cast]; /-> i : S.σ  ⊢ ↑(S.sec i) ≤ S.X i -/ linarith [S.sec_le i]
  have hV : ∀ s : S.σ → ℝ, S.PB s → S.PB fun i => Vp F (s i) (S.E i) (S.ζ i) 1 := fun s hs => by
    --> s : S.σ → ℝ;  hs : S.PB s  ⊢ S.PB fun i => Vp F (s i) (S.E i) (S.ζ i) 1
    simpa [Vp, Lp, lam] using (PB.E.sub (hs.mul (hs.add (PB.const 1)))).add ((PB.const F).mul PB.ζ)
  have hm : S.PB fun i => mult (S.sec i) * (F * S.ζ i) := PB.mult.mul ((PB.const F).mul PB.ζ)
  have h2 := tame hβ (a := fun i j => S.E j - S.E i) (k := 1) S.R_pos
    ((((hV _ hs).add ((PB.mult.sub (PB.const 1)).mul (hV (fun i => -S.sec i) (by simpa using (PB.const 0).sub hs)))).mul PB.X).add hm)
    (fun i => (((h1 i).mul_right (S.X i)).add (S.R_mean i)).congr_fun fun j => by unfold X; ring) PB.X
    (by simpa using omega_le)
  --> h2 : Summable fun x => Real.exp (-β * S.E x.1) * (S.R x.1 x.2 * (S.E x.2 - S.E x.1))
  have h4 := pair (fun i => (S.R_mean i).neg) S.R_mean (by simpa only [mul_neg] using h2.neg) h2 (fun i j => by
      --> i j : S.σ
      --> ⊢ Real.exp (-β * S.E i) * -(S.R i j * (S.E j - S.E i)) ≤ Real.exp (-β * S.E j) * (S.R j i * (S.E i - S.E j))
      have : 0 ≤ (Real.exp (-β * S.E i) - Real.exp (-β * S.E j)) * (S.E j - S.E i) := by
        rcases le_total (S.E i) (S.E j) with h | h
        --> h : S.E i ≤ S.E j
        · exact mul_nonneg (sub_nonneg.2 (Real.exp_le_exp.2 (by nlinarith))) (sub_nonneg.2 h)
        --> h : S.E j ≤ S.E i
        · exact mul_nonneg_of_nonpos_of_nonpos (sub_nonpos.2 (Real.exp_le_exp.2 (by nlinarith))) (sub_nonpos.2 h)
      rw [S.R_symm j i]; /-> ⊢ Real.exp (-β * S.E i) * -(S.R i j * (S.E j - S.E i)) ≤ Real.exp (-β * S.E j) * (S.R i j * (S.E i - S.E j)) -/ linarith [mul_nonneg (S.R_pos i j) this])
  --> h4 : (S.av β fun i => -(mult (S.sec i) * (F * S.ζ i))) ≤ S.av β fun i => mult (S.sec i) * (F * S.ζ i)
  simp only [av, mul_neg, tsum_neg] at h4 ⊢
  --> h4 : -∑' (b : S.σ), Real.exp (-β * S.E b) * (mult (S.sec b) * (F * S.ζ b)) ≤ ∑' (i : S.σ), Real.exp (-β * S.E i) * (mult (S.sec i) * (F * S.ζ i))
  --> ⊢ 0 ≤ ∑' (i : S.σ), Real.exp (-β * S.E i) * (mult (S.sec i) * (F * S.ζ i))
  linarith

/-- The cubic correlation inequality, for the components of n. It bounds the mean energy. -/
lemma mean_energy (hβ : 0 < β) (hβ' : β ≤ 1 / 2) :
    S.av β (fun i => mult (S.sec i) * S.E i) ≤ S.av β (fun i => mult (S.sec i)) / (β * (1 - 4 / 3 * β)) := by
  have ht : ∀ b c d : ℝ, Summable fun x : S.σ × S.σ => Real.exp (-β * S.E x.1) * (S.K x.1 x.2 *
      (0 + b * (S.E x.2 - S.E x.1) + c * (S.E x.2 - S.E x.1) ^ 2 + d * (S.E x.2 - S.E x.1) ^ 3)) := fun b c d => by
    --> b c d : ℝ
    --> ⊢ Summable fun x => Real.exp (-β * S.E x.1) * (S.K x.1 x.2 * (0 + b * (S.E x.2 - S.E x.1) + c * (S.E x.2 - S.E x.1) ^ 2 + d * (S.E x.2 - S.E x.1) ^ 3))
    have pb : S.PB fun i => mult (S.sec i) * (S.X i ^ 3 + 2 * (3 * S.X i ^ 2) + 4 * (S.E i + F * S.ζ i + 1) * (3 * S.X i)
        + (16 * S.E i + 20 * F * S.ζ i + 8) * 1) :=
      PB.mult.mul ((((PB.X.pow 3).add ((PB.const 2).mul ((PB.const 3).mul (PB.X.pow 2)))).add
        (((PB.const 4).mul ((PB.E.add ((PB.const F).mul PB.ζ)).add (PB.const 1))).mul ((PB.const 3).mul PB.X))).add
        (((((PB.const 16).mul PB.E).add ((PB.const (20 * F)).mul PB.ζ)).add (PB.const 8)).mul (PB.const 1)))
    have h := fun (k : ℕ) (hk : k ≤ 3) => tame hβ (a := fun i j => (S.E j - S.E i) ^ k) (k := 3) S.K_pos pb
      (fun i => (S.K_mean i (S.X i ^ 3) (3 * S.X i ^ 2) (3 * S.X i) 1).congr_fun fun j => by unfold X; ring) (PB.X.pow 3)
      (fun i j => by
        --> k : ℕ;  hk : k ≤ 3;  i j : S.σ  ⊢ |(S.E j - S.E i) ^ k| ≤ S.X i ^ 3 * S.X j ^ 3
        rw [abs_pow, ← mul_pow]
        --> ⊢ |S.E j - S.E i| ^ k ≤ (S.X i * S.X j) ^ 3
        exact (pow_le_pow_left₀ (abs_nonneg _) (omega_le i j) k).trans
          (pow_le_pow_right₀ (one_le_mul_of_one_le_of_one_le (S.one_le i) (S.one_le j)) hk))
    --> h : ∀ k ≤ 3, Summable fun x => Real.exp (-β * S.E x.1) * (S.K x.1 x.2 * (S.E x.2 - S.E x.1) ^ k)
    have h' := (((h 1 (by norm_num)).mul_left b).add ((h 2 (by norm_num)).mul_left c)).add ((h 3 le_rfl).mul_left d)
    --> h' : Summable fun b_1 => b * (Real.exp (-β * S.E b_1.1) * (S.K b_1.1 b_1.2 * (S.E b_1.2 - S.E b_1.1) ^ 1)) + c * (Real.exp (-β * S.E b_1.1) * (S.K b_1.1 b_1.2 * (S.E b_1.2 - S.E b_1.1) ^ 2)) + d * (Real.exp (-β * S.E b_1.1) * (S.K b_1.1 b_1.2 * (S.E b_1.2 - S.E b_1.1) ^ 3))
    refine h'.congr fun x => ?_
    --> x : S.σ × S.σ
    --> ⊢ b * (Real.exp (-β * S.E x.1) * (S.K x.1 x.2 * (S.E x.2 - S.E x.1) ^ 1)) + c * (Real.exp (-β * S.E x.1) * (S.K x.1 x.2 * (S.E x.2 - S.E x.1) ^ 2)) + d * (Real.exp (-β * S.E x.1) * (S.K x.1 x.2 * (S.E x.2 - S.E x.1) ^ 3)) = …
    ring
  have h1 := pair (β := β) (fun i => S.K_mean i 0 (-β) (β ^ 2 / 2) (-β ^ 3 / 6)) (fun i => S.K_mean i 0 β (-β ^ 2 / 2) (β ^ 3 / 6))
    (by exact ht (-β) (β ^ 2 / 2) (-β ^ 3 / 6)) (by exact ht β (-β ^ 2 / 2) (β ^ 3 / 6)) (fun i j => by
      --> i j : S.σ
      --> ⊢ Real.exp (-β * S.E i) * (S.K i j * (0 + -β * (S.E j - S.E i) + β ^ 2 / 2 * (S.E j - S.E i) ^ 2 + -β ^ 3 / 6 * (S.E j - S.E i) ^ 3)) ≤ Real.exp (-β * S.E j) * (S.K j i * (0 + β * (S.E i - S.E j) + -β ^ 2 / 2 * (S.E i - S.E j) ^ 2 + β ^ 3 / 6 * (S.E i - S.E j) ^ 3))
      have cubic : ∀ x : ℝ, 1 + x + x ^ 2 / 2 + x ^ 3 / 6 ≤ Real.exp x := fun x => by
        --> x : ℝ  ⊢ 1 + x + x ^ 2 / 2 + x ^ 3 / 6 ≤ Real.exp x
        have hd : ∀ t : ℝ, HasDerivAt (fun t => (1 + t + t ^ 2 / 2 + t ^ 3 / 6) * Real.exp (-t)) (-(t ^ 3 / 6 * Real.exp (-t))) t :=
          fun t => (((((hasDerivAt_id t).const_add 1).add ((hasDerivAt_pow 2 t).div_const 2)).add
            ((hasDerivAt_pow 3 t).div_const 6)).mul (hasDerivAt_neg t).exp).congr_deriv (by simp; /-> t : ℝ  ⊢ (1 + t + 3 * t ^ 2 / 6) * Real.exp (-t) + -((1 + t + t ^ 2 / 2 + t ^ 3 / 6) * Real.exp (-t)) = -(t ^ 3 / 6 * Real.exp (-t)) -/ ring)
        have hd' := fun t : ℝ => (hd (t * x)).comp t (hasDerivAt_mul_const x)
        --> hd' : ∀ (t : ℝ), HasDerivAt ((fun t => (1 + t + t ^ 2 / 2 + t ^ 3 / 6) * Real.exp (-t)) ∘ fun x_1 => x_1 * x) (-((t * x) ^ 3 / 6 * Real.exp (-(t * x))) * x) t
        obtain ⟨t, ht, h⟩ := exists_hasDerivAt_eq_slope _ _ one_pos (HasDerivAt.continuousOn fun t _ => hd' t) fun t _ => hd' t
        --> t : ℝ;  ht : t ∈ Set.Ioo 0 1
        --> h : -((t * x) ^ 3 / 6 * Real.exp (-(t * x))) * x = (((fun t => (1 + t + t ^ 2 / 2 + t ^ 3 / 6) * Real.exp (-t)) ∘ fun x_1 => x_1 * x) 1 - ((fun t => (1 + t + t ^ 2 / 2 + t ^ 3 / 6) * Real.exp (-t)) ∘ fun x_1 => x_1 * x) 0) / (1 - 0)
        have h2 : 0 ≤ t ^ 3 * x ^ 4 * Real.exp (-(t * x)) := by have := ht.1; /-> this : 0 < t -/ positivity
        simp at h
        --> h : -((t * x) ^ 3 / 6 * Real.exp (-(t * x)) * x) = (1 + x + x ^ 2 / 2 + x ^ 3 / 6) * Real.exp (-x) - 1
        rw [← div_le_one (Real.exp_pos x), div_eq_mul_inv, ← Real.exp_neg]; /-> ⊢ (1 + x + x ^ 2 / 2 + x ^ 3 / 6) * Real.exp (-x) ≤ 1 -/ linarith
      have step : ∀ a b : ℝ, Real.exp (-β * a) * (1 + -β * (b - a) + (-β * (b - a)) ^ 2 / 2 + (-β * (b - a)) ^ 3 / 6) ≤
          Real.exp (-β * b) := fun a b =>
        (mul_le_mul_of_nonneg_left (cubic _) (Real.exp_pos _).le).trans (le_of_eq (by rw [← Real.exp_add]; congr 1; /-> a b : ℝ  ⊢ -β * a + -β * (b - a) = -β * b -/ ring))
      rw [S.K_symm j i]
      --> ⊢ … ≤ Real.exp (-β * S.E j) * (S.K i j * …)
      linarith [mul_le_mul_of_nonneg_left (add_le_add (step (S.E i) (S.E j)) (step (S.E j) (S.E i))) (S.K_pos i j)])
  --> h1 : (S.av β fun i => mult (S.sec i) * (0 + 2 * -β + 4 * (S.E i + F * S.ζ i + 1) * (β ^ 2 / 2) + (16 * S.E i + 20 * F * S.ζ i + 8) * (-β ^ 3 / 6))) ≤ S.av β fun i => mult (S.sec i) * (0 + 2 * β + 4 * (S.E i + F * S.ζ i + 1) * (-β ^ 2 / 2) + (16 * S.E i + 20 * F * S.ζ i + 8) * (β ^ 3 / 6))
  have h2 : ∀ b c d : ℝ, S.av β (fun i => mult (S.sec i) *
      (0 + 2 * b + 4 * (S.E i + F * S.ζ i + 1) * c + (16 * S.E i + 20 * F * S.ζ i + 8) * d)) =
      (2 * b + 4 * c + 8 * d) * S.av β (fun i => mult (S.sec i)) + (4 * c + 16 * d) * S.av β (fun i => mult (S.sec i) * S.E i)
        + (4 * c + 20 * d) * S.av β fun i => mult (S.sec i) * (F * S.ζ i) := fun b c d =>
    (((((PB.mult.hasSum hβ).mul_left _).add (((PB.mult.mul PB.E).hasSum hβ).mul_left _)).add
      (((PB.mult.mul ((PB.const F).mul PB.ζ)).hasSum hβ).mul_left _)).congr_fun fun i => by ring).tsum_eq
  rw [h2, h2] at h1
  have h3 := mul_nonneg (mul_nonneg (sq_nonneg β) (by linarith : 0 ≤ 2 - 10 / 3 * β)) (passive (S := S) hβ)
  --> h3 : 0 ≤ β ^ 2 * (2 - 10 / 3 * β) * S.av β fun i => mult (S.sec i) * (F * S.ζ i)
  have h4 : 0 ≤ S.av β fun i => mult (S.sec i) :=
    tsum_nonneg fun i => mul_nonneg (Real.exp_pos _).le (zero_le_one.trans (one_le_mult _))
  have h5 := mul_nonneg (mul_nonneg (sq_nonneg β) (by linarith : 0 ≤ 2 - 4 / 3 * β)) h4
  --> h5 : 0 ≤ β ^ 2 * (2 - 4 / 3 * β) * S.av β fun i => mult (S.sec i)
  rw [le_div_iff₀ (mul_pos hβ (by linarith))]
  --> ⊢ (S.av β fun i => mult (S.sec i) * S.E i) * (β * (1 - 4 / 3 * β)) ≤ S.av β fun i => mult (S.sec i)
  exact le_of_mul_le_mul_left (by linarith) hβ

/-- An a priori bound on the generating function of the moments of H. -/
lemma growth {θ : ℝ} (hθ : 0 < θ) (hθ' : θ ≤ 1 / 2) (hγ : 0 < β - θ) :
    ∑' i, Real.exp (-θ * S.E i) ≤ Real.exp ((β - θ) / (θ * (1 - 4 / 3 * θ))) * S.av β fun i => mult (S.sec i) := by
  have h1 := mul_le_mul_of_nonneg_left (mean_energy (S := S) hθ hθ') hγ.le
  --> h1 : ((β - θ) * S.av θ fun i => mult (S.sec i) * S.E i) ≤ (β - θ) * ((S.av θ fun i => mult (S.sec i)) / (θ * (1 - 4 / 3 * θ)))
  rw [mul_div_left_comm] at h1
  --> h1 : … ≤ (S.av θ fun i => mult (S.sec i)) * ((β - θ) / (θ * (1 - 4 / 3 * θ)))
  generalize (β - θ) / (θ * (1 - 4 / 3 * θ)) = x at h1 ⊢
  --> x : ℝ;  h1 : ((β - θ) * S.av θ fun i => mult (S.sec i) * S.E i) ≤ (S.av θ fun i => mult (S.sec i)) * x
  --> ⊢ ∑' (i : S.σ), Real.exp (-θ * S.E i) ≤ Real.exp x * S.av β fun i => mult (S.sec i)
  have h2 := hasSum_le (fun i => le_mul_of_one_le_right (Real.exp_pos _).le (one_le_mult _)) (S.summable θ hθ).hasSum
    ((PB.mult (S := S)).hasSum hθ)
  --> h2 : ∑' (b : S.σ), Real.exp (-θ * S.E b) ≤ S.av θ fun i => mult (S.sec i)
  have h3 := hasSum_le (fun i => by
    --> i : S.σ
    --> ⊢ (1 + x) * (Real.exp (-θ * S.E i) * mult (S.sec i)) - (β - θ) * (Real.exp (-θ * S.E i) * (mult (S.sec i) * S.E i)) ≤ Real.exp x * (Real.exp (-β * S.E i) * mult (S.sec i))
    have h4 := mul_le_mul_of_nonneg_left (Real.add_one_le_exp (x - (β - θ) * S.E i)) (Real.exp_pos (-θ * S.E i)).le
    --> h4 : Real.exp (-θ * S.E i) * (x - (β - θ) * S.E i + 1) ≤ Real.exp (-θ * S.E i) * Real.exp (x - (β - θ) * S.E i)
    rw [← Real.exp_add, show -θ * S.E i + (x - (β - θ) * S.E i) = x + -β * S.E i by ring, Real.exp_add] at h4
    --> h4 : Real.exp (-θ * S.E i) * (x - (β - θ) * S.E i + 1) ≤ Real.exp x * Real.exp (-β * S.E i)
    linarith [mul_le_mul_of_nonneg_left h4 (zero_le_one.trans (one_le_mult (S.sec i)))])
    ((((PB.mult (S := S)).hasSum hθ).mul_left (1 + x)).sub (((PB.mult.mul PB.E).hasSum hθ).mul_left (β - θ)))
    (((PB.mult (S := S)).hasSum (by linarith : 0 < β)).mul_left (Real.exp x))
  --> h3 : (((1 + x) * S.av θ fun i => mult (S.sec i)) - (β - θ) * S.av θ fun i => mult (S.sec i) * S.E i) ≤ Real.exp x * S.av β fun i => mult (S.sec i)
  linarith

/-- Weak duality: if the inequalities add up to cos θ - c but for a small rest, the mean of cos θ is close to c. -/
theorem duality {θ : ℝ} (hθ : 0 < θ) (hθ' : θ ≤ 1 / 2) (hγ : 0 < β - θ) (Q : ℕ) (flow slack : ℕ → S.σ → ℝ)
    (orient cost : ℕ → ℝ) (b c : ℝ) (hpb : ∀ p < 2 * Q, S.PB (flow p) ∧ S.PB (slack p))
    (hineq : ∀ p < 2 * Q, S.av β (fun i => flow p i - slack p i) ≤ S.av β (flow (p + 1 - 2 * (p % 2))))
    (ho : ∀ q, orient (2 * q) = 1 ∧ orient (2 * q + 1) = -1 ∨ orient (2 * q) = -1 ∧ orient (2 * q + 1) = 1)
    (hres : ∀ i, |mult (S.sec i) * (S.ζ i - c) + ∑ p ∈ range (2 * Q), orient p * flow p i| ≤ b * Real.exp ((β - θ) * S.E i))
    (hsl : ∀ p < 2 * Q, ∀ i, |slack p i| ≤ cost p * Real.exp ((β - θ) * S.E i)) :
    |S.mean β - c| ≤ (b + ∑ p ∈ range (2 * Q), cost p) * Real.exp ((β - θ) / (θ * (1 - 4 / 3 * θ))) := by
  have hβ : 0 < β := by linarith
  obtain ⟨i0⟩ := S.nonempty
  --> i0 : S.σ
  have hg := growth (S := S) hθ hθ' hγ
  --> hg : ∑' (i : S.σ), Real.exp (-θ * S.E i) ≤ Real.exp ((β - θ) / (θ * (1 - 4 / 3 * θ))) * S.av β fun i => mult (S.sec i)
  set G := ∑' i, Real.exp (-θ * S.E i)
  have small : ∀ (u : S.σ → ℝ) (b : ℝ), (∀ i, |u i| ≤ b * Real.exp ((β - θ) * S.E i)) → 0 ≤ b ∧ |S.av β u| ≤ b * G := fun u b h => by
    --> hres : ∀ (i : S.σ), … ≤ b✝ * Real.exp ((β - θ) * S.E i);  u : S.σ → ℝ
    --> h : ∀ (i : S.σ), |u i| ≤ b * Real.exp ((β - θ) * S.E i)  ⊢ 0 ≤ b ∧ |S.av β u| ≤ b * G
    refine ⟨nonneg_of_mul_nonneg_left ((abs_nonneg _).trans (h i0)) (Real.exp_pos _), ?_⟩
    --> ⊢ |S.av β u| ≤ b * G
    refine tsum_of_norm_bounded (f := fun i => Real.exp (-β * S.E i) * u i) ((S.summable θ hθ).hasSum.mul_left b) fun i => ?_
    --> i : S.σ  ⊢ ‖Real.exp (-β * S.E i) * u i‖ ≤ b * Real.exp (-θ * S.E i)
    rw [norm_mul, Real.norm_of_nonneg (Real.exp_pos _).le]
    --> ⊢ Real.exp (-β * S.E i) * ‖u i‖ ≤ b * Real.exp (-θ * S.E i)
    refine (mul_le_mul_of_nonneg_left (h i) (Real.exp_pos _).le).trans (le_of_eq ?_)
    --> ⊢ Real.exp (-β * S.E i) * (b * Real.exp ((β - θ) * S.E i)) = b * Real.exp (-θ * S.E i)
    rw [mul_left_comm, ← Real.exp_add]; congr 2; /-> ⊢ -β * S.E i + (β - θ) * S.E i = -θ * S.E i -/ ring
  have h1 : ∀ p < 2 * Q, 0 ≤ cost p * G ∧ S.av β (flow p) ≤ S.av β (flow (p + 1 - 2 * (p % 2))) + cost p * G := fun p hp => by
    --> p : ℕ;  hp : p < 2 * Q
    --> ⊢ 0 ≤ cost p * G ∧ S.av β (flow p) ≤ S.av β (flow (p + 1 - 2 * (p % 2))) + cost p * G
    have h2 := (small _ _ (hsl p hp)).2
    --> h2 : |S.av β (slack p)| ≤ cost p * G
    have h3 : S.av β (fun i => flow p i - slack p i) = _ :=
      ((((hpb p hp).1.hasSum hβ).sub ((hpb p hp).2.hasSum hβ)).congr_fun fun i => mul_sub _ _ _).tsum_eq
    --> h3 : (S.av β fun i => flow p i - slack p i) = S.av β (flow p) - S.av β (slack p)
    exact ⟨(abs_nonneg _).trans h2, by linarith [hineq p hp, (abs_le.1 h2).2]⟩
  have h2 : ∀ q ≤ Q, |∑ p ∈ range (2 * q), orient p * S.av β (flow p)| ≤ (∑ p ∈ range (2 * q), cost p) * G := fun q hq => by
    --> q : ℕ;  hq : q ≤ Q
    --> ⊢ |∑ p ∈ range (2 * q), orient p * S.av β (flow p)| ≤ (∑ p ∈ range (2 * q), cost p) * G
    induction q with
    --> hq : 0 ≤ Q  ⊢ |∑ p ∈ range (2 * 0), orient p * S.av β (flow p)| ≤ (∑ p ∈ range (2 * 0), cost p) * G
    | zero => simp
    | succ q ih =>
      --> ih : q ≤ Q → |∑ p ∈ range (2 * q), orient p * S.av β (flow p)| ≤ (∑ p ∈ range (2 * q), cost p) * G
      --> hq : q + 1 ≤ Q
      --> ⊢ |∑ p ∈ range (2 * (q + 1)), orient p * S.av β (flow p)| ≤ (∑ p ∈ range (2 * (q + 1)), cost p) * G
      have a := h1 (2 * q) (by omega)
      --> a : 0 ≤ cost (2 * q) * G ∧ S.av β (flow (2 * q)) ≤ S.av β (flow (2 * q + 1 - 2 * (2 * q % 2))) + cost (2 * q) * G
      have a' := h1 (2 * q + 1) (by omega)
      --> a' : 0 ≤ cost (2 * q + 1) * G ∧ S.av β (flow (2 * q + 1)) ≤ S.av β (flow (2 * q + 1 + 1 - 2 * ((2 * q + 1) % 2))) + cost (2 * q + 1) * G
      rw [show 2 * q + 1 - 2 * (2 * q % 2) = 2 * q + 1 by omega] at a
      --> a : 0 ≤ cost (2 * q) * G ∧ S.av β (flow (2 * q)) ≤ S.av β (flow (2 * q + 1)) + cost (2 * q) * G
      rw [show 2 * q + 1 + 1 - 2 * ((2 * q + 1) % 2) = 2 * q by omega] at a'
      --> a' : 0 ≤ cost (2 * q + 1) * G ∧ S.av β (flow (2 * q + 1)) ≤ S.av β (flow (2 * q)) + cost (2 * q + 1) * G
      have := abs_le.1 (ih (by omega))
      --> this : -((∑ p ∈ range (2 * q), cost p) * G) ≤ ∑ p ∈ range (2 * q), orient p * S.av β (flow p) ∧ ∑ p ∈ range (2 * q), orient p * S.av β (flow p) ≤ (∑ p ∈ range (2 * q), cost p) * G
      rw [show 2 * (q + 1) = 2 * q + 1 + 1 by ring]
      --> ⊢ |∑ p ∈ range (2 * q + 1 + 1), orient p * S.av β (flow p)| ≤ (∑ p ∈ range (2 * q + 1 + 1), cost p) * G
      simp only [sum_range_succ, abs_le]
      --> ⊢ -((∑ p ∈ range (2 * q), cost p + cost (2 * q) + cost (2 * q + 1)) * G) ≤ ∑ p ∈ range (2 * q), orient p * S.av β (flow p) + orient (2 * q) * S.av β (flow (2 * q)) + orient (2 * q + 1) * S.av β (flow (2 * q + 1)) ∧ ∑ p ∈ range (2 * q), orient p * S.av β (flow p) + orient (2 * q) * S.av β (flow (2 * q)) + orient (2 * q + 1) * S.av β (flow (2 * q + 1)) ≤ (∑ p ∈ range (2 * q), cost p + cost (2 * q) + cost (2 * q + 1)) * G
      rcases ho q with h | h <;> rw [h.1, h.2] <;> constructor <;> linarith [a.1, a.2, a'.1, a'.2, this.1, this.2]
  obtain ⟨hb, h3⟩ := small _ _ hres
  --> hb : 0 ≤ b
  --> h3 : |S.av β fun i => mult (S.sec i) * (S.ζ i - c) + ∑ p ∈ range (2 * Q), orient p * flow p i| ≤ b * G
  have h4 : S.av β (fun i => mult (S.sec i) * (S.ζ i - c) + ∑ p ∈ range (2 * Q), orient p * flow p i) = _ :=
    (((((PB.mult.mul (PB.ζ (S := S))).hasSum hβ).sub ((PB.mult.hasSum hβ).mul_right c)).add
      (hasSum_sum (s := range (2 * Q)) fun p hp => ((hpb p (mem_range.1 hp)).1.hasSum hβ).mul_left (orient p))).congr_fun
      fun i => by simp only [mul_add, mul_sum, mul_left_comm (orient _)]; ring).tsum_eq
  --> h4 : (S.av β fun i => mult (S.sec i) * (S.ζ i - c) + ∑ p ∈ range (2 * Q), orient p * flow p i) = (S.av β fun i => mult (S.sec i) * S.ζ i) - (S.av β fun i => mult (S.sec i)) * c + ∑ i ∈ range (2 * Q), orient i * S.av β (flow i)
  have hZ : 0 < S.av β fun i => mult (S.sec i) := (PB.mult.summable hβ).tsum_pos
    (fun i => (mul_pos (Real.exp_pos _) (one_pos.trans_le (one_le_mult _))).le) i0
    (mul_pos (Real.exp_pos _) (one_pos.trans_le (one_le_mult _)))
  have h5 := mul_le_mul_of_nonneg_left hg
    (add_nonneg hb (sum_nonneg (s := range (2 * Q)) fun p hp => (small _ _ (hsl p (mem_range.1 hp))).1))
  --> h5 : (b + ∑ i ∈ range (2 * Q), cost i) * G ≤ (b + ∑ i ∈ range (2 * Q), cost i) * (Real.exp ((β - θ) / (θ * (1 - 4 / 3 * θ))) * S.av β fun i => mult (S.sec i))
  rw [h4, abs_le] at h3
  --> h3 : -(b * G) ≤ (S.av β fun i => mult (S.sec i) * S.ζ i) - (S.av β fun i => mult (S.sec i)) * c + ∑ i ∈ range (2 * Q), orient i * S.av β (flow i) ∧ (S.av β fun i => mult (S.sec i) * S.ζ i) - (S.av β fun i => mult (S.sec i)) * c + ∑ i ∈ range (2 * Q), orient i * S.av β (flow i) ≤ b * G
  have h6 := abs_le.1 (h2 Q le_rfl)
  --> h6 : -((∑ p ∈ range (2 * Q), cost p) * G) ≤ ∑ p ∈ range (2 * Q), orient p * S.av β (flow p) ∧ ∑ p ∈ range (2 * Q), orient p * S.av β (flow p) ≤ (∑ p ∈ range (2 * Q), cost p) * G
  rw [mean, div_sub' hZ.ne', abs_div, abs_of_pos hZ, div_le_iff₀ hZ, abs_le]
  --> ⊢ -(… * S.av β fun i => mult (S.sec i)) ≤ (S.av β fun i => mult (S.sec i) * S.ζ i) - (S.av β fun i => mult (S.sec i)) * c ∧ (S.av β fun i => mult (S.sec i) * S.ζ i) - (S.av β fun i => mult (S.sec i)) * c ≤ (b + ∑ p ∈ range (2 * Q), cost p) * Real.exp ((β - θ) / (θ * (1 - 4 / 3 * θ))) * S.av β fun i => mult (S.sec i)
  constructor <;> linarith [h3.1, h3.2, h6.1, h6.2]

end Moments
end Rotor
end

/-! ## Polynomials as lists of coefficients -/
noncomputable section
namespace Rotor
open Finset

def ev (a : ℕ → ℝ) (n : ℕ) (y : ℝ) : ℝ := ∑ i ∈ range n, a i * y ^ i
def nrm (a : ℕ → ℝ) (n : ℕ) : ℝ := ∑ i ∈ range n, |a i|
def conv (a : ℕ → ℝ) (la : ℕ) (b : ℕ → ℝ) (lb k : ℕ) : ℝ :=
  ∑ i ∈ range (min la (k + 1) - (k + 1 - lb)), a (i + (k + 1 - lb)) * b (k - (i + (k + 1 - lb)))
def der (a : ℕ → ℝ) (k : ℕ) : ℝ := (k + 1) * a (k + 1)

variable {a b χ h : ℕ → ℝ} {n la lb : ℕ} {y : ℝ}

lemma nrm_nonneg (a n) : 0 ≤ nrm a n := sum_nonneg fun _ _ => abs_nonneg _
lemma ev_add : ev (fun k => a k + b k) n y = ev a n y + ev b n y := by simp [ev, add_mul, sum_add_distrib]
lemma ev_sub : ev (fun k => a k - b k) n y = ev a n y - ev b n y := by simp [ev, sub_mul]
lemma ev_smul (c : ℝ) : ev (fun k => c * a k) n y = c * ev a n y := by simp [ev, mul_sum, mul_assoc]
lemma ev_one (hn : 0 < n) : ev (fun k => if k = 0 then 1 else 0) n y = 1 := by simp [ev, hn]

lemma abs_mul_le {x y a b : ℝ} (h : |x| ≤ a) (h' : |y| ≤ b) : |x * y| ≤ a * b := by
  rw [abs_mul]; exact mul_le_mul h h' (abs_nonneg _) ((abs_nonneg _).trans h)
lemma abs_add_le' {x y a b : ℝ} (h : |x| ≤ a) (h' : |y| ≤ b) : |x + y| ≤ a + b := (abs_add_le _ _).trans (add_le_add h h')
lemma abs_le_of {x y a b : ℝ} (h : |x| ≤ a) (e : y = x) (e' : a = b) : |y| ≤ b := e ▸ e' ▸ h

lemma ev_far (a) (n : ℕ) {Y : ℝ} (h1 : 1 ≤ Y) (hy : |y| ≤ Y) : |ev a n y| ≤ nrm a n * Y ^ n := by
  rw [nrm, sum_mul]
  --> ⊢ |ev a n y| ≤ ∑ i ∈ range n, |a i| * Y ^ n
  refine (abs_sum_le_sum_abs _ _).trans (sum_le_sum fun i hi => abs_mul_le le_rfl ?_)
  --> i : ℕ;  hi : i ∈ range n  ⊢ |y ^ i| ≤ Y ^ n
  rw [abs_pow]
  --> ⊢ |y| ^ i ≤ Y ^ n
  exact (pow_le_pow_left₀ (abs_nonneg _) hy i).trans (pow_le_pow_right₀ h1 (mem_range.1 hi).le)

lemma ev_le (a n) (hy : |y| ≤ 1) : |ev a n y| ≤ nrm a n := by simpa using ev_far a n le_rfl hy

lemma ev_conv (a la b lb) (h : la + lb ≤ n + 1) (y) : ev (conv a la b lb) n y = ev a la y * ev b lb y := by
  rw [ev, ev, ev, sum_mul_sum]
  --> ⊢ ∑ i ∈ range n, conv a la b lb i * y ^ i = ∑ i ∈ range la, ∑ j ∈ range lb, a i * y ^ i * (b j * y ^ j)
  simp only [conv, sum_mul]
  --> ⊢ ∑ i ∈ range n, ∑ i_1 ∈ range (min la (i + 1) - (i + 1 - lb)), a (i_1 + (i + 1 - lb)) * b (i - (i_1 + (i + 1 - lb))) * y ^ i = …
  rw [sum_sigma', sum_sigma']
  --> ⊢ ∑ x ∈ (range n).sigma fun i => …, a (x.snd + (x.fst + 1 - lb)) * b (x.fst - (x.snd + (x.fst + 1 - lb))) * y ^ x.fst = ∑ x ∈ (range la).sigma fun i => range lb, a x.fst * y ^ x.fst * (b x.snd * y ^ x.snd)
  refine sum_nbij' (fun x => ⟨x.2 + (x.1 + 1 - lb), x.1 - (x.2 + (x.1 + 1 - lb))⟩)
    (fun x => ⟨x.1 + x.2, x.1 - (x.1 + x.2 + 1 - lb)⟩) ?_ ?_ ?_ ?_ ?_
  --> ⊢ ∀ a ∈ …, ⟨a.snd + (a.fst + 1 - lb), a.fst - (a.snd + (a.fst + 1 - lb))⟩ ∈ (range la).sigma fun i => range lb
  all_goals rintro ⟨k, i⟩ hx; simp only [mem_sigma, mem_range, Sigma.mk.injEq, heq_eq_eq] at hx ⊢
  --> k i : ℕ;  hx : k < n ∧ i < min la (k + 1) - (k + 1 - lb)
  --> ⊢ i + (k + 1 - lb) < la ∧ k - (i + (k + 1 - lb)) < lb
  any_goals omega
  --> k i : ℕ;  hx : k < n ∧ i < min la (k + 1) - (k + 1 - lb)
  --> ⊢ a (i + (k + 1 - lb)) * b (k - (i + (k + 1 - lb))) * y ^ k = a (i + (k + 1 - lb)) * y ^ (i + (k + 1 - lb)) * (b (k - (i + (k + 1 - lb))) * y ^ (k - (i + (k + 1 - lb))))
  rw [mul_mul_mul_comm, ← pow_add]; congr 2; /-> ⊢ k = i + (k + 1 - lb) + (k - (i + (k + 1 - lb))) -/ omega

lemma ev_deriv (a n y) : HasDerivAt (ev a n) (ev (der a) (n - 1) y) y := by
  refine (HasDerivAt.fun_sum (u := range n) fun i _ => (hasDerivAt_pow i y).const_mul (a i)).congr_deriv ?_
  --> ⊢ ∑ i ∈ range n, a i * (↑i * y ^ (i - 1)) = ev (der a) (n - 1) y
  rcases n with _ | n
  --> ⊢ ∑ i ∈ range 0, a i * (↑i * y ^ (i - 1)) = ev (der a) (0 - 1) y
  · simp [ev]
  --> ⊢ ∑ i ∈ range (n + 1), a i * (↑i * y ^ (i - 1)) = ev (der a) (n + 1 - 1) y
  · simp [sum_range_succ', ev, der, mul_assoc, mul_left_comm]

lemma ev_triangle (c : ℕ → ℝ) (t : ℕ → ℕ → ℝ) (f : ℕ → ℝ) (n : ℕ) :
    ∑ k ∈ range n, (∑ i ∈ range (n - k), c (k + i) * t (k + i) k) * f k = ∑ j ∈ range n, c j * ∑ k ∈ range (j + 1), t j k * f k := by
  simp only [sum_mul, mul_sum]
  --> ⊢ ∑ x ∈ range n, ∑ i ∈ range (n - x), c (x + i) * t (x + i) x * f x = ∑ x ∈ range n, ∑ i ∈ range (x + 1), c x * (t x i * f i)
  rw [← sum_range_diag_flip n fun k i => c (k + i) * t (k + i) k * f k]
  --> ⊢ ∑ m ∈ range n, ∑ k ∈ range (m + 1), c (k + (m - k)) * t (k + (m - k)) k * f k = …
  refine sum_congr rfl fun j _ => sum_congr rfl fun k hk => ?_
  --> j : ℕ;  x✝ : j ∈ range n;  k : ℕ;  hk : k ∈ range (j + 1)
  --> ⊢ c (k + (j - k)) * t (k + (j - k)) k * f k = c j * (t j k * f k)
  rw [Nat.add_sub_cancel' (Nat.le_of_lt_succ (mem_range.1 hk)), mul_assoc]

lemma ev_shift (a n) (u : ℝ) :
    ev a n (u + 1) = ev (fun k => ∑ i ∈ range (n - k), (k + i).choose k * a (k + i)) n u := by
  simp only [ev, mul_comm _ (a (_ + _))]
  --> ⊢ ∑ i ∈ range n, a i * (u + 1) ^ i = ∑ x ∈ range n, (∑ x_1 ∈ range (n - x), a (x + x_1) * ↑((x + x_1).choose x)) * u ^ x
  rw [ev_triangle a (fun j k => j.choose k)]
  --> ⊢ ∑ i ∈ range n, a i * (u + 1) ^ i = ∑ j ∈ range n, a j * ∑ k ∈ range (j + 1), ↑(j.choose k) * u ^ k
  simp [add_pow, mul_comm]

lemma ev_ge (hn : 0 < n) (h : ∀ k < n, 0 < a k) (hy : 0 ≤ y) : a 0 ≤ ev a n y := by
  simpa [ev] using single_le_sum (f := fun k => a k * y ^ k)
    (fun k hk => mul_nonneg (h k (mem_range.1 hk)).le (pow_nonneg hy k)) (mem_range.2 hn)

/-- The remainder modulo χ, if `h` is close to the series of 1 / χ. -/
def red (χ h : ℕ → ℝ) (n : ℕ) (a : ℕ → ℝ) (la k : ℕ) : ℝ :=
  if k < n then ∑ i ∈ range (n - k), χ (k + i + 1) * (if i < n then ∑ j ∈ range la, a j * h (j + i) else 0) else 0

def slip (χ h : ℕ → ℝ) (n len : ℕ) (ε : ℝ) : ℝ :=
  ∑ k ∈ range n, |(if k = 0 then 1 else 0) - ∑ i ∈ range (n - k), χ (k + i + 1) * h i| +
    ∑ k ∈ range len, (ε * |h k| + |∑ i ∈ range (n + 1), χ i * h (k + i)|)

lemma red_spec (h : ℕ → ℝ) {len : ℕ} {ε : ℝ} (hn : 0 < n) (hy : |y| ≤ 1) (hχ : |ev χ (n + 1) y| ≤ ε) (a) (hl : la ≤ len) :
    |ev a la y - ev (red χ h n a la) n y| ≤ slip χ h n len ε * nrm a la := by
  let R : ℕ → ℝ := fun j => ev (fun k => ∑ i ∈ range (n - k), χ (k + i + 1) * h (j + i)) n y
  have h1 : ∀ j, y * R j - R (j + 1) = ev χ (n + 1) y * h j - ∑ i ∈ range (n + 1), χ i * h (j + i) := fun j => by
    --> j : ℕ  ⊢ y * R j - R (j + 1) = ev χ (n + 1) y * h j - ∑ i ∈ range (n + 1), χ i * h (j + i)
    let c : ℕ → ℝ := fun k => ∑ i ∈ range (n + 1 - k), χ (k + i) * h (j + i)
    have e1 : ev c (n + 1) y = y * R j + ∑ i ∈ range (n + 1), χ i * h (j + i) := by
      rw [ev, sum_range_succ']; congr 1
      --> ⊢ ∑ k ∈ range n, c (k + 1) * y ^ (k + 1) = y * R j
      · simp only [R, ev]; rw [mul_sum]; refine sum_congr rfl fun k _ => ?_
        --> k : ℕ;  x✝ : k ∈ range n
        --> ⊢ c (k + 1) * y ^ (k + 1) = y * ((∑ i ∈ range (n - k), χ (k + i + 1) * h (j + i)) * y ^ k)
        simp only [c, Nat.add_sub_add_right, add_right_comm k 1]; /-> ⊢ (∑ x ∈ range (n - k), χ (k + x + 1) * h (j + x)) * y ^ (k + 1) = … -/ ring
      --> ⊢ c 0 * y ^ 0 = ∑ i ∈ range (n + 1), χ i * h (j + i)
      · simp [c]
    have e2 : R (j + 1) = ev (fun k => ∑ i ∈ range (n - k), χ (k + i + 1) * h (j + 1 + i)) (n + 1) y := by
      simp [R, ev, sum_range_succ]
    have e3 : ev c (n + 1) y = R (j + 1) + h j * ev χ (n + 1) y := by
      rw [e2, ← ev_smul, ← ev_add]; refine sum_congr rfl fun k hk => ?_
      --> k : ℕ;  hk : k ∈ range (n + 1)
      --> ⊢ c k * y ^ k = (fun k => ∑ i ∈ range (n - k), χ (k + i + 1) * h (j + 1 + i) + h j * χ k) k * y ^ k
      simp only [c]
      --> ⊢ (∑ i ∈ range (n + 1 - k), χ (k + i) * h (j + i)) * y ^ k = (… + h j * χ k) * y ^ k
      rw [show n + 1 - k = n - k + 1 by have := mem_range.1 hk; omega, sum_range_succ']
      --> ⊢ (∑ k_1 ∈ range (n - k), χ (k + (k_1 + 1)) * h (j + (k_1 + 1)) + χ (k + 0) * h (j + 0)) * y ^ k = …
      simp only [← add_assoc, add_zero, add_right_comm j 1]; /-> ⊢ (∑ x ∈ range (n - k), χ (k + x + 1) * h (j + x + 1) + χ k * h j) * y ^ k = (∑ x ∈ range (n - k), χ (k + x + 1) * h (j + x + 1) + h j * χ k) * y ^ k -/ ring
    linarith
  have h2 : ∀ j, |y ^ j - R j| ≤ slip χ h n j ε := fun j => by
    --> j : ℕ  ⊢ |y ^ j - R j| ≤ slip χ h n j ε
    induction j with
    | zero =>
      --> ⊢ |y ^ 0 - R 0| ≤ slip χ h n 0 ε
      have := ev_le (fun k => (if k = 0 then 1 else 0) - ∑ i ∈ range (n - k), χ (k + i + 1) * h i) n hy
      --> this : |ev (fun k => (if k = 0 then 1 else 0) - ∑ i ∈ range (n - k), χ (k + i + 1) * h i) n y| ≤ nrm (fun k => (if k = 0 then 1 else 0) - ∑ i ∈ range (n - k), χ (k + i + 1) * h i) n
      rw [ev_sub, ev_one hn] at this
      --> this : |1 - ev (fun k => …) n y| ≤ …
      simpa [R, slip, nrm] using this
    | succ j ih =>
      --> ih : |y ^ j - R j| ≤ slip χ h n j ε  ⊢ |y ^ (j + 1) - R (j + 1)| ≤ slip χ h n (j + 1) ε
      refine abs_le_of (abs_add_le' (abs_mul_le hy ih) (abs_add_le' (abs_mul_le hχ (le_refl |h j|))
        (abs_neg (∑ i ∈ range (n + 1), χ i * h (j + i))).le)) (by linear_combination h1 j) ?_
      --> ⊢ 1 * slip χ h n j ε + (ε * |h j| + |∑ i ∈ range (n + 1), χ i * h (j + i)|) = slip χ h n (j + 1) ε
      rw [slip, slip, sum_range_succ _ j]; /-> ⊢ 1 * (∑ k ∈ range n, |(if k = 0 then 1 else 0) - ∑ i ∈ range (n - k), χ (k + i + 1) * h i| + ∑ k ∈ range j, (ε * |h k| + |∑ i ∈ range (n + 1), χ i * h (k + i)|)) + … = ∑ k ∈ range n, |(if k = 0 then 1 else 0) - ∑ i ∈ range (n - k), χ (k + i + 1) * h i| + (∑ x ∈ range j, (ε * |h x| + |∑ i ∈ range (n + 1), χ i * h (x + i)|) + (ε * |h j| + |∑ i ∈ range (n + 1), χ i * h (j + i)|)) -/ ring
  have h3 : ev (red χ h n a la) n y = ∑ j ∈ range la, a j * R j := by
    simp only [R, ev, mul_sum]; rw [sum_comm]
    --> ⊢ ∑ i ∈ range n, red χ h n a la i * y ^ i = ∑ y_1 ∈ range n, ∑ x ∈ range la, a x * ((∑ i ∈ range (n - y_1), χ (y_1 + i + 1) * h (x + i)) * y ^ y_1)
    refine sum_congr rfl fun k hk => ?_
    --> k : ℕ;  hk : k ∈ range n
    --> ⊢ red χ h n a la k * y ^ k = ∑ x ∈ range la, a x * ((∑ i ∈ range (n - k), χ (k + i + 1) * h (x + i)) * y ^ k)
    simp only [red, if_pos (mem_range.1 hk), sum_mul, mul_sum]; rw [sum_comm]
    --> ⊢ ∑ i ∈ range (n - k), (χ (k + i + 1) * if i < n then ∑ j ∈ range la, a j * h (j + i) else 0) * y ^ k = ∑ y_1 ∈ range (n - k), ∑ x ∈ range la, a x * (χ (k + y_1 + 1) * h (x + y_1) * y ^ k)
    refine sum_congr rfl fun i hi => ?_
    --> i : ℕ;  hi : i ∈ range (n - k)  ⊢ … = ∑ x ∈ range la, a x * (χ (k + i + 1) * h (x + i) * y ^ k)
    rw [if_pos (by have := mem_range.1 hi; omega), mul_sum, sum_mul]
    --> ⊢ ∑ i_1 ∈ range la, χ (k + i + 1) * (a i_1 * h (i_1 + i)) * y ^ k = …
    exact sum_congr rfl fun j _ => by ring
  rw [h3, ev, ← sum_sub_distrib, nrm, mul_sum]
  --> ⊢ |∑ x ∈ range la, (a x * y ^ x - a x * R x)| ≤ ∑ i ∈ range la, slip χ h n len ε * |a i|
  refine (abs_sum_le_sum_abs _ _).trans (sum_le_sum fun j hj => ?_)
  --> j : ℕ;  hj : j ∈ range la  ⊢ |a j * y ^ j - a j * R j| ≤ slip χ h n len ε * |a j|
  rw [← mul_sub, mul_comm]
  --> ⊢ |(y ^ j - R j) * a j| ≤ slip χ h n len ε * |a j|
  refine abs_mul_le ((h2 j).trans ?_) le_rfl
  --> ⊢ slip χ h n j ε ≤ slip χ h n len ε
  have := (abs_nonneg _).trans hχ
  --> this : 0 ≤ ε
  exact add_le_add le_rfl (sum_le_sum_of_subset_of_nonneg (range_mono (by have := mem_range.1 hj; omega)) fun _ _ _ => by positivity)

lemma sum_eight (f : ℕ → ℝ) (n : ℕ) : ∑ k ∈ range (8 * n), f k = ∑ r ∈ range 8, ∑ i ∈ range n, f (8 * i + r) := by
  rw [sum_comm]
  --> ⊢ ∑ k ∈ range (8 * n), f k = ∑ y ∈ range n, ∑ x ∈ range 8, f (8 * y + x)
  induction n with
  --> ⊢ ∑ k ∈ range (8 * 0), f k = ∑ y ∈ range 0, ∑ x ∈ range 8, f (8 * y + x)
  | zero => simp
  --> ih : ∑ k ∈ range (8 * n), f k = ∑ y ∈ range n, ∑ x ∈ range 8, f (8 * y + x)
  --> ⊢ ∑ k ∈ range (8 * (n + 1)), f k = ∑ y ∈ range (n + 1), ∑ x ∈ range 8, f (8 * y + x)
  | succ n ih => rw [Nat.mul_succ, sum_range_add, ih, sum_range_succ _ n]

lemma ev_eight (a n y) : ev a (8 * n) y = ∑ r ∈ range 8, y ^ r * ev (fun i => a (8 * i + r)) n (y ^ 8) := by
  simp only [ev, sum_eight, mul_sum]
  --> ⊢ ∑ r ∈ range 8, ∑ i ∈ range n, a (8 * i + r) * y ^ (8 * i + r) = ∑ x ∈ range 8, ∑ i ∈ range n, y ^ x * (a (8 * i + x) * (y ^ 8) ^ i)
  exact sum_congr rfl fun r _ => sum_congr rfl fun i _ => by ring

lemma taylor_spec (c x : ℝ) (hy : |y| ≤ 1) (hx : 2 * |x| ≤ n) :
    |c * Real.exp (x * y) - ev (fun j => c * x ^ j / j.factorial) n y| ≤ 2 * |c * x ^ n / n.factorial| := by
  have h0 : |x * y| ≤ |x| := by simpa only [mul_one] using abs_mul_le (le_refl |x|) hy
  have h1 := Complex.exp_bound' (x := (x * y : ℝ)) (n := n) (by
    --> ⊢ ‖↑(x * y)‖ / ↑n.succ ≤ 1 / 2
    rw [Complex.norm_real, Real.norm_eq_abs, div_le_iff₀ (by positivity)]; push_cast; /-> ⊢ |x * y| ≤ 1 / 2 * (↑n + 1) -/ linarith)
  --> h1 : ‖Complex.exp ↑(x * y) - ∑ m ∈ range n, ↑(x * y) ^ m / ↑m.factorial‖ ≤ ‖↑(x * y)‖ ^ n / ↑n.factorial * 2
  have h2 : |Real.exp (x * y) - ∑ j ∈ range n, (x * y) ^ j / j.factorial| ≤ |x * y| ^ n / n.factorial * 2 := by
    rw [← Real.norm_eq_abs, ← Real.norm_eq_abs, ← Complex.norm_real, ← Complex.norm_real]
    --> ⊢ ‖↑(Real.exp (x * y) - ∑ j ∈ range n, (x * y) ^ j / ↑j.factorial)‖ ≤ ‖↑(x * y)‖ ^ n / ↑n.factorial * 2
    simpa only [Complex.ofReal_sub, Complex.ofReal_exp, Complex.ofReal_sum, Complex.ofReal_div, Complex.ofReal_pow,
      Complex.ofReal_natCast] using h1
  refine abs_le_of (abs_mul_le (le_refl |c|) (h2.trans (by gcongr : _ ≤ |x| ^ n / n.factorial * 2))) ?_ ?_
  --> ⊢ … = c * (Real.exp (x * y) - ∑ j ∈ range n, (x * y) ^ j / ↑j.factorial)
  · rw [mul_sub, mul_sum]; congr 1; /-> ⊢ ev (fun j => c * x ^ j / ↑j.factorial) n y = ∑ i ∈ range n, c * ((x * y) ^ i / ↑i.factorial) -/ exact sum_congr rfl fun j _ => by ring
  --> ⊢ |c| * (|x| ^ n / ↑n.factorial * 2) = 2 * |c * x ^ n / ↑n.factorial|
  · rw [abs_div, abs_mul, abs_pow, Nat.abs_cast]; /-> ⊢ |c| * (|x| ^ n / ↑n.factorial * 2) = 2 * (|c| * |x| ^ n / ↑n.factorial) -/ ring

/-- The weighted norm that bounds a polynomial beyond y = 1. -/
def farNrm (a : ℕ → ℝ) (n : ℕ) (α : ℝ) : ℝ :=
  ∑ k ∈ range n, |∑ i ∈ range (n - k), (k + i).choose k * a (k + i)| * (k.factorial / α ^ k)

lemma ev_beyond (a n) {α : ℝ} (hα : 0 < α) (hy : 1 ≤ y) : |ev a n y| ≤ farNrm a n α * Real.exp (α * (y - 1)) := by
  conv_lhs => rw [← sub_add_cancel y 1, ev_shift]
  --> ⊢ |ev (fun k => ∑ i ∈ range (n - k), ↑((k + i).choose k) * a (k + i)) n (y - 1)| ≤ …
  have h0 := sub_nonneg.2 hy
  --> h0 : 0 ≤ y - 1
  rw [farNrm, sum_mul]
  --> ⊢ … ≤ ∑ i ∈ range n, |∑ i_1 ∈ range (n - i), ↑((i + i_1).choose i) * a (i + i_1)| * (↑i.factorial / α ^ i) * Real.exp (α * (y - 1))
  refine (abs_sum_le_sum_abs _ _).trans (sum_le_sum fun k _ => ?_)
  --> k : ℕ;  x✝ : k ∈ range n
  --> ⊢ |… k * (y - 1) ^ k| ≤ |∑ i ∈ range (n - k), ↑((k + i).choose k) * a (k + i)| * (↑k.factorial / α ^ k) * Real.exp (α * (y - 1))
  rw [mul_assoc]
  --> ⊢ … ≤ … * (↑k.factorial / α ^ k * Real.exp (α * (y - 1)))
  refine abs_mul_le le_rfl (le_trans (le_of_eq ?_) (mul_le_mul_of_nonneg_left
    (Real.pow_div_factorial_le_exp (x := α * (y - 1)) (by positivity) k) (by positivity)))
  --> ⊢ |(y - 1) ^ k| = ↑k.factorial / α ^ k * ((α * (y - 1)) ^ k / ↑k.factorial)
  rw [abs_of_nonneg (by positivity), mul_pow]; /-> ⊢ (y - 1) ^ k = ↑k.factorial / α ^ k * (α ^ k * (y - 1) ^ k / ↑k.factorial) -/ field_simp

lemma zigzag (n : ℕ) (f : ℝ → ℝ) (hf : (fwdDiff 1)^[n] f = 0) (a : ℕ → ℕ) (ha : ∀ k j, a k ≤ a (k + j) ∧ a (k + j) ≤ a k + j) (x : ℕ) :
    f (x - a 0) = ∑ k ∈ range n, (fwdDiff 1)^[k] f (-a k) * (x + a (k - 1) - a 0).choose k := by
  induction n generalizing f a x with
  --> hf : (fwdDiff 1)^[0] f = 0
  --> ⊢ f (↑x - ↑(a 0)) = ∑ k ∈ range 0, (fwdDiff 1)^[k] f (-↑(a k)) * ↑((x + a (k - 1) - a 0).choose k)
  | zero => simp [show f = 0 from hf]
  | succ n ih =>
    --> ih : ∀ (f : ℝ → ℝ), (fwdDiff 1)^[n] f = 0 → ∀ (a : ℕ → ℕ), (∀ (k j : ℕ), a k ≤ a (k + j) ∧ a (k + j) ≤ a k + j) → ∀ (x : ℕ), f (↑x - ↑(a 0)) = ∑ k ∈ range n, (fwdDiff 1)^[k] f (-↑(a k)) * ↑((x + a (k - 1) - a 0).choose k)
    --> hf : (fwdDiff 1)^[n + 1] f = 0
    --> ⊢ f (↑x - ↑(a 0)) = ∑ k ∈ range (n + 1), (fwdDiff 1)^[k] f (-↑(a k)) * ↑((x + a (k - 1) - a 0).choose k)
    have h0 := fun k => ha 0 k
    --> h0 : ∀ (k : ℕ), a 0 ≤ a (0 + k) ∧ a (0 + k) ≤ a 0 + k
    simp only [zero_add] at h0
    --> h0 : ∀ (k : ℕ), a 0 ≤ a k ∧ a k ≤ a 0 + k
    rw [sum_range_succ']
    --> ⊢ f (↑x - ↑(a 0)) = ∑ k ∈ range n, (fwdDiff 1)^[k + 1] f (-↑(a (k + 1))) * ↑((x + a (k + 1 - 1) - a 0).choose (k + 1)) + (fwdDiff 1)^[0] f (-↑(a 0)) * ↑((x + a (0 - 1) - a 0).choose 0)
    induction x with
    | zero =>
      --> ⊢ f (↑0 - ↑(a 0)) = ∑ k ∈ range n, … * ↑((0 + a (k + 1 - 1) - a 0).choose (k + 1)) + (fwdDiff 1)^[0] f (-↑(a 0)) * ↑((0 + a (0 - 1) - a 0).choose 0)
      rw [sum_eq_zero fun k _ => by rw [Nat.choose_eq_zero_of_lt (by have := h0 k; simp; omega)]; simp]; /-> ⊢ f (↑0 - ↑(a 0)) = 0 + (fwdDiff 1)^[0] f (-↑(a 0)) * ↑((0 + a (0 - 1) - a 0).choose 0) -/ simp
    | succ x hx =>
      --> hx : f (↑x - ↑(a 0)) = ∑ k ∈ range n, (fwdDiff 1)^[k + 1] f (-↑(a (k + 1))) * ↑((x + a (k + 1 - 1) - a 0).choose (k + 1)) + (fwdDiff 1)^[0] f (-↑(a 0)) * ↑((x + a (0 - 1) - a 0).choose 0)
      --> ⊢ f (↑(x + 1) - ↑(a 0)) = ∑ k ∈ range n, … * ↑((x + 1 + a (k + 1 - 1) - a 0).choose (k + 1)) + (fwdDiff 1)^[0] f (-↑(a 0)) * ↑((x + 1 + a (0 - 1) - a 0).choose 0)
      have h1 := ih (fwdDiff 1 f) hf (fun k => a (k + 1)) (fun k j => by simpa only [add_right_comm k 1] using ha (k + 1) j) (x + a 1 - a 0)
      --> h1 : fwdDiff 1 f (↑(x + a 1 - a 0) - ↑(a (0 + 1))) = ∑ k ∈ range n, (fwdDiff 1)^[k] (fwdDiff 1 f) (-↑(a (k + 1))) * ↑((x + a 1 - a 0 + a (k - 1 + 1) - a (0 + 1)).choose k)
      rw [Nat.cast_sub (by have := h0 1; omega), fwdDiff, show ((x + a 1 : ℕ) : ℝ) - a 0 - a (0 + 1) = x - a 0 by push_cast; /-> ⊢ ↑x + ↑(a 1) - ↑(a 0) - ↑(a 1) = ↑x - ↑(a 0) -/ ring,
        sub_eq_iff_eq_add, sub_add_eq_add_sub] at h1
      --> h1 : f (↑x + 1 - ↑(a 0)) = … + f (↑x - ↑(a 0))
      rw [Nat.cast_succ, h1, hx, ← add_assoc, ← sum_add_distrib]
      --> ⊢ ∑ x_1 ∈ range n, ((fwdDiff 1)^[x_1] (fwdDiff 1 f) (-↑(a (x_1 + 1))) * ↑((x + a 1 - a 0 + a (x_1 - 1 + 1) - a (0 + 1)).choose x_1) + (fwdDiff 1)^[x_1 + 1] f (-↑(a (x_1 + 1))) * ↑((x + a (x_1 + 1 - 1) - a 0).choose (x_1 + 1))) + (fwdDiff 1)^[0] f (-↑(a 0)) * ↑((x + a (0 - 1) - a 0).choose 0) = …
      refine congrArg₂ _ (sum_congr rfl fun k _ => ?_) (by simp)
      --> k : ℕ;  x✝ : k ∈ range n
      --> ⊢ (fwdDiff 1)^[k] (fwdDiff 1 f) (-↑(a (k + 1))) * ↑((x + a 1 - a 0 + a (k - 1 + 1) - a (0 + 1)).choose k) + … * ↑((x + a (k + 1 - 1) - a 0).choose (k + 1)) = (fwdDiff 1)^[k + 1] f (-↑(a (k + 1))) * …
      rw [Function.iterate_succ_apply, ← mul_add, Nat.add_sub_cancel, show x + 1 + a k - a 0 = x + a k - a 0 + 1 by have := h0 k; /-> this : a 0 ≤ a k ∧ a k ≤ a 0 + k -/ omega,
        Nat.choose_succ_succ, Nat.cast_add]
      --> ⊢ … * (… + ↑((x + a k - a 0).choose (k + 1))) = (fwdDiff 1)^[k] (fwdDiff 1 f) (-↑(a (k + 1))) * (↑((x + a k - a 0).choose k) + ↑((x + a k - a 0).choose k.succ))
      rcases k with _ | k
      --> x✝ : 0 ∈ range n
      --> ⊢ (fwdDiff 1)^[0] (fwdDiff 1 f) (-↑(a (0 + 1))) * (↑((x + a 1 - a 0 + a (0 - 1 + 1) - a (0 + 1)).choose 0) + ↑((x + a 0 - a 0).choose (0 + 1))) = (fwdDiff 1)^[0] (fwdDiff 1 f) (-↑(a (0 + 1))) * (↑((x + a 0 - a 0).choose 0) + ↑((x + a 0 - a 0).choose (Nat.succ 0)))
      · simp
      --> x✝ : k + 1 ∈ range n
      --> ⊢ (fwdDiff 1)^[k + 1] (fwdDiff 1 f) (-↑(a (k + 1 + 1))) * (↑((x + a 1 - a 0 + a (k + 1 - 1 + 1) - a (0 + 1)).choose (k + 1)) + ↑((x + a (k + 1) - a 0).choose (k + 1 + 1))) = (fwdDiff 1)^[k + 1] (fwdDiff 1 f) (-↑(a (k + 1 + 1))) * (↑((x + a (k + 1) - a 0).choose (k + 1)) + ↑((x + a (k + 1) - a 0).choose (k + 1).succ))
      · congr 4; have := h0 1; have := h0 (k + 1); simp only [Nat.add_sub_cancel, zero_add]; /-> this✝ : a 0 ≤ a 1 ∧ a 1 ≤ a 0 + 1;  this : a 0 ≤ a (k + 1) ∧ a (k + 1) ≤ a 0 + (k + 1)  ⊢ x + a 1 - a 0 + a (k + 1) - a 1 = x + a (k + 1) - a 0 -/ omega

def node (j : ℕ) : ℝ := if j % 2 = 0 then -((j / 2 : ℕ) : ℝ) else (j / 2 : ℕ) + 1

lemma nodal_eval (k : ℕ) (x : ℝ) : (Lagrange.nodal (range k) node).eval x = (descPochhammer ℝ k).eval (x + ((k - 1) / 2 : ℕ)) := by
  rw [Lagrange.eval_nodal]
  --> ⊢ ∏ i ∈ range k, (x - node i) = Polynomial.eval (x + ↑((k - 1) / 2)) (descPochhammer ℝ k)
  induction k with
  --> ⊢ ∏ i ∈ range 0, (x - node i) = Polynomial.eval (x + ↑((0 - 1) / 2)) (descPochhammer ℝ 0)
  | zero => simp
  | succ k ih =>
    --> ih : ∏ i ∈ range k, (x - node i) = Polynomial.eval (x + ↑((k - 1) / 2)) (descPochhammer ℝ k)
    --> ⊢ ∏ i ∈ range (k + 1), (x - node i) = Polynomial.eval (x + ↑((k + 1 - 1) / 2)) (descPochhammer ℝ (k + 1))
    rw [prod_range_succ, ih, node, Nat.add_sub_cancel]
    --> ⊢ Polynomial.eval (x + ↑((k - 1) / 2)) (descPochhammer ℝ k) * (x - if k % 2 = 0 then -↑(k / 2) else ↑(k / 2) + 1) = Polynomial.eval (x + ↑(k / 2)) (descPochhammer ℝ (k + 1))
    rcases k.eq_zero_or_pos with rfl | hk
    --> ih : ∏ i ∈ range 0, (x - node i) = Polynomial.eval (x + ↑((0 - 1) / 2)) (descPochhammer ℝ 0)
    --> ⊢ Polynomial.eval (x + ↑((0 - 1) / 2)) (descPochhammer ℝ 0) * (x - if 0 % 2 = 0 then -↑(0 / 2) else ↑(0 / 2) + 1) = Polynomial.eval (x + ↑(0 / 2)) (descPochhammer ℝ (0 + 1))
    · simp
    --> hk : k > 0
    split_ifs with h
    --> h : k % 2 = 0  ⊢ … * (x - -↑(k / 2)) = …
    · rw [descPochhammer_succ_left, show k / 2 = (k - 1) / 2 + 1 by omega]; simp [← add_assoc]; /-> ⊢ … * (x - (-1 + -↑((k - 1) / 2))) = (x + ↑((k - 1) / 2) + 1) * Polynomial.eval (x + ↑((k - 1) / 2)) (descPochhammer ℝ k) -/ ring
    --> h : ¬k % 2 = 0  ⊢ … * (x - (↑(k / 2) + 1)) = …
    · have : (k : ℝ) = 2 * (k / 2 : ℕ) + 1 := by norm_cast; /-> ⊢ k = 2 * (k / 2) + 1 -/ omega
      rw [descPochhammer_succ_eval, show (k - 1) / 2 = k / 2 by omega]; congr 1; /-> ⊢ x - (↑(k / 2) + 1) = x + ↑(k / 2) - ↑k -/ linarith

lemma newton (st : ℕ → ℕ → ℝ) (hst : ∀ j k, st j k = (Lagrange.nodal (range j) node).coeff k) (p : Polynomial ℝ) (hp : p.natDegree < n)
    (v : ℕ → ℝ) (hv : ∀ k < n, v k = p.eval ((k : ℝ) - ((n - 1) / 2 : ℕ))) (Δ : ℕ → ℝ)
    (hΔ : ∀ k < n, Δ k = (∑ i ∈ range (k + 1), (-1) ^ (k - i) * k.choose i * v (i + ((n - 1) / 2 - k / 2))) * (1 / k.factorial)) (s : ℝ)
    (ha : ∀ k < n, a k = (∑ i ∈ range (n - k), Δ (k + i) * st (k + i) k) * s ^ k) (y : ℝ) : ev a n y = p.eval (s * y) := by
  have h1 : p = ∑ j ∈ range n, Polynomial.C (Δ j) * Lagrange.nodal (range j) node := by
    refine Polynomial.eq_of_infinite_eval_eq _ _ ((Set.infinite_range_of_injective (Nat.cast_injective (R := ℝ))).mono ?_)
    --> ⊢ Set.range Nat.cast ⊆ {x | Polynomial.eval x p = Polynomial.eval x (∑ j ∈ range n, …)}
    rintro _ ⟨x, rfl⟩
    --> x : ℕ
    --> ⊢ ↑x ∈ {x | Polynomial.eval x p = Polynomial.eval x (∑ j ∈ range n, Polynomial.C (Δ j) * Lagrange.nodal (range j) node)}
    have h2 := zigzag n p.eval (Polynomial.fwdDiff_iter_eq_zero_of_degree_lt hp) (· / 2) (fun _ _ => by omega) x
    --> h2 : Polynomial.eval (↑x - ↑(0 / 2)) p = ∑ k ∈ range n, (fwdDiff 1)^[k] (fun x => Polynomial.eval x p) (-↑(k / 2)) * ↑((x + (k - 1) / 2 - 0 / 2).choose k)
    simp only [Nat.zero_div, Nat.cast_zero, sub_zero, Nat.sub_zero] at h2
    --> h2 : Polynomial.eval (↑x) p = ∑ x_1 ∈ range n, (fwdDiff 1)^[x_1] (fun x => Polynomial.eval x p) (-↑(x_1 / 2)) * ↑((x + (x_1 - 1) / 2).choose x_1)
    rw [Set.mem_ofPred, h2, Polynomial.eval_finsetSum]
    --> ⊢ ∑ x_1 ∈ range n, (fwdDiff 1)^[x_1] (fun x => Polynomial.eval x p) (-↑(x_1 / 2)) * ↑((x + (x_1 - 1) / 2).choose x_1) = ∑ i ∈ range n, Polynomial.eval (↑x) (Polynomial.C (Δ i) * Lagrange.nodal (range i) node)
    refine sum_congr rfl fun k hk => ?_
    --> k : ℕ;  hk : k ∈ range n
    --> ⊢ (fwdDiff 1)^[k] (fun x => Polynomial.eval x p) (-↑(k / 2)) * ↑((x + (k - 1) / 2).choose k) = Polynomial.eval (↑x) (Polynomial.C (Δ k) * Lagrange.nodal (range k) node)
    rw [mem_range] at hk
    --> hk : k < n
    have h3 : (fwdDiff 1)^[k] p.eval (-((k / 2 : ℕ) : ℝ)) = ∑ i ∈ range (k + 1), (-1) ^ (k - i) * k.choose i * v (i + ((n - 1) / 2 - k / 2)) := by
      rw [fwdDiff_iter_eq_sum_shift]; refine sum_congr rfl fun i hi => ?_
      --> i : ℕ;  hi : i ∈ range (k + 1)
      --> ⊢ ((-1) ^ (k - i) * ↑(k.choose i)) • Polynomial.eval (-↑(k / 2) + i • 1) p = …
      rw [hv _ (by have := mem_range.1 hi; omega), Nat.cast_add, Nat.cast_sub (by omega), zsmul_eq_mul, nsmul_eq_mul]
      --> ⊢ ↑((-1) ^ (k - i) * ↑(k.choose i)) * Polynomial.eval (-↑(k / 2) + ↑i * 1) p = (-1) ^ (k - i) * ↑(k.choose i) * Polynomial.eval (↑i + (↑((n - 1) / 2) - ↑(k / 2)) - ↑((n - 1) / 2)) p
      push_cast; congr 2; /-> ⊢ -↑(k / 2) + ↑i * 1 = ↑i + (↑((n - 1) / 2) - ↑(k / 2)) - ↑((n - 1) / 2) -/ ring
    rw [Polynomial.eval_mul, Polynomial.eval_C, h3, hΔ k hk, nodal_eval, ← Nat.cast_add, descPochhammer_eval_eq_descFactorial,
      Nat.descFactorial_eq_factorial_mul_choose, Nat.cast_mul]
    --> ⊢ (∑ i ∈ range (k + 1), (-1) ^ (k - i) * ↑(k.choose i) * v (i + ((n - 1) / 2 - k / 2))) * ↑((x + (k - 1) / 2).choose k) = (∑ i ∈ range (k + 1), (-1) ^ (k - i) * ↑(k.choose i) * v (i + ((n - 1) / 2 - k / 2))) * (1 / ↑k.factorial) * (↑k.factorial * ↑((x + (k - 1) / 2).choose k))
    field_simp
  rw [ev, sum_congr rfl fun k hk => by rw [ha k (mem_range.1 hk), mul_assoc, ← mul_pow], ev_triangle, h1, Polynomial.eval_finsetSum]
  --> ⊢ ∑ j ∈ range n, Δ j * ∑ k ∈ range (j + 1), st j k * (s * y) ^ k = ∑ i ∈ range n, Polynomial.eval (s * y) (Polynomial.C (Δ i) * Lagrange.nodal (range i) node)
  refine sum_congr rfl fun j _ => ?_
  --> j : ℕ;  x✝ : j ∈ range n
  --> ⊢ … = Polynomial.eval (s * y) (Polynomial.C (Δ j) * Lagrange.nodal (range j) node)
  rw [Polynomial.eval_mul, Polynomial.eval_C, Polynomial.eval_eq_sum_range, Lagrange.natDegree_nodal, card_range]; /-> ⊢ … = Δ j * ∑ i ∈ range (j + 1), (Lagrange.nodal (range j) node).coeff i * (s * y) ^ i -/ simp only [hst]

/-- Hermite's criterion: if the Bezout matrix of χ and ρ is positive, every zero of χ is real, with a positive residue. -/
lemma hermite {ρ : ℕ → ℝ} {M : ℕ → ℕ → ℝ} {ε : ℝ} (hn : 0 < n) (hχ : χ n = 1) (hε : 0 < ε)
    (hM : ∀ a < n, ∀ b < n, M a b = if a = 0 then ρ b else
      (if b = 0 then 0 else M (a - 1) (b - 1)) + χ (n - a) * ρ b - M (a - 1) (n - 1) * χ b)
    (hp : ∀ x : ℕ → ℝ, 0 ≤ ∑ a ∈ range n, ∑ b ∈ range n, x a * (M (n - 1 - a) b - if a = 0 ∧ b = 0 then ε else 0) * x b)
    {s : ℂ} (hs : ∑ k ∈ range (n + 1), χ k * s ^ k = 0) : ∃ x : ℝ, s = x ∧ 0 < ev ρ n x * ev (der χ) n x := by
  obtain ⟨N, rfl⟩ : ∃ N, n = N + 1 := ⟨n - 1, by omega⟩
  --> ⊢ ∃ x, s = ↑x ∧ 0 < ev ρ (N + 1) x * ev (der χ) (N + 1) x
  obtain ⟨k, k0, k1⟩ : ∃ k : ℕ → ℂ, k 0 = 1 ∧ ∀ i, k (i + 1) = s * k i + χ (N - i) :=
    ⟨fun i => Nat.rec 1 (fun i r => s * r + χ (N - i)) i, rfl, fun _ => rfl⟩
  have row : ∀ a ≤ N, ∑ b ∈ range (N + 1), M a b * s ^ b = k a * ∑ b ∈ range (N + 1), ρ b * s ^ b := fun a ha => by
    --> a : ℕ;  ha : a ≤ N
    --> ⊢ ∑ b ∈ range (N + 1), ↑(M a b) * s ^ b = k a * ∑ b ∈ range (N + 1), ↑(ρ b) * s ^ b
    induction a with
    --> ha : 0 ≤ N  ⊢ ∑ b ∈ range (N + 1), ↑(M 0 b) * s ^ b = k 0 * ∑ b ∈ range (N + 1), ↑(ρ b) * s ^ b
    | zero => rw [k0, one_mul]; /-> ⊢ ∑ b ∈ range (N + 1), ↑(M 0 b) * s ^ b = ∑ b ∈ range (N + 1), ↑(ρ b) * s ^ b -/ exact sum_congr rfl fun b hb => by rw [hM 0 hn b (mem_range.1 hb), if_pos rfl]
    | succ a ih =>
      --> ih : a ≤ N → ∑ b ∈ range (N + 1), ↑(M a b) * s ^ b = k a * ∑ b ∈ range (N + 1), ↑(ρ b) * s ^ b
      --> ha : a + 1 ≤ N
      --> ⊢ ∑ b ∈ range (N + 1), ↑(M (a + 1) b) * s ^ b = k (a + 1) * ∑ b ∈ range (N + 1), ↑(ρ b) * s ^ b
      have h1 := ih (by omega)
      --> h1 : ∑ b ∈ range (N + 1), ↑(M a b) * s ^ b = k a * ∑ b ∈ range (N + 1), ↑(ρ b) * s ^ b
      have h2 : ∑ b ∈ range (N + 1), M (a + 1) b * s ^ b = ∑ b ∈ range (N + 1), (if b = 0 then 0 else M a (b - 1) : ℝ) * s ^ b
          + χ (N - a) * ∑ b ∈ range (N + 1), ρ b * s ^ b - M a N * ∑ b ∈ range (N + 1), χ b * s ^ b := by
        simp only [mul_sum, ← sum_add_distrib, ← sum_sub_distrib]
        --> ⊢ … = ∑ x ∈ range (N + 1), (↑(if x = 0 then 0 else M a (x - 1)) * s ^ x + ↑(χ (N - a)) * (↑(ρ x) * s ^ x) - ↑(M a N) * (↑(χ x) * s ^ x))
        refine sum_congr rfl fun b hb => ?_
        --> b : ℕ;  hb : b ∈ range (N + 1)
        --> ⊢ ↑(M (a + 1) b) * s ^ b = ↑(if b = 0 then 0 else M a (b - 1)) * s ^ b + ↑(χ (N - a)) * (↑(ρ b) * s ^ b) - ↑(M a N) * (↑(χ b) * s ^ b)
        rw [hM _ (by omega) b (mem_range.1 hb), if_neg a.succ_ne_zero]; simp; /-> ⊢ (↑(if b = 0 then 0 else M a (b - 1)) + ↑(χ (N - a)) * ↑(ρ b) - ↑(M a N) * ↑(χ b)) * s ^ b = … -/ ring
      have h3 : ∑ b ∈ range (N + 1), (if b = 0 then 0 else M a (b - 1) : ℝ) * s ^ b = s * ∑ b ∈ range N, M a b * s ^ b := by
        simp [sum_range_succ', mul_sum, pow_succ', mul_left_comm]
      rw [sum_range_succ, hχ, Complex.ofReal_one] at hs
      --> hs : ∑ x ∈ range (N + 1), ↑(χ x) * s ^ x + 1 * s ^ (N + 1) = 0
      rw [sum_range_succ] at h1
      --> h1 : ∑ x ∈ range N, ↑(M a x) * s ^ x + ↑(M a N) * s ^ N = k a * ∑ b ∈ range (N + 1), ↑(ρ b) * s ^ b
      rw [h2, h3, k1]; /-> ⊢ s * ∑ b ∈ range N, ↑(M a b) * s ^ b + ↑(χ (N - a)) * ∑ b ∈ range (N + 1), ↑(ρ b) * s ^ b - ↑(M a N) * ∑ b ∈ range (N + 1), ↑(χ b) * s ^ b = (s * k a + ↑(χ (N - a))) * ∑ b ∈ range (N + 1), ↑(ρ b) * s ^ b -/ linear_combination s * h1 - M a N * hs
  have quot : ∀ t : ℂ, (t - s) * ∑ a ∈ range (N + 1), k (N - a) * t ^ a = ∑ a ∈ range (N + 1 + 1), χ a * t ^ a := by
    have h1 : ∀ t : ℂ, ∀ j ≤ N, (t - s) * ∑ a ∈ range (j + 1), k (N - a) * t ^ a =
        ∑ a ∈ range (j + 1), χ a * t ^ a + k (N - j) * t ^ (j + 1) - k (N + 1) := fun t j hj => by
      --> t : ℂ;  j : ℕ;  hj : j ≤ N
      --> ⊢ (t - s) * ∑ a ∈ range (j + 1), k (N - a) * t ^ a = ∑ a ∈ range (j + 1), ↑(χ a) * t ^ a + k (N - j) * t ^ (j + 1) - k (N + 1)
      induction j with
      --> hj : 0 ≤ N
      --> ⊢ (t - s) * ∑ a ∈ range (0 + 1), k (N - a) * t ^ a = ∑ a ∈ range (0 + 1), ↑(χ a) * t ^ a + k (N - 0) * t ^ (0 + 1) - k (N + 1)
      | zero => simp [k1]; /-> ⊢ (t - s) * k N = ↑(χ 0) + k N * t - (s * k N + ↑(χ 0)) -/ ring
      | succ j ih =>
        --> ih : j ≤ N → (t - s) * ∑ a ∈ range (j + 1), k (N - a) * t ^ a = ∑ a ∈ range (j + 1), ↑(χ a) * t ^ a + k (N - j) * t ^ (j + 1) - k (N + 1)
        --> hj : j + 1 ≤ N
        --> ⊢ (t - s) * ∑ a ∈ range (j + 1 + 1), k (N - a) * t ^ a = ∑ a ∈ range (j + 1 + 1), ↑(χ a) * t ^ a + k (N - (j + 1)) * t ^ (j + 1 + 1) - k (N + 1)
        have h2 := k1 (N - (j + 1))
        --> h2 : k (N - (j + 1) + 1) = s * k (N - (j + 1)) + ↑(χ (N - (N - (j + 1))))
        rw [show N - (j + 1) + 1 = N - j by omega, Nat.sub_sub_self hj] at h2
        --> h2 : k (N - j) = s * k (N - (j + 1)) + ↑(χ (j + 1))
        rw [sum_range_succ, sum_range_succ _ (j + 1)]; /-> ⊢ (t - s) * (∑ x ∈ range (j + 1), k (N - x) * t ^ x + k (N - (j + 1)) * t ^ (j + 1)) = ∑ x ∈ range (j + 1), ↑(χ x) * t ^ x + ↑(χ (j + 1)) * t ^ (j + 1) + k (N - (j + 1)) * t ^ (j + 1 + 1) - k (N + 1) -/ linear_combination ih (by omega) + t ^ (j + 1) * h2
    intro t
    --> t : ℂ
    have h2 := h1 t N le_rfl
    --> h2 : (t - s) * ∑ a ∈ range (N + 1), k (N - a) * t ^ a = ∑ a ∈ range (N + 1), ↑(χ a) * t ^ a + k (N - N) * t ^ (N + 1) - k (N + 1)
    have h3 := h1 s N le_rfl
    --> h3 : (s - s) * ∑ a ∈ range (N + 1), k (N - a) * s ^ a = ∑ a ∈ range (N + 1), ↑(χ a) * s ^ a + k (N - N) * s ^ (N + 1) - k (N + 1)
    rw [sum_range_succ _ (N + 1), hχ, Complex.ofReal_one] at hs ⊢
    --> hs : ∑ x ∈ range (N + 1), ↑(χ x) * s ^ x + 1 * s ^ (N + 1) = 0
    --> ⊢ (t - s) * ∑ a ∈ range (N + 1), k (N - a) * t ^ a = ∑ x ∈ range (N + 1), ↑(χ x) * t ^ x + 1 * t ^ (N + 1)
    rw [Nat.sub_self, k0] at h2 h3
    --> h2 : … = ∑ a ∈ range (N + 1), ↑(χ a) * t ^ a + 1 * t ^ (N + 1) - k (N + 1)
    --> h3 : … = ∑ a ∈ range (N + 1), ↑(χ a) * s ^ a + 1 * s ^ (N + 1) - k (N + 1)
    linear_combination h2 - h3 - hs
  have pos : 0 < ((∑ a ∈ range (N + 1), k (N - a) * (starRingEnd ℂ s) ^ a) * ∑ b ∈ range (N + 1), ρ b * s ^ b).re := by
    have h1 := add_nonneg (hp fun a => (s ^ a).re) (hp fun a => (s ^ a).im)
    --> h1 : 0 ≤ ∑ a ∈ range (N + 1), ∑ b ∈ range (N + 1), (s ^ a).re * (M (N + 1 - 1 - a) b - if a = 0 ∧ b = 0 then ε else 0) * (s ^ b).re + ∑ a ∈ range (N + 1), ∑ b ∈ range (N + 1), (s ^ a).im * (M (N + 1 - 1 - a) b - if a = 0 ∧ b = 0 then ε else 0) * (s ^ b).im
    have h2 : ∀ x : ℕ → ℝ, ∑ a ∈ range (N + 1), ∑ b ∈ range (N + 1), x a * (if a = 0 ∧ b = 0 then ε else 0) * x b = x 0 * ε * x 0 :=
      fun x => by simp [ite_and]
    simp only [mul_sub, sub_mul, sum_sub_distrib, h2, Nat.add_sub_cancel, pow_zero, Complex.one_re, Complex.one_im] at h1
    --> h1 : 0 ≤ ∑ x ∈ range (N + 1), ∑ x_1 ∈ range (N + 1), (s ^ x).re * M (N - x) x_1 * (s ^ x_1).re - 1 * ε * 1 + (∑ x ∈ range (N + 1), ∑ x_1 ∈ range (N + 1), (s ^ x).im * M (N - x) x_1 * (s ^ x_1).im - 0 * ε * 0)
    rw [sum_mul, sum_congr rfl fun a _ => by rw [mul_right_comm, ← row _ (Nat.sub_le N a), sum_mul]]
    --> ⊢ 0 < (∑ a ∈ range (N + 1), ∑ i ∈ range (N + 1), ↑(M (N - a) i) * s ^ i * (starRingEnd ℂ) s ^ a).re
    have h3 : ∀ a b, ((M (N - a) b : ℂ) * s ^ b * starRingEnd ℂ s ^ a).re =
        (s ^ a).re * M (N - a) b * (s ^ b).re + (s ^ a).im * M (N - a) b * (s ^ b).im := fun a b => by
      --> a b : ℕ
      --> ⊢ (↑(M (N - a) b) * s ^ b * (starRingEnd ℂ) s ^ a).re = (s ^ a).re * M (N - a) b * (s ^ b).re + (s ^ a).im * M (N - a) b * (s ^ b).im
      rw [← map_pow]; simp [-map_pow]; /-> ⊢ M (N - a) b * (s ^ b).re * (s ^ a).re + M (N - a) b * (s ^ b).im * (s ^ a).im = … -/ ring
    simp only [Complex.re_sum, h3, sum_add_distrib]
    --> ⊢ 0 < ∑ x ∈ range (N + 1), ∑ x_1 ∈ range (N + 1), (s ^ x).re * M (N - x) x_1 * (s ^ x_1).re + ∑ x ∈ range (N + 1), ∑ x_1 ∈ range (N + 1), (s ^ x).im * M (N - x) x_1 * (s ^ x_1).im
    linarith
  have hr : starRingEnd ℂ s = s := by
    have h1 := quot (starRingEnd ℂ s)
    --> h1 : ((starRingEnd ℂ) s - s) * ∑ a ∈ range (N + 1), k (N - a) * (starRingEnd ℂ) s ^ a = ∑ a ∈ range (N + 1 + 1), ↑(χ a) * (starRingEnd ℂ) s ^ a
    have h2 := congrArg (starRingEnd ℂ) hs
    --> h2 : (starRingEnd ℂ) (∑ k ∈ range (N + 1 + 1), ↑(χ k) * s ^ k) = (starRingEnd ℂ) 0
    simp only [map_sum, map_mul, map_pow, Complex.conj_ofReal, map_zero] at h2
    --> h2 : ∑ x ∈ range (N + 1 + 1), ↑(χ x) * (starRingEnd ℂ) s ^ x = 0
    exact sub_eq_zero.1 ((mul_eq_zero.1 (h1.trans h2)).resolve_right fun h => by rw [h] at pos; /-> pos : 0 < (0 * ∑ b ∈ range (N + 1), ↑(ρ b) * s ^ b).re;  h : ∑ a ∈ range (N + 1), k (N - a) * (starRingEnd ℂ) s ^ a = 0  ⊢ False -/ simp at pos)
  obtain ⟨x, rfl⟩ := Complex.conj_eq_iff_real.1 hr
  --> x : ℝ;  hs : ∑ k ∈ range (N + 1 + 1), ↑(χ k) * ↑x ^ k = 0
  --> k1 : ∀ (i : ℕ), k (i + 1) = ↑x * k i + ↑(χ (N - i))
  --> row : ∀ a ≤ N, ∑ b ∈ range (N + 1), ↑(M a b) * ↑x ^ b = k a * ∑ b ∈ range (N + 1), ↑(ρ b) * ↑x ^ b
  --> quot : ∀ (t : ℂ), (t - ↑x) * ∑ a ∈ range (N + 1), k (N - a) * t ^ a = ∑ a ∈ range (N + 1 + 1), ↑(χ a) * t ^ a
  --> pos : 0 < ((∑ a ∈ range (N + 1), k (N - a) * (starRingEnd ℂ) ↑x ^ a) * ∑ b ∈ range (N + 1), ↑(ρ b) * ↑x ^ b).re
  --> hr : (starRingEnd ℂ) ↑x = ↑x  ⊢ ∃ x_1, ↑x = ↑x_1 ∧ 0 < ev ρ (N + 1) x_1 * ev (der χ) (N + 1) x_1
  refine ⟨x, rfl, ?_⟩
  --> ⊢ 0 < ev ρ (N + 1) x * ev (der χ) (N + 1) x
  have h1 := (ev_deriv χ (N + 1 + 1) x).ofReal_comp
  --> h1 : HasDerivAt (fun y => ↑(ev χ (N + 1 + 1) y)) (↑(ev (der χ) (N + 1 + 1 - 1) x)) x
  have hd : DifferentiableAt ℂ (fun t : ℂ => ∑ a ∈ range (N + 1), k (N - a) * t ^ a) x := by fun_prop
  have h2 := (((hasDerivAt_id' (x : ℂ)).sub_const (x : ℂ)).fun_mul hd.hasDerivAt).comp_ofReal
  --> h2 : HasDerivAt (fun y => (↑y - ↑x) * ∑ a ∈ range (N + 1), k (N - a) * ↑y ^ a) (1 * ∑ a ∈ range (N + 1), k (N - a) * ↑x ^ a + (↑x - ↑x) * deriv (fun t => ∑ a ∈ range (N + 1), k (N - a) * t ^ a) ↑x) x
  have cast : ∀ a n (x : ℝ), ∑ b ∈ range n, (a b : ℝ) * (x : ℂ) ^ b = ev a n x := fun a n x => by simp [ev]
  simp only [quot, cast, sub_self, zero_mul, one_mul, add_zero] at h2
  --> h2 : HasDerivAt (fun y => ↑(ev χ (N + 1 + 1) y)) (∑ a ∈ range (N + 1), k (N - a) * ↑x ^ a) x
  rw [hr, h2.unique h1, cast, ← Complex.ofReal_mul, Complex.ofReal_re, mul_comm] at pos
  --> pos : 0 < ev ρ (N + 1) x * ev (der χ) (N + 1 + 1 - 1) x
  exact pos

/-- The quadrature behind a positive Bezout matrix. Its nodes are never computed. -/
lemma gauss {ρ : ℕ → ℝ} (hn : 0 < n) (hχ : χ n = 1)
    (h : ∀ s : ℂ, ∑ k ∈ range (n + 1), χ k * s ^ k = 0 → ∃ x : ℝ, s = x ∧ 0 < ev ρ n x * ev (der χ) n x) :
    ∃ (s : Finset ℝ) (κ : ℝ → Polynomial ℝ) (w : ℝ → ℝ), s.card = n ∧
      (∀ x ∈ s, 0 < w x ∧ w x * ev (der χ) n x = ev ρ n x ∧ ∀ y, ev χ (n + 1) y = (y - x) * (κ x).eval y) ∧
      ∀ y, ev ρ n y = ∑ x ∈ s, w x * (κ x).eval y ∧ ev (der χ) n y = ∑ x ∈ s, (κ x).eval y ∧
        ev (der χ) n y * ev ρ n y - ev χ (n + 1) y * ev (der ρ) (n - 1) y = ∑ x ∈ s, w x * (κ x).eval y ^ 2 := by
  classical
  have mk : ∀ (a : ℕ → ℝ) (n : ℕ), ∃ p : Polynomial ℝ, p.natDegree ≤ n ∧ p.coeff n = a n ∧ (∀ y, ev a (n + 1) y = p.eval y) ∧
      (∀ y, ev (der a) n y = p.derivative.eval y) ∧ ∀ s : ℂ, Polynomial.aeval s p = ∑ k ∈ range (n + 1), a k * s ^ k := fun a n => by
    --> hn : 0 < n✝;  hχ : χ n✝ = 1
    --> h : ∀ (s : ℂ), ∑ k ∈ range (n✝ + 1), ↑(χ k) * s ^ k = 0 → ∃ x, s = ↑x ∧ 0 < ev ρ n✝ x * ev (der χ) n✝ x
    --> a : ℕ → ℝ
    --> ⊢ ∃ p, p.natDegree ≤ n ∧ p.coeff n = a n ∧ (∀ (y : ℝ), ev a (n + 1) y = Polynomial.eval y p) ∧ (∀ (y : ℝ), ev (der a) n y = Polynomial.eval y (Polynomial.derivative p)) ∧ ∀ (s : ℂ), (Polynomial.aeval s) p = ∑ k ∈ range (n + 1), ↑(a k) * s ^ k
    have h1 : ∀ y, ev a (n + 1) y = (∑ k ∈ range (n + 1), Polynomial.monomial k (a k)).eval y := by
      simp [ev, Polynomial.eval_finsetSum]
    refine ⟨_, Polynomial.natDegree_sum_le_of_forall_le _ _ fun k hk =>
      (Polynomial.natDegree_monomial_le _).trans (Nat.le_of_lt_succ (mem_range.1 hk)),
      by simp [Polynomial.coeff_monomial], h1, fun y => (ev_deriv a (n + 1) y).unique ?_, by simp⟩
    --> y : ℝ
    --> ⊢ HasDerivAt (ev a (n + 1)) (Polynomial.eval y (Polynomial.derivative (∑ i ∈ range n.succ, (Polynomial.monomial i) (a i)))) y
    rw [funext h1]; /-> ⊢ HasDerivAt (fun x => Polynomial.eval x (∑ k ∈ range (n + 1), (Polynomial.monomial k) (a k))) … y -/ exact Polynomial.hasDerivAt _ _
  obtain ⟨p, p1, p2, p3, p4, p5⟩ := mk χ n
  --> p : Polynomial ℝ;  p1 : p.natDegree ≤ n;  p2 : p.coeff n = χ n
  --> p3 : ∀ (y : ℝ), ev χ (n + 1) y = Polynomial.eval y p
  --> p4 : ∀ (y : ℝ), ev (der χ) n y = Polynomial.eval y (Polynomial.derivative p)
  --> p5 : ∀ (s : ℂ), (Polynomial.aeval s) p = ∑ k ∈ range (n + 1), ↑(χ k) * s ^ k
  obtain ⟨r, r1, -, r3, r4, -⟩ := mk ρ (n - 1)
  --> r : Polynomial ℝ;  r1 : r.natDegree ≤ n - 1;  r3 : ∀ (y : ℝ), ev ρ (n - 1 + 1) y = Polynomial.eval y r
  --> r4 : ∀ (y : ℝ), ev (der ρ) (n - 1) y = Polynomial.eval y (Polynomial.derivative r)
  rw [Nat.sub_add_cancel hn] at r3
  --> r3 : ∀ (y : ℝ), ev ρ n y = Polynomial.eval y r
  simp only [← p5, p3, p4, r3, r4] at h ⊢
  --> h : ∀ (s : ℂ), (Polynomial.aeval s) p = 0 → ∃ x, s = ↑x ∧ 0 < Polynomial.eval x r * Polynomial.eval x (Polynomial.derivative p)
  --> ⊢ (long)
  have hm : p.Monic := Polynomial.monic_of_natDegree_le_of_coeff_eq_one n p1 (p2.trans hχ)
  have hd : p.natDegree = n := Polynomial.natDegree_eq_of_le_of_coeff_ne_zero p1 (by simp [p2, hχ])
  have hs : p.Splits := Polynomial.Splits.of_splits_map (algebraMap ℝ ℂ) (IsAlgClosed.splits _) fun s hs => by
    --> s : ℂ;  hs : s ∈ (Polynomial.map (algebraMap ℝ ℂ) p).roots  ⊢ s ∈ (algebraMap ℝ ℂ).range
    obtain ⟨x, rfl, -⟩ := h s (by simpa using (Polynomial.mem_roots'.1 hs).2)
    --> x : ℝ;  hs : ↑x ∈ (Polynomial.map (algebraMap ℝ ℂ) p).roots  ⊢ ↑x ∈ (algebraMap ℝ ℂ).range
    exact ⟨x, rfl⟩
  have hpos : ∀ x, p.eval x = 0 → 0 < r.eval x * p.derivative.eval x := fun x hx => by
    --> x : ℝ;  hx : Polynomial.eval x p = 0
    --> ⊢ 0 < Polynomial.eval x r * Polynomial.eval x (Polynomial.derivative p)
    obtain ⟨x', h1, h2⟩ := h (algebraMap ℝ ℂ x) (by rw [Polynomial.aeval_algebraMap_apply]; /-> ⊢ (algebraMap ℝ ℂ) ((Polynomial.aeval x) p) = 0 -/ simp [hx])
    --> x' : ℝ;  h1 : (algebraMap ℝ ℂ) x = ↑x'
    --> h2 : 0 < Polynomial.eval x' r * Polynomial.eval x' (Polynomial.derivative p)
    rwa [show x = x' from Complex.ofReal_injective h1]
  have hnd : p.roots.Nodup := Multiset.nodup_iff_count_le_one.2 fun x => by
    --> x : ℝ  ⊢ Multiset.count x p.roots ≤ 1
    rw [Polynomial.count_roots, ← not_lt, Polynomial.one_lt_rootMultiplicity_iff_isRoot hm.ne_zero]
    --> ⊢ ¬(p.IsRoot x ∧ (Polynomial.derivative p).IsRoot x)
    rintro ⟨h1, h2⟩; /-> h1 : p.IsRoot x;  h2 : (Polynomial.derivative p).IsRoot x  ⊢ False -/ simpa [h2.eq_zero] using hpos x h1
  obtain ⟨s, hc, rfl⟩ : ∃ s : Finset ℝ, s.card = n ∧ p = Lagrange.nodal s id :=
    ⟨⟨p.roots, hnd⟩, hs.natDegree_eq_card_roots.symm.trans hd, hs.eq_prod_roots_of_monic hm⟩
  set κ : ℝ → Polynomial ℝ := fun x => Lagrange.nodal (s.erase x) id
  set w : ℝ → ℝ := fun x => r.eval x / (Lagrange.nodal s id).derivative.eval x
  have k1 : ∀ x ∈ s, Lagrange.nodal s id = (Polynomial.X - Polynomial.C x) * κ x := fun x hx =>
    Lagrange.nodal_eq_mul_nodal_erase hx
  have k2 : ∀ x ∈ s, 0 < w x ∧ w x * (Lagrange.nodal s id).derivative.eval x = r.eval x := fun x hx => by
    --> x : ℝ;  hx : x ∈ s
    --> ⊢ 0 < w x ∧ w x * Polynomial.eval x (Polynomial.derivative (Lagrange.nodal s id)) = Polynomial.eval x r
    have := hpos x (by simp [k1 x hx])
    --> this : 0 < Polynomial.eval x r * Polynomial.eval x (Polynomial.derivative (Lagrange.nodal s id))
    exact ⟨div_pos_iff.2 (mul_pos_iff.1 this), div_mul_cancel₀ _ (right_ne_zero_of_mul this.ne')⟩
  have k3 : r = ∑ x ∈ s, Polynomial.C (w x) * κ x := by
    refine Polynomial.eq_of_natDegree_lt_card_of_eval_eq' _ _ s (fun x hx => ?_) ?_
    --> x : ℝ;  hx : x ∈ s  ⊢ Polynomial.eval x r = Polynomial.eval x (∑ x ∈ s, Polynomial.C (w x) * κ x)
    · rw [Polynomial.eval_finsetSum, sum_eq_single_of_mem x hx, ← (k2 x hx).2, k1 x hx]
      --> ⊢ w x * Polynomial.eval x (Polynomial.derivative ((Polynomial.X - Polynomial.C x) * κ x)) = Polynomial.eval x (Polynomial.C (w x) * κ x)
      · simp
      --> ⊢ ∀ b ∈ s, b ≠ x → Polynomial.eval x (Polynomial.C (w b) * κ b) = 0
      · intro x' _ hne
        --> x' : ℝ;  a✝ : x' ∈ s;  hne : x' ≠ x  ⊢ Polynomial.eval x (Polynomial.C (w x') * κ x') = 0
        rw [Polynomial.eval_mul]
        --> ⊢ Polynomial.eval x (Polynomial.C (w x')) * Polynomial.eval x (κ x') = 0
        exact mul_eq_zero_of_right _ (Lagrange.eval_nodal_at_node (v := id) (mem_erase.2 ⟨hne.symm, hx⟩))
    --> ⊢ max r.natDegree (∑ x ∈ s, Polynomial.C (w x) * κ x).natDegree < #s
    · refine max_lt (by omega) (lt_of_le_of_lt (Polynomial.natDegree_sum_le_of_forall_le (n := n - 1) _ _ fun x hx => ?_) (by omega))
      --> x : ℝ;  hx : x ∈ s  ⊢ (Polynomial.C (w x) * κ x).natDegree ≤ n - 1
      exact (Polynomial.natDegree_C_mul_le _ _).trans (by simp [κ, hx, hc])
  refine ⟨s, κ, w, hc, fun x hx => ⟨(k2 x hx).1, (k2 x hx).2, fun y => by simp [k1 x hx]⟩, fun y => ⟨?_, ?_, ?_⟩⟩
  --> y : ℝ  ⊢ Polynomial.eval y r = ∑ x ∈ s, w x * Polynomial.eval y (κ x)
  · conv_lhs => rw [k3]
    --> ⊢ Polynomial.eval y (∑ x ∈ s, Polynomial.C (w x) * κ x) = ∑ x ∈ s, w x * Polynomial.eval y (κ x)
    simp [Polynomial.eval_finsetSum]
  --> y : ℝ
  --> ⊢ Polynomial.eval y (Polynomial.derivative (Lagrange.nodal s id)) = ∑ x ∈ s, Polynomial.eval y (κ x)
  · rw [Lagrange.derivative_nodal, Polynomial.eval_finsetSum]
  --> y : ℝ
  --> ⊢ Polynomial.eval y (Polynomial.derivative (Lagrange.nodal s id)) * Polynomial.eval y r - Polynomial.eval y (Lagrange.nodal s id) * Polynomial.eval y (Polynomial.derivative r) = …
  · conv_lhs => rw [k3]
    --> ⊢ … * Polynomial.eval y (∑ x ∈ s, Polynomial.C (w x) * κ x) - … * Polynomial.eval y (Polynomial.derivative (∑ x ∈ s, Polynomial.C (w x) * κ x)) = …
    simp only [map_sum, Polynomial.eval_finsetSum, mul_sum, ← sum_sub_distrib]
    --> ⊢ ∑ x ∈ s, (… * Polynomial.eval y (Polynomial.C (w x) * κ x) - … * Polynomial.eval y (Polynomial.derivative (Polynomial.C (w x) * κ x))) = …
    refine sum_congr rfl fun x hx => ?_
    --> x : ℝ;  hx : x ∈ s  ⊢ … - … = w x * Polynomial.eval y (κ x) ^ 2
    rw [k1 x hx]; simp; /-> ⊢ (Polynomial.eval y (κ x) + (y - x) * Polynomial.eval y (Polynomial.derivative (κ x))) * (w x * Polynomial.eval y (κ x)) - (y - x) * Polynomial.eval y (κ x) * (w x * Polynomial.eval y (Polynomial.derivative (κ x))) = w x * Polynomial.eval y (κ x) ^ 2 -/ ring

lemma tangent_gap {w u b : ℝ} (h0 : 0 ≤ w) (h1 : w ≤ b) (h2 : w * Real.exp (-u) ≤ b) :
    |w * (Real.exp (-u) - 1 + u)| ≤ b * u ^ 2 ∧ |w * (u * (Real.exp (-u) - 1))| ≤ b * u ^ 2 := by
  have a1 := mul_le_mul_of_nonneg_left (Real.add_one_le_exp (-u)) h0
  --> a1 : w * (-u + 1) ≤ w * Real.exp (-u)
  have a2 := mul_le_mul_of_nonneg_right (Real.add_one_le_exp u) (Real.exp_pos (-u)).le
  --> a2 : (u + 1) * Real.exp (-u) ≤ Real.exp u * Real.exp (-u)
  rw [← Real.exp_add, add_neg_cancel, Real.exp_zero] at a2
  --> a2 : (u + 1) * Real.exp (-u) ≤ 1
  replace a2 := mul_le_mul_of_nonneg_left a2 h0
  --> a2 : w * ((u + 1) * Real.exp (-u)) ≤ w * 1
  have a3 : w * (u * (1 - Real.exp (-u))) ≤ b * u ^ 2 := by
    rcases le_total 0 u with h | h
    --> h : 0 ≤ u
    · linarith [mul_le_mul_of_nonneg_left a1 h, mul_le_mul_of_nonneg_left h1 (sq_nonneg u)]
    --> h : u ≤ 0
    · linarith [mul_le_mul_of_nonpos_left a2 h, mul_le_mul_of_nonneg_left h2 (sq_nonneg u)]
  simp only [abs_le]; /-> ⊢ (-(b * u ^ 2) ≤ w * (Real.exp (-u) - 1 + u) ∧ w * (Real.exp (-u) - 1 + u) ≤ b * u ^ 2) ∧ -(b * u ^ 2) ≤ w * (u * (Real.exp (-u) - 1)) ∧ w * (u * (Real.exp (-u) - 1)) ≤ b * u ^ 2 -/ refine ⟨⟨?_, ?_⟩, ?_, ?_⟩ <;> linarith

end Rotor
end

/-! ## The certificate of numerics.py -/
noncomputable section
namespace Rotor
open Finset hiding sigma
open Numerics hiding lam mult node

lemma pascal_eq (j k : ℕ) : pascal j k = j.choose k := by
  induction j generalizing k with
  | zero => rw [pascal]; cases k <;> simp
  | succ j ih => rw [pascal]; cases k <;> simp [ih, Nat.choose_succ_succ]

lemma stirling_eq (j k : ℕ) : stirling j k = (Lagrange.nodal (range j) node).coeff k := by
  induction j generalizing k with
  --> ⊢ stirling 0 k = (Lagrange.nodal (range 0) node).coeff k
  | zero => rw [stirling]; /-> ⊢ (if 0 = 0 then if k = 0 then 1 else 0 else (if k = 0 then 0 else stirling (0 - 1) (k - 1)) - Numerics.node (0 - 1) * stirling (0 - 1) k) = … -/ simp [Polynomial.coeff_one]
  | succ j ih =>
    --> ih : ∀ (k : ℕ), stirling j k = (Lagrange.nodal (range j) node).coeff k
    --> ⊢ stirling (j + 1) k = (Lagrange.nodal (range (j + 1)) node).coeff k
    rw [stirling, range_add_one, Lagrange.nodal_insert_eq_nodal notMem_range_self, show Numerics.node = node from rfl]
    --> ⊢ (if j + 1 = 0 then if k = 0 then 1 else 0 else (if k = 0 then 0 else stirling (j + 1 - 1) (k - 1)) - node (j + 1 - 1) * stirling (j + 1 - 1) k) = ((Polynomial.X - Polynomial.C (node j)) * Lagrange.nodal (range j) node).coeff k
    cases k <;> simp [ih, sub_mul]

def interp (n : ℕ) (q : ℝ) (v : ℕ → ℝ) (k : ℕ) : ℝ :=
  if k < n then (∑ i ∈ range (n - k), (if k + i < n then
    (∑ j ∈ range (k + i + 1), signed (k + i) j * (fun j => if j < n then v j else 0) (j + ((n - 1) / 2 - (k + i) / 2)))
      / Numerics.fact (k + i) else 0) * stirling (k + i) k) * q ^ k else 0

lemma interp_spec {N : ℕ} (coef : ℕ → ℝ) {f : ℕ → ℝ → ℝ} (hf : ∀ d, ∃ p : Polynomial ℝ, p.natDegree ≤ d ∧ ∀ x, f d x = p.eval x)
    {v : ℕ → ℝ} (hv : ∀ k : ℕ, v k = ∑ d ∈ range (N + 1), coef d * f d (k - ((N + 1 - 1) / 2 : ℕ))) (q y : ℝ) :
    ev (interp (N + 1) q v) (N + 1) y = ∑ d ∈ range (N + 1), coef d * f d (q * y) := by
  choose p h1 h2 using hf
  --> p : ℕ → Polynomial ℝ;  h1 : ∀ (d : ℕ), (p d).natDegree ≤ d
  --> h2 : ∀ (d : ℕ) (x : ℝ), f d x = Polynomial.eval x (p d)
  refine (newton stirling stirling_eq (∑ d ∈ range (N + 1), Polynomial.C (coef d) * p d) (n := N + 1) ?_
    (fun j => if j < N + 1 then v j else 0) (fun k hk => ?_)
    (fun k => if k < N + 1 then (∑ j ∈ range (k + 1), signed k j *
      (fun j => if j < N + 1 then v j else 0) (j + ((N + 1 - 1) / 2 - k / 2))) / Numerics.fact k else 0)
    (fun k hk => ?_) q (fun k hk => if_pos hk) y).trans ?_
  --> ⊢ (∑ d ∈ range (N + 1), Polynomial.C (coef d) * p d).natDegree < N + 1
  · exact Nat.lt_succ_of_le (Polynomial.natDegree_sum_le_of_forall_le _ _ fun d hd =>
      (Polynomial.natDegree_C_mul_le _ _).trans ((h1 d).trans (Nat.le_of_lt_succ (mem_range.1 hd))))
  --> k : ℕ;  hk : k < N + 1
  --> ⊢ (if k < N + 1 then v k else 0) = Polynomial.eval (↑k - ↑((N + 1 - 1) / 2)) (∑ d ∈ range (N + 1), Polynomial.C (coef d) * p d)
  · simp only [if_pos hk]; /-> ⊢ v k = Polynomial.eval (↑k - ↑((N + 1 - 1) / 2)) (∑ d ∈ range (N + 1), Polynomial.C (coef d) * p d) -/ simp [Polynomial.eval_finsetSum, hv, h2]
  --> k : ℕ;  hk : k < N + 1
  --> ⊢ (if k < N + 1 then (∑ j ∈ range (k + 1), signed k j * (fun j => if j < N + 1 then v j else 0) (j + ((N + 1 - 1) / 2 - k / 2))) / fact k else 0) = (∑ i ∈ range (k + 1), (-1) ^ (k - i) * ↑(k.choose i) * if i + ((N + 1 - 1) / 2 - k / 2) < N + 1 then v (i + ((N + 1 - 1) / 2 - k / 2)) else 0) * (1 / ↑k.factorial)
  · simp only [if_pos hk, signed, pascal_eq, Numerics.fact, mul_one_div, ← prod_range_add_one_eq_factorial, Nat.cast_prod, Nat.cast_succ]
  --> ⊢ Polynomial.eval (q * y) (∑ d ∈ range (N + 1), Polynomial.C (coef d) * p d) = …
  · simp [Polynomial.eval_finsetSum, h2]

lemma LV_poly (G μ c s : ℝ) (d : ℕ) : (∃ p : Polynomial ℝ, p.natDegree ≤ d ∧ ∀ x, Lp G μ (c + s * x) d = p.eval x) ∧
    ∃ p : Polynomial ℝ, p.natDegree ≤ d ∧ ∀ x, Vp G μ (c + s * x) 0 d = p.eval x := by
  induction d using Nat.strong_induction_on with | _ d ih =>
  --> ih : ∀ m < d, (∃ p, p.natDegree ≤ m ∧ ∀ (x : ℝ), Lp G μ (c + s * x) m = Polynomial.eval x p) ∧ ∃ p, p.natDegree ≤ m ∧ ∀ (x : ℝ), Vp G μ (c + s * x) 0 m = Polynomial.eval x p
  rcases d with _ | d
  --> ih : ∀ m < 0, (∃ p, p.natDegree ≤ m ∧ ∀ (x : ℝ), Lp G μ (c + s * x) m = Polynomial.eval x p) ∧ ∃ p, p.natDegree ≤ m ∧ ∀ (x : ℝ), Vp G μ (c + s * x) 0 m = Polynomial.eval x p
  --> ⊢ (∃ p, p.natDegree ≤ 0 ∧ ∀ (x : ℝ), Lp G μ (c + s * x) 0 = Polynomial.eval x p) ∧ ∃ p, p.natDegree ≤ 0 ∧ ∀ (x : ℝ), Vp G μ (c + s * x) 0 0 = Polynomial.eval x p
  · exact ⟨⟨1, by simp [Lp]⟩, 0, by simp [Vp]⟩
  --> ih : ∀ m < d + 1, …
  --> ⊢ (∃ p, p.natDegree ≤ d + 1 ∧ ∀ (x : ℝ), Lp G μ (c + s * x) (d + 1) = Polynomial.eval x p) ∧ ∃ p, p.natDegree ≤ d + 1 ∧ ∀ (x : ℝ), Vp G μ (c + s * x) 0 (d + 1) = Polynomial.eval x p
  obtain ⟨⟨a, a1, a2⟩, b, b1, b2⟩ := ih d (by omega)
  --> a : Polynomial ℝ;  a1 : a.natDegree ≤ d;  a2 : ∀ (x : ℝ), Lp G μ (c + s * x) d = Polynomial.eval x a
  --> b : Polynomial ℝ;  b1 : b.natDegree ≤ d;  b2 : ∀ (x : ℝ), Vp G μ (c + s * x) 0 d = Polynomial.eval x b
  obtain ⟨⟨a', a3, a4⟩, b', b3, b4⟩ := ih (d - 2) (by omega)
  --> a' : Polynomial ℝ;  a3 : a'.natDegree ≤ d - 2
  --> a4 : ∀ (x : ℝ), Lp G μ (c + s * x) (d - 2) = Polynomial.eval x a';  b' : Polynomial ℝ
  --> b3 : b'.natDegree ≤ d - 2;  b4 : ∀ (x : ℝ), Vp G μ (c + s * x) 0 (d - 2) = Polynomial.eval x b'
  have key : ∀ a b : Polynomial ℝ, a.natDegree ≤ d → b.natDegree ≤ d - 2 →
      (a * (Polynomial.C (-s) * Polynomial.X + Polynomial.C (lam (μ + d) - c))
        + Polynomial.C (d * (1 - d) * (G * G)) * b).natDegree ≤ d + 1 := fun a b ha hb =>
    Polynomial.natDegree_add_le_of_degree_le (Polynomial.natDegree_mul_le_of_le ha Polynomial.natDegree_linear_le)
      ((Polynomial.natDegree_C_mul_le _ _).trans (by omega))
  refine ⟨⟨_, key a a' a1 a3, fun x => ?_⟩, _, (Polynomial.natDegree_sub_le _ _).trans (max_le (key b b' b1 b3) (key a a' a1 a3)), fun x => ?_⟩
  --> x : ℝ
  --> ⊢ Lp G μ (c + s * x) (d + 1) = Polynomial.eval x (a * (Polynomial.C (-s) * Polynomial.X + Polynomial.C (lam (μ + ↑d) - c)) + Polynomial.C (↑d * (1 - ↑d) * (G * G)) * a')
  all_goals simp only [Vp, Lp, a2, a4, b2, b4, Polynomial.eval_add, Polynomial.eval_sub, Polynomial.eval_mul, Polynomial.eval_C,
    Polynomial.eval_X]; ring

lemma V_deriv (G μ E : ℝ) (d : ℕ) : ∃ l, HasDerivAt (fun E => Lp G μ E d) l E ∧ ∀ ζ, Vp G μ E ζ d = Vp G μ E 0 d - G * ζ * l := by
  induction d using Nat.strong_induction_on with | _ d ih =>
  --> ih : ∀ m < d, ∃ l, HasDerivAt (fun E => Lp G μ E m) l E ∧ ∀ (ζ : ℝ), Vp G μ E ζ m = Vp G μ E 0 m - G * ζ * l
  rcases d with _ | d
  --> ih : ∀ m < 0, ∃ l, HasDerivAt (fun E => Lp G μ E m) l E ∧ ∀ (ζ : ℝ), Vp G μ E ζ m = Vp G μ E 0 m - G * ζ * l
  --> ⊢ ∃ l, HasDerivAt (fun E => Lp G μ E 0) l E ∧ ∀ (ζ : ℝ), Vp G μ E ζ 0 = Vp G μ E 0 0 - G * ζ * l
  · exact ⟨0, by simpa only [Lp] using hasDerivAt_const E (1 : ℝ), by simp [Vp]⟩
  --> ih : ∀ m < d + 1, ∃ l, HasDerivAt (fun E => Lp G μ E m) l E ∧ ∀ (ζ : ℝ), Vp G μ E ζ m = Vp G μ E 0 m - G * ζ * l
  --> ⊢ ∃ l, HasDerivAt (fun E => Lp G μ E (d + 1)) l E ∧ ∀ (ζ : ℝ), Vp G μ E ζ (d + 1) = Vp G μ E 0 (d + 1) - G * ζ * l
  obtain ⟨a, a1, a2⟩ := ih d (by omega)
  --> a : ℝ;  a1 : HasDerivAt (fun E => Lp G μ E d) a E
  --> a2 : ∀ (ζ : ℝ), Vp G μ E ζ d = Vp G μ E 0 d - G * ζ * a
  obtain ⟨b, b1, b2⟩ := ih (d - 2) (by omega)
  --> b : ℝ;  b1 : HasDerivAt (fun E => Lp G μ E (d - 2)) b E
  --> b2 : ∀ (ζ : ℝ), Vp G μ E ζ (d - 2) = Vp G μ E 0 (d - 2) - G * ζ * b
  simp only [Lp, Vp]
  refine ⟨_, (((hasDerivAt_id' E).const_sub _).fun_mul a1).fun_add (b1.const_mul _), fun ζ => ?_⟩
  --> ζ : ℝ  ⊢ (long)
  rw [a2 ζ, b2 ζ]; ring

lemma rules_spec (μ c : ℝ) {r s : ℝ} (hr : 0 < r) (hs : 0 < s) (N : ℕ) (coef : ℕ → ℝ) (SL : ℝ → ℕ → ℝ → ℝ → ℝ → ℝ)
    (SV : ℝ → ℕ → ℝ → ℝ → ℝ → ℝ → ℝ → ℝ → ℝ) (PL PA PB : ℕ → ℝ)
    (hL : ∀ e d b0 b1 b2, SL e d b0 b1 b2 = if d = 0 then b0 + b1 + b2 else
      SL e (d - 1) (coef (d - 1) + b1 + (lam (μ + (d - 1 : ℕ)) - e) * b0) b2 (couple (d - 1) * b0))
    (hV : ∀ e d a0 a1 a2 b0 b1 b2, SV e d a0 a1 a2 b0 b1 b2 = if d = 0 then b0 + b1 + b2 else
      SV e (d - 1) (coef (d - 1) + a1 + (lam (μ + (d - 1 : ℕ)) - e) * a0) a2 (couple (d - 1) * a0)
        (b1 + (lam (μ + (d - 1 : ℕ)) - e) * (b0 - a0)) b2 (couple (d - 1) * (b0 - a0)))
    (eL : PL = interp (N + 1) (r / s) fun k => SL (c + s * (k - ((N + 1 - 1) / 2 : ℕ))) (N + 1) 0 0 0)
    (eA : PA = interp (N + 1) (r / s) fun k => SV (c + s * (k - ((N + 1 - 1) / 2 : ℕ))) (N + 1) 0 0 0 0 0 0)
    (eB : ∀ k < N + 1 - 1, PB k = -F / r * der PL k) (y ζ : ℝ) :
    ∑ d ∈ range (N + 1), coef d * Lp F μ (c + r * y) d = ev PL (N + 1) y ∧
    ∑ d ∈ range (N + 1), coef d * Vp F μ (c + r * y) ζ d = ev PA (N + 1) y + ζ * ev PB (N + 1 - 1) y := by
  have h1 : ∀ e d b0 b1 b2, SL e d b0 b1 b2 = ∑ k ∈ range d, coef k * Lp F μ e k +
      (b0 * Lp F μ e d + b1 * Lp F μ e (d - 1) + b2 * Lp F μ e (d - 2)) := fun e d => by
    --> e : ℝ;  d : ℕ
    --> ⊢ ∀ (b0 b1 b2 : ℝ), SL e d b0 b1 b2 = ∑ k ∈ range d, coef k * Lp F μ e k + (b0 * Lp F μ e d + b1 * Lp F μ e (d - 1) + b2 * Lp F μ e (d - 2))
    induction d with
    --> ⊢ ∀ (b0 b1 b2 : ℝ), SL e 0 b0 b1 b2 = ∑ k ∈ range 0, coef k * Lp F μ e k + (b0 * Lp F μ e 0 + b1 * Lp F μ e (0 - 1) + b2 * Lp F μ e (0 - 2))
    | zero => intros; rw [hL]; /-> ⊢ (if 0 = 0 then b0✝ + b1✝ + b2✝ else SL e (0 - 1) (coef (0 - 1) + b1✝ + (lam (μ + ↑(0 - 1)) - e) * b0✝) b2✝ (couple (0 - 1) * b0✝)) = ∑ k ∈ range 0, coef k * Lp F μ e k + (b0✝ * Lp F μ e 0 + b1✝ * Lp F μ e (0 - 1) + b2✝ * Lp F μ e (0 - 2)) -/ simp [Lp]
    | succ d ih =>
      --> ih : ∀ (b0 b1 b2 : ℝ), SL e d b0 b1 b2 = ∑ k ∈ range d, coef k * Lp F μ e k + (b0 * Lp F μ e d + b1 * Lp F μ e (d - 1) + b2 * Lp F μ e (d - 2))
      --> ⊢ ∀ (b0 b1 b2 : ℝ), SL e (d + 1) b0 b1 b2 = ∑ k ∈ range (d + 1), coef k * Lp F μ e k + (b0 * Lp F μ e (d + 1) + b1 * Lp F μ e (d + 1 - 1) + b2 * Lp F μ e (d + 1 - 2))
      intros; rw [hL, if_neg d.succ_ne_zero]
      --> ⊢ SL e (d + 1 - 1) (coef (d + 1 - 1) + b1✝ + (lam (μ + ↑(d + 1 - 1)) - e) * b0✝) b2✝ (couple (d + 1 - 1) * b0✝) = … + (b0✝ * Lp F μ e (d + 1) + b1✝ * Lp F μ e (d + 1 - 1) + b2✝ * Lp F μ e (d + 1 - 2))
      simp only [Nat.add_sub_cancel, ih, sum_range_succ, Lp, couple, FF, show d + 1 - 2 = d - 1 by omega]; /-> ⊢ ∑ k ∈ range d, coef k * Lp F μ e k + ((coef d + b1✝ + (lam (μ + ↑d) - e) * b0✝) * Lp F μ e d + b2✝ * Lp F μ e (d - 1) + ↑d * (1 - ↑d) * (F * F) * b0✝ * Lp F μ e (d - 2)) = ∑ k ∈ range d, coef k * Lp F μ e k + coef d * Lp F μ e d + (b0✝ * ((lam (μ + ↑d) - e) * Lp F μ e d + ↑d * (1 - ↑d) * (F * F) * Lp F μ e (d - 2)) + b1✝ * Lp F μ e d + b2✝ * Lp F μ e (d - 1)) -/ ring
  have h2 : ∀ e d a0 a1 a2 b0 b1 b2, SV e d a0 a1 a2 b0 b1 b2 = ∑ k ∈ range d, coef k * Vp F μ e 0 k +
      (a0 * Vp F μ e 0 d + a1 * Vp F μ e 0 (d - 1) + a2 * Vp F μ e 0 (d - 2)) +
      (b0 * Lp F μ e d + b1 * Lp F μ e (d - 1) + b2 * Lp F μ e (d - 2)) := fun e d => by
    --> e : ℝ;  d : ℕ
    --> ⊢ ∀ (a0 a1 a2 b0 b1 b2 : ℝ), SV e d a0 a1 a2 b0 b1 b2 = ∑ k ∈ range d, coef k * Vp F μ e 0 k + (a0 * Vp F μ e 0 d + a1 * Vp F μ e 0 (d - 1) + a2 * Vp F μ e 0 (d - 2)) + (b0 * Lp F μ e d + b1 * Lp F μ e (d - 1) + b2 * Lp F μ e (d - 2))
    induction d with
    --> ⊢ ∀ (a0 a1 a2 b0 b1 b2 : ℝ), SV e 0 a0 a1 a2 b0 b1 b2 = ∑ k ∈ range 0, coef k * Vp F μ e 0 k + (a0 * Vp F μ e 0 0 + a1 * Vp F μ e 0 (0 - 1) + a2 * Vp F μ e 0 (0 - 2)) + (b0 * Lp F μ e 0 + b1 * Lp F μ e (0 - 1) + b2 * Lp F μ e (0 - 2))
    | zero => intros; rw [hV]; /-> ⊢ (if 0 = 0 then b0✝ + b1✝ + b2✝ else SV e (0 - 1) (coef (0 - 1) + a1✝ + (lam (μ + ↑(0 - 1)) - e) * a0✝) a2✝ (couple (0 - 1) * a0✝) (b1✝ + (lam (μ + ↑(0 - 1)) - e) * (b0✝ - a0✝)) b2✝ (couple (0 - 1) * (b0✝ - a0✝))) = … + (a0✝ * Vp F μ e 0 0 + a1✝ * Vp F μ e 0 (0 - 1) + a2✝ * Vp F μ e 0 (0 - 2)) + (b0✝ * Lp F μ e 0 + b1✝ * Lp F μ e (0 - 1) + b2✝ * Lp F μ e (0 - 2)) -/ simp [Lp, Vp]
    | succ d ih =>
      --> ih : ∀ (a0 a1 a2 b0 b1 b2 : ℝ), SV e d a0 a1 a2 b0 b1 b2 = ∑ k ∈ range d, coef k * Vp F μ e 0 k + (a0 * Vp F μ e 0 d + a1 * Vp F μ e 0 (d - 1) + a2 * Vp F μ e 0 (d - 2)) + (b0 * Lp F μ e d + b1 * Lp F μ e (d - 1) + b2 * Lp F μ e (d - 2))
      --> ⊢ ∀ (a0 a1 a2 b0 b1 b2 : ℝ), SV e (d + 1) a0 a1 a2 b0 b1 b2 = ∑ k ∈ range (d + 1), coef k * Vp F μ e 0 k + (a0 * Vp F μ e 0 (d + 1) + a1 * Vp F μ e 0 (d + 1 - 1) + a2 * Vp F μ e 0 (d + 1 - 2)) + (b0 * Lp F μ e (d + 1) + b1 * Lp F μ e (d + 1 - 1) + b2 * Lp F μ e (d + 1 - 2))
      intros; rw [hV, if_neg d.succ_ne_zero]
      --> ⊢ SV e (d + 1 - 1) (coef (d + 1 - 1) + a1✝ + (lam (μ + ↑(d + 1 - 1)) - e) * a0✝) a2✝ (couple (d + 1 - 1) * a0✝) (b1✝ + (lam (μ + ↑(d + 1 - 1)) - e) * (b0✝ - a0✝)) b2✝ (couple (d + 1 - 1) * (b0✝ - a0✝)) = … + (a0✝ * Vp F μ e 0 (d + 1) + a1✝ * Vp F μ e 0 (d + 1 - 1) + a2✝ * Vp F μ e 0 (d + 1 - 2)) + (b0✝ * Lp F μ e (d + 1) + b1✝ * Lp F μ e (d + 1 - 1) + b2✝ * Lp F μ e (d + 1 - 2))
      simp only [Nat.add_sub_cancel, ih, sum_range_succ, Lp, Vp, couple, FF, show d + 1 - 2 = d - 1 by omega]; ring
  have h0 : ∀ y, s * (r / s * y) = r * y := fun y => by field_simp
  have h3 : ∀ y, ev PL (N + 1) y = ∑ d ∈ range (N + 1), coef d * Lp F μ (c + r * y) d := fun y => by
    --> ⊢ ev PL (N + 1) y = ∑ d ∈ range (N + 1), coef d * Lp F μ (c + r * y) d
    rw [eL, interp_spec coef (fun d => (LV_poly F μ c s d).1) (fun k => by simp [h1]), h0]
  refine ⟨(h3 y).symm, ?_⟩
  --> ⊢ ∑ d ∈ range (N + 1), coef d * Vp F μ (c + r * y) ζ d = ev PA (N + 1) y + ζ * ev PB (N + 1 - 1) y
  choose l l1 l2 using V_deriv F μ (c + r * y)
  --> l : ℕ → ℝ;  l1 : ∀ (d : ℕ), HasDerivAt (fun E => Lp F μ E d) (l d) (c + r * y)
  --> l2 : ∀ (d : ℕ) (ζ : ℝ), Vp F μ (c + r * y) ζ d = Vp F μ (c + r * y) 0 d - F * ζ * l d
  have h4 := HasDerivAt.fun_sum (u := range (N + 1)) fun d _ =>
    ((l1 d).comp y (((hasDerivAt_id' y).const_mul r).const_add c)).const_mul (coef d)
  --> h4 : HasDerivAt (fun y => ∑ i ∈ range (N + 1), coef i * ((fun E => Lp F μ E i) ∘ fun x => c + r * x) y) (∑ i ∈ range (N + 1), coef i * (l i * (r * 1))) y
  have h5 := ev_deriv PL (N + 1) y
  --> h5 : HasDerivAt (ev PL (N + 1)) (ev (der PL) (N + 1 - 1) y) y
  rw [funext h3] at h5
  --> h5 : HasDerivAt (fun x => ∑ d ∈ range (N + 1), coef d * Lp F μ (c + r * x) d) (ev (der PL) (N + 1 - 1) y) y
  have h6 : ev PB (N + 1 - 1) y = -F / r * ev (der PL) (N + 1 - 1) y := by
    rw [← ev_smul]; /-> ⊢ ev PB (N + 1 - 1) y = ev (fun k => -F / r * der PL k) (N + 1 - 1) y -/ exact sum_congr rfl fun k hk => by rw [eB k (mem_range.1 hk)]
  rw [eA, interp_spec coef (fun d => (LV_poly F μ c s d).2) (fun k => by simp [h2]), h0, h6, h5.unique h4, mul_sum, mul_sum,
    ← sum_add_distrib]
  --> ⊢ … = ∑ x ∈ range (N + 1), (coef x * Vp F μ (c + r * y) 0 x + ζ * (-F / r * (coef x * (l x * (r * 1)))))
  refine sum_congr rfl fun d _ => ?_
  --> d : ℕ;  x✝ : d ∈ range (N + 1)
  --> ⊢ coef d * Vp F μ (c + r * y) ζ d = coef d * Vp F μ (c + r * y) 0 d + ζ * (-F / r * (coef d * (l d * (r * 1))))
  rw [l2 d ζ]; field_simp; /-> ⊢ coef d * (Vp F μ (c + r * y) 0 d - F * ζ * l d) = coef d * (Vp F μ (c + r * y) 0 d + -(F * ζ * l d)) -/ ring

def Ex (b : ℕ) : ℕ → ℕ → ℝ
  | 0, d => if d = 0 then 1 else 0
  | k + 1, d => (lam (sideMu b + d) - cen ((b + 1) / 2)) * Ex b k d - (if d = 0 then 0 else Ex b k (d - 1)) + couple (d + 2) * Ex b k (d + 2)

lemma Ex_zero (b k d : ℕ) (h : k < d) : Ex b k d = 0 := by
  induction k generalizing d with
  --> h : 0 < d  ⊢ Ex b 0 d = 0
  | zero => exact if_neg h.ne'
  --> ih : ∀ (d : ℕ), k < d → Ex b k d = 0;  h : k + 1 < d  ⊢ Ex b (k + 1) d = 0
  | succ k ih => rw [Ex, ih _ (by omega), ih _ (by omega), ih _ (by omega)]; /-> ⊢ ((lam (sideMu b + ↑d) - cen ((b + 1) / 2)) * 0 - if d = 0 then 0 else 0) + couple (d + 2) * 0 = 0 -/ simp

lemma band_spec (hw : den ≠ 0) (b k j d n : ℕ) (h : d + 2 * j < polyLen ((b + 1) / 2) + 12) (hn : 3 * j < n) :
    ∑ r ∈ range n, band b j d r * Ex b k (d + 2 * j - r) = (den * den) ^ j * Ex b (k + j) d := by
  induction j generalizing d n with
  | zero =>
    --> h : d + 2 * 0 < polyLen ((b + 1) / 2) + 12;  hn : 3 * 0 < n
    --> ⊢ ∑ r ∈ range n, band b 0 d r * Ex b k (d + 2 * 0 - r) = (den * den) ^ 0 * Ex b (k + 0) d
    rw [sum_eq_single_of_mem 0 (mem_range.2 hn) fun r _ hr => by rw [band, if_neg (by omega), zero_mul], band, if_pos ⟨le_rfl, h⟩]; /-> ⊢ (if 0 = 0 then 1 else ((if 0 < 2 then 0 else den * den * (Numerics.lam (sideMu b + ↑d) - cen ((b + 1) / 2)) * band b (0 - 1) d (0 - 2)) - if 0 < 3 then 0 else if d = 0 then 0 else den * den * band b (0 - 1) (d - 1) (0 - 3)) + whole (d + 2) * band b (0 - 1) (d + 2) 0) * Ex b k (d + 2 * 0 - 0) = (den * den) ^ 0 * Ex b (k + 0) d -/ simp
  | succ j ih =>
    --> ih : ∀ (d n : ℕ), d + 2 * j < polyLen ((b + 1) / 2) + 12 → 3 * j < n → ∑ r ∈ range n, band b j d r * Ex b k (d + 2 * j - r) = (den * den) ^ j * Ex b (k + j) d
    --> h : d + 2 * (j + 1) < polyLen ((b + 1) / 2) + 12;  hn : 3 * (j + 1) < n
    --> ⊢ ∑ r ∈ range n, band b (j + 1) d r * Ex b k (d + 2 * (j + 1) - r) = (den * den) ^ (j + 1) * Ex b (k + (j + 1)) d
    have h0 : ∀ d r, 3 * j < r → band b j d r = 0 := fun d r hr => by rw [band, if_neg (by omega)]
    have h1 : ∀ r, band b (j + 1) d r = (if r < 2 then 0 else den * den * (lam (sideMu b + d) - cen ((b + 1) / 2)) * band b j d (r - 2))
        - (if r < 3 then 0 else if d = 0 then 0 else den * den * band b j (d - 1) (r - 3)) + whole (d + 2) * band b j (d + 2) r := fun r => by
      --> r : ℕ
      --> ⊢ band b (j + 1) d r = ((if r < 2 then 0 else den * den * (lam (sideMu b + ↑d) - cen ((b + 1) / 2)) * band b j d (r - 2)) - if r < 3 then 0 else if d = 0 then 0 else den * den * band b j (d - 1) (r - 3)) + whole (d + 2) * band b j (d + 2) r
      by_cases hr : r ≤ 3 * (j + 1)
      --> hr : r ≤ 3 * (j + 1)
      · rw [band, if_pos ⟨hr, h⟩, if_neg j.succ_ne_zero]; /-> ⊢ ((if r < 2 then 0 else den * den * (Numerics.lam (sideMu b + ↑d) - cen ((b + 1) / 2)) * band b (j + 1 - 1) d (r - 2)) - if r < 3 then 0 else if d = 0 then 0 else den * den * band b (j + 1 - 1) (d - 1) (r - 3)) + whole (d + 2) * band b (j + 1 - 1) (d + 2) r = … -/ rfl
      --> hr : ¬r ≤ 3 * (j + 1)
      · rw [band, if_neg (by omega), h0 _ _ (by omega), h0 _ _ (by omega), h0 _ _ (by omega)]; /-> ⊢ 0 = ((if r < 2 then 0 else … * 0) - if r < 3 then 0 else if d = 0 then 0 else den * den * 0) + whole (d + 2) * 0 -/ simp
    have shift : ∀ s ≤ n, ∀ f : ℕ → ℝ, ∑ r ∈ range n, (if r < s then 0 else f r) = ∑ r ∈ range (n - s), f (s + r) := fun s hs f => by
      --> s : ℕ;  hs : s ≤ n;  f : ℕ → ℝ
      --> ⊢ (∑ r ∈ range n, if r < s then 0 else f r) = ∑ r ∈ range (n - s), f (s + r)
      rw [← Nat.add_sub_cancel' hs, sum_range_add, sum_eq_zero fun r hr => if_pos (mem_range.1 hr)]; /-> ⊢ (0 + ∑ x ∈ range (n - s), if s + x < s then 0 else f (s + x)) = ∑ r ∈ range (s + (n - s) - s), f (s + r) -/ simp
    have h2 : (den * den) ^ (j + 1) * Ex b (k + (j + 1)) d =
        den * den * (lam (sideMu b + d) - cen ((b + 1) / 2)) * ((den * den) ^ j * Ex b (k + j) d)
        - (if d = 0 then 0 else den * den * ((den * den) ^ j * Ex b (k + j) (d - 1))) + whole (d + 2) * ((den * den) ^ j * Ex b (k + j) (d + 2)) := by
      rw [← add_assoc, Ex, whole, couple, FF, F, pow_succ]; split_ifs <;> field_simp; /-> h✝ : d = 0  ⊢ (den ^ 2) ^ j * (den ^ 2 * (… * Ex b (k + j) d - 0) + ↑(d + 2) * (1 - ↑(d + 2)) * num ^ 2 * Ex b (k + j) (d + 2)) = den ^ 2 * (den ^ 2) ^ j * (lam (sideMu b + ↑d) - cen ((b + 1) / 2)) * Ex b (k + j) d - 0 + (den ^ 2) ^ j * ↑(d + 2) * (1 - ↑(d + 2)) * num ^ 2 * Ex b (k + j) (d + 2) -/ ring
    rw [h2, ← ih d (n - 2) (by omega) (by omega), ← ih (d - 1) (n - 3) (by omega) (by omega), ← ih (d + 2) n (by omega) (by omega)]
    --> ⊢ … = (den * den * (lam (sideMu b + ↑d) - cen ((b + 1) / 2)) * ∑ r ∈ range (n - 2), band b j d r * Ex b k (d + 2 * j - r) - if d = 0 then 0 else den * den * ∑ r ∈ range (n - 3), band b j (d - 1) r * Ex b k (d - 1 + 2 * j - r)) + whole (d + 2) * ∑ r ∈ range n, band b j (d + 2) r * Ex b k (d + 2 + 2 * j - r)
    simp only [h1, add_mul, sub_mul _ (ite _ _ _), sum_add_distrib, sum_sub_distrib, ite_mul, zero_mul, mul_sum]
    rw [shift 2 (by omega), shift 3 (by omega)]
    refine congrArg₂ _ (congrArg₂ _ (sum_congr rfl fun r _ => ?_) ?_) (sum_congr rfl fun r _ => ?_)
    --> r : ℕ;  x✝ : r ∈ range (n - 2)
    --> ⊢ … * band b j d (2 + r - 2) * Ex b k (d + 2 * (j + 1) - (2 + r)) = den * den * (lam (sideMu b + ↑d) - cen ((b + 1) / 2)) * (band b j d r * Ex b k (d + 2 * j - r))
    · rw [Nat.add_sub_cancel_left, show d + 2 * (j + 1) - (2 + r) = d + 2 * j - r by omega]; /-> ⊢ … * band b j d r * Ex b k (d + 2 * j - r) = … -/ ring
    --> ⊢ (∑ r ∈ range (n - 3), if d = 0 then 0 else den * den * band b j (d - 1) (3 + r - 3) * Ex b k (d + 2 * (j + 1) - (3 + r))) = if d = 0 then 0 else ∑ i ∈ range (n - 3), den * den * (band b j (d - 1) i * Ex b k (d - 1 + 2 * j - i))
    · split_ifs
      --> h✝ : d = 0  ⊢ ∑ x ∈ range (n - 3), 0 = 0
      · simp
      --> h✝ : ¬d = 0
      --> ⊢ ∑ x ∈ range (n - 3), den * den * band b j (d - 1) (3 + x - 3) * Ex b k (d + 2 * (j + 1) - (3 + x)) = …
      · refine sum_congr rfl fun r _ => ?_
        --> r : ℕ;  x✝ : r ∈ range (n - 3)
        --> ⊢ den * den * band b j (d - 1) (3 + r - 3) * Ex b k (d + 2 * (j + 1) - (3 + r)) = den * den * (band b j (d - 1) r * Ex b k (d - 1 + 2 * j - r))
        rw [Nat.add_sub_cancel_left, show d + 2 * (j + 1) - (3 + r) = d - 1 + 2 * j - r by omega]; /-> ⊢ den * den * band b j (d - 1) r * Ex b k (d - 1 + 2 * j - r) = … -/ ring
    --> r : ℕ;  x✝ : r ∈ range n
    --> ⊢ whole (d + 2) * band b j (d + 2) r * Ex b k (d + 2 * (j + 1) - r) = whole (d + 2) * (band b j (d + 2) r * Ex b k (d + 2 + 2 * j - r))
    · rw [show d + 2 * (j + 1) = d + 2 + 2 * j by omega]; /-> ⊢ whole (d + 2) * band b j (d + 2) r * Ex b k (d + 2 + 2 * j - r) = … -/ ring

lemma expand_eq (hw : den ≠ 0) (b k d : ℕ) (hd : d ≤ k) (hk : k < polyLen ((b + 1) / 2)) : expand b k d = (den * den) ^ k * Ex b k d := by
  have h : ∀ q, 6 * q < polyLen ((b + 1) / 2) → ∀ d, giant b q d = (den * den) ^ (6 * q) * Ex b (6 * q) d := fun q hq => by
    --> q : ℕ;  hq : 6 * q < polyLen ((b + 1) / 2)
    --> ⊢ ∀ (d : ℕ), giant b q d = (den * den) ^ (6 * q) * Ex b (6 * q) d
    induction q with
    --> hq : 6 * 0 < polyLen ((b + 1) / 2)  ⊢ ∀ (d : ℕ), giant b 0 d = (den * den) ^ (6 * 0) * Ex b (6 * 0) d
    | zero => intro d; rw [giant]; /-> hd : d✝ ≤ k  ⊢ (if d ≤ 6 * 0 ∧ 6 * 0 < polyLen ((b + 1) / 2) then if 0 = 0 then 1 else ∑ u ∈ range 4, ∑ r ∈ range 5, band b 6 d (5 * u + r) * giant b (0 - 1) (d + 2 * 6 - (5 * u + r)) else 0) = … -/ simp [Ex, show 0 < polyLen ((b + 1) / 2) from hq]
    | succ q ih =>
      --> ih : 6 * q < polyLen ((b + 1) / 2) → ∀ (d : ℕ), giant b q d = (den * den) ^ (6 * q) * Ex b (6 * q) d
      --> hq : 6 * (q + 1) < polyLen ((b + 1) / 2)
      --> ⊢ ∀ (d : ℕ), giant b (q + 1) d = (den * den) ^ (6 * (q + 1)) * Ex b (6 * (q + 1)) d
      intro d
      --> hd : d✝ ≤ k
      by_cases h : d ≤ 6 * (q + 1)
      --> h : d ≤ 6 * (q + 1)
      · rw [giant, if_pos ⟨h, hq⟩, if_neg q.succ_ne_zero]
        --> ⊢ ∑ u ∈ range 4, ∑ r ∈ range 5, band b 6 d (5 * u + r) * giant b (q + 1 - 1) (d + 2 * 6 - (5 * u + r)) = …
        simp only [Nat.add_sub_cancel, ih (by omega), mul_left_comm (band ..), ← mul_sum]
        --> ⊢ (den * den) ^ (6 * q) * ∑ i ∈ range 4, ∑ i_1 ∈ range 5, band b 6 d (5 * i + i_1) * Ex b (6 * q) (d + 2 * 6 - (5 * i + i_1)) = …
        have e : ∀ f : ℕ → ℝ, ∑ u ∈ range 4, ∑ r ∈ range 5, f (5 * u + r) = ∑ r ∈ range 20, f r := fun f => by
          --> f : ℕ → ℝ  ⊢ ∑ u ∈ range 4, ∑ r ∈ range 5, f (5 * u + r) = ∑ r ∈ range 20, f r
          simp [sum_range_succ, add_assoc]
        rw [e fun r => band b 6 d r * Ex b (6 * q) (d + 2 * 6 - r), band_spec hw b (6 * q) 6 d _ (by omega) (by omega), ← mul_assoc, ← pow_add, Nat.mul_succ]
      --> h : ¬d ≤ 6 * (q + 1)
      · rw [giant, if_neg (by omega), Ex_zero _ _ _ (by omega), mul_zero]
  simp only [expand, h (k / 6) (by omega), mul_left_comm (band ..), ← mul_sum]
  --> ⊢ (den * den) ^ (6 * (k / 6)) * ∑ i ∈ range (3 * (k % 6) + 1), band b (k % 6) d i * Ex b (6 * (k / 6)) (d + 2 * (k % 6) - i) = (den * den) ^ k * Ex b k d
  rw [band_spec hw _ _ _ _ _ (by omega) (by omega), ← mul_assoc, ← pow_add, Nat.div_add_mod]

lemma Ex_spec (b : ℕ) (E : ℝ) (k : ℕ) :
    (E - cen ((b + 1) / 2)) ^ k = ∑ d ∈ range (k + 1), Ex b k d * Lp F (sideMu b + 0) E d := by
  induction k with
  --> ⊢ (E - cen ((b + 1) / 2)) ^ 0 = ∑ d ∈ range (0 + 1), Ex b 0 d * Lp F (sideMu b + 0) E d
  | zero => simp [Ex, Lp]
  | succ k ih =>
    --> ih : (E - cen ((b + 1) / 2)) ^ k = ∑ d ∈ range (k + 1), Ex b k d * Lp F (sideMu b + 0) E d
    --> ⊢ (E - cen ((b + 1) / 2)) ^ (k + 1) = ∑ d ∈ range (k + 1 + 1), Ex b (k + 1) d * Lp F (sideMu b + 0) E d
    have h0 := Ex_zero b k
    --> h0 : ∀ (d : ℕ), k < d → Ex b k d = 0
    set L := Lp F (sideMu b + 0) E with hL
    --> ⊢ (E - cen ((b + 1) / 2)) ^ (k + 1) = ∑ d ∈ range (k + 1 + 1), Ex b (k + 1) d * L d
    have h1 : ∑ d ∈ range (k + 1 + 1), Ex b (k + 1) d * L d = ∑ d ∈ range (k + 1 + 1),
        ((lam (sideMu b + d) - cen ((b + 1) / 2)) * Ex b k d * L d - (if d = 0 then 0 else Ex b k (d - 1)) * L d
          + couple (d + 2) * Ex b k (d + 2) * L d) := sum_congr rfl fun d _ => by
      --> d : ℕ;  x✝ : d ∈ range (k + 1 + 1)
      --> ⊢ Ex b (k + 1) d * L d = (lam (sideMu b + ↑d) - cen ((b + 1) / 2)) * Ex b k d * L d - (if d = 0 then 0 else Ex b k (d - 1)) * L d + couple (d + 2) * Ex b k (d + 2) * L d
      rw [Ex]; /-> ⊢ ((… - if d = 0 then 0 else Ex b k (d - 1)) + couple (d + 2) * Ex b k (d + 2)) * L d = (lam (sideMu b + ↑d) - cen ((b + 1) / 2)) * Ex b k d * L d - … + … -/ ring
    have h2 : ∑ d ∈ range (k + 1 + 1), couple (d + 2) * Ex b k (d + 2) * L d =
        ∑ d ∈ range (k + 1 + 1 + 1 + 1), couple d * Ex b k d * L (d - 2) := by
      rw [sum_range_succ' _ (k + 1 + 1 + 1), sum_range_succ' _ (k + 1 + 1)]
      --> ⊢ … = ∑ k_1 ∈ range (k + 1 + 1), couple (k_1 + 1 + 1) * Ex b k (k_1 + 1 + 1) * L (k_1 + 1 + 1 - 2) + couple (0 + 1) * Ex b k (0 + 1) * L (0 + 1 - 2) + couple 0 * Ex b k 0 * L (0 - 2)
      simp [show couple 0 = 0 by simp [couple], show couple 1 = 0 by simp [couple]]
    rw [h1, sum_add_distrib, sum_sub_distrib, h2, sum_range_succ' (fun d => (if d = 0 then 0 else Ex b k (d - 1)) * L d),
      sum_range_succ _ (k + 1 + 1 + 1), sum_range_succ _ (k + 1 + 1), sum_range_succ _ (k + 1), sum_range_succ _ (k + 1),
      h0 (k + 1) (by omega), h0 (k + 1 + 1) (by omega), h0 (k + 1 + 1 + 1) (by omega), pow_succ, ih]
    simp only [mul_zero, zero_mul, add_zero, if_true, Nat.succ_ne_zero, if_false, Nat.add_sub_cancel, sum_mul, ← sum_sub_distrib,
      ← sum_add_distrib]
    --> ⊢ ∑ i ∈ range (k + 1), Ex b k i * L i * (E - cen ((b + 1) / 2)) = ∑ x ∈ range (k + 1), ((lam (sideMu b + ↑x) - cen ((b + 1) / 2)) * Ex b k x * L x - Ex b k x * L (x + 1) + couple x * Ex b k x * L (x - 2))
    refine sum_congr rfl fun d _ => ?_
    --> d : ℕ;  x✝ : d ∈ range (k + 1)
    --> ⊢ Ex b k d * L d * (E - cen ((b + 1) / 2)) = (lam (sideMu b + ↑d) - cen ((b + 1) / 2)) * Ex b k d * L d - Ex b k d * L (d + 1) + couple d * Ex b k d * L (d - 2)
    simp only [hL, Lp, couple, FF, add_zero]; /-> ⊢ Ex b k d * Lp F (sideMu b) E d * (E - cen ((b + 1) / 2)) = … * Lp F (sideMu b) E d - Ex b k d * ((lam (sideMu b + ↑d) - E) * Lp F (sideMu b) E d + ↑d * (1 - ↑d) * (F * F) * Lp F (sideMu b) E (d - 2)) + ↑d * (1 - ↑d) * (F * F) * Ex b k d * Lp F (sideMu b) E (d - 2) -/ ring

/-- The energy, in the variable that maps the sector's window to [-1, 1]. -/
def yy (m : ℕ) (E : ℝ) : ℝ := (E - cen m) / rad m

structure Good (m : ℕ) : Prop where
  n_pos : 0 < deg m
  f_pos : 0 < filtLen m
  r_pos : 0 < rad m
  s_pos : 0 < step m
  monic : chi m (deg m) = 1
  bottom : cen m - rad m ≤ lam m - F
  n_le : deg m ≤ order m
  o_lt : order m < invLen m
  n_lt : 8 * deg m < invLen m
  p_le : polyLen m ≤ invLen m
  t_le : 2 * Numerics.slope m ≤ (8 * taylorLen m : ℕ)
  b_pos : 0 < beta
  F_pos : 0 < F
  g_pos : 0 < gamma
  ends : ∀ k < deg m + 1, 0 < ∑ i ∈ range (deg m + 1 - k), pascal (k + i) k * chi m (k + i) ∧
    0 < ∑ i ∈ range (deg m + 1 - k), pascal (k + i) k * ((-1) ^ (k + i + deg m) * chi m (k + i))
  cof : ∀ k < order m + 1 - deg m, 0 < cofactorShift m k
  unit : ∀ r < 2, nrm (fun i => unity m r i - if i = 0 then 1 else 0) (deg m) + eta m * nrm (unityRaw m r) (2 * deg m) ≤ 0.5

lemma good (h : Facts) {m} (hm : m < M) : Good m := by
  obtain ⟨h0, -, h1, -, h2, h3, h4, -⟩ := h
  --> h0 : 0 < F ∧ 0 < T ∧ 0 < theta ∧ theta ≤ 0.5 ∧ 0 < gamma
  --> h1 : ∀ m < M, 0 < deg m ∧ 0 < filtLen m ∧ 0 < rad m ∧ 0 < step m ∧ chi m (deg m) = 1 ∧ cen m - rad m ≤ Numerics.lam ↑m - F ∧ deg m ≤ order m ∧ order m < invLen m ∧ 8 * deg m < invLen m ∧ polyLen m ≤ invLen m ∧ 2 * Numerics.slope m ≤ ↑(8 * taylorLen m)
  --> h2 : ∀ m < M, ∀ k < deg m + 1, 0 < ∑ i ∈ range (deg m + 1 - k), pascal (k + i) k * chi m (k + i) ∧ 0 < ∑ i ∈ range (deg m + 1 - k), pascal (k + i) k * ((-1) ^ (k + i + deg m) * chi m (k + i))
  --> h3 : ∀ m < M, ∀ k < order m + 1 - deg m, 0 < cofactorShift m k
  --> h4 : ∀ m < M, ∀ r < 2, ∑ i ∈ range (deg m), |unity m r i - if i = 0 then 1 else 0| + eta m * ∑ i ∈ range (2 * deg m), |unityRaw m r i| ≤ 0.5
  obtain ⟨a1, a2, a3, a4, a5, a6, a7, a8, a9, a10, a11⟩ := h1 m hm
  --> a1 : 0 < deg m;  a2 : 0 < filtLen m;  a3 : 0 < rad m;  a4 : 0 < step m;  a5 : chi m (deg m) = 1
  --> a6 : cen m - rad m ≤ Numerics.lam ↑m - F;  a7 : deg m ≤ order m;  a8 : order m < invLen m
  --> a9 : 8 * deg m < invLen m;  a10 : polyLen m ≤ invLen m
  --> a11 : 2 * Numerics.slope m ≤ ↑(8 * taylorLen m)
  exact ⟨a1, a2, a3, a4, a5, a6, a7, a8, a9, a10, a11, one_div_pos.2 h0.2.1, h0.1, h0.2.2.2.2, h2 m hm, h3 m hm, h4 m hm⟩

structure Near (m : ℕ) (y : ℝ) : Prop extends Good m where
  le : |y| ≤ 1
  small : |ev (chi m) (deg m + 1) y| ≤ chiBound m

variable {m : ℕ} {y ζ : ℝ}

lemma Good.energy (g : Good m) (E : ℝ) : cen m + rad m * yy m E = E := by have := g.r_pos; unfold yy; field_simp; /-> this : 0 < rad m  ⊢ cen m + (E - cen m) = E -/ ring
lemma Good.slope_pos (g : Good m) : 0 < Numerics.slope m := mul_pos g.b_pos g.r_pos

lemma Good.null (g : Good m) (y ζ : ℝ) : Lp F m (cen m + rad m * y) (order m) = ev (nullL m) (order m + 1) y ∧
    Vp F m (cen m + rad m * y) ζ (order m) = ev (nullA m) (order m + 1) y + ζ * ev (nullB m) (order m + 1 - 1) y := by
  have := rules_spec m (cen m) g.r_pos g.s_pos (order m) (nullCoef m) (nullSumL m) (nullSumV m) (nullL m) (nullA m) (nullB m)
    (by intros; rw [nullSumL]; rfl) (by intros; rw [nullSumV]; rfl) rfl rfl (fun k hk => if_pos hk) y ζ
  --> this : ∑ d ∈ range (order m + 1), nullCoef m d * Lp F (↑m) (cen m + rad m * y) d = ev (nullL m) (order m + 1) y ∧ ∑ d ∈ range (order m + 1), nullCoef m d * Vp F (↑m) (cen m + rad m * y) ζ d = ev (nullA m) (order m + 1) y + ζ * ev (nullB m) (order m + 1 - 1) y
  simpa only [nullCoef, ite_mul, one_mul, zero_mul, sum_ite_eq', self_mem_range_succ, if_true] using this

lemma Good.chi_pos (g : Good m) (hy : 1 ≤ y) : 0 < ev (chi m) (deg m + 1) y := by
  have h := fun k hk => (g.ends k hk).1
  --> h : ∀ k < deg m + 1, 0 < ∑ i ∈ range (deg m + 1 - k), pascal (k + i) k * chi m (k + i)
  simp only [pascal_eq] at h
  --> h : ∀ k < deg m + 1, 0 < ∑ x ∈ range (deg m + 1 - k), ↑((k + x).choose k) * chi m (k + x)
  rw [← sub_add_cancel y 1, ev_shift]
  --> ⊢ 0 < ev (fun k => ∑ i ∈ range (deg m + 1 - k), ↑((k + i).choose k) * chi m (k + i)) (deg m + 1) (y - 1)
  exact (h 0 (by omega)).trans_le (ev_ge (by omega) h (by linarith))

lemma Good.root (g : Good m) (hy : ev (chi m) (deg m + 1) y = 0) : Near m y := by
  refine ⟨g, abs_le.2 ⟨not_lt.1 fun h1 => ?_, not_lt.1 fun h => (g.chi_pos h.le).ne' hy⟩, ?_⟩
  --> h1 : y < -1  ⊢ False
  · have h := fun k hk => (g.ends k hk).2
    --> h : ∀ k < deg m + 1, 0 < ∑ i ∈ range (deg m + 1 - k), pascal (k + i) k * ((-1) ^ (k + i + deg m) * chi m (k + i))
    simp only [pascal_eq] at h
    --> h : ∀ k < deg m + 1, 0 < ∑ x ∈ range (deg m + 1 - k), ↑((k + x).choose k) * ((-1) ^ (k + x + deg m) * chi m (k + x))
    have h2 := (h 0 (by omega)).trans_le (ev_ge (y := -y - 1) (by omega) h (by linarith))
    --> h2 : 0 < ev (fun k => ∑ x ∈ range (deg m + 1 - k), ↑((k + x).choose k) * ((-1) ^ (k + x + deg m) * chi m (k + x))) (deg m + 1) (-y - 1)
    rw [← ev_shift fun k => (-1) ^ (k + deg m) * chi m k, sub_add_cancel] at h2
    --> h2 : 0 < ev (fun k => (-1) ^ (k + deg m) * chi m k) (deg m + 1) (-y)
    refine h2.ne' (Eq.trans ?_ (mul_eq_zero_of_right ((-1) ^ deg m) hy))
    --> ⊢ ev (fun k => (-1) ^ (k + deg m) * chi m k) (deg m + 1) (-y) = (-1) ^ deg m * ev (chi m) (deg m + 1) y
    rw [← ev_smul]; refine sum_congr rfl fun k _ => ?_
    --> k : ℕ;  x✝ : k ∈ range (deg m + 1)
    --> ⊢ (fun k => (-1) ^ (k + deg m) * chi m k) k * (-y) ^ k = (fun k => (-1) ^ deg m * chi m k) k * y ^ k
    have : (-1 : ℝ) ^ k * (-y) ^ k = y ^ k := by rw [← mul_pow]; /-> ⊢ (-1 * -y) ^ k = y ^ k -/ simp
    rw [← this]; /-> ⊢ … = (fun k => (-1) ^ deg m * chi m k) k * ((-1) ^ k * (-y) ^ k) -/ ring
  --> ⊢ |ev (chi m) (deg m + 1) y| ≤ chiBound m
  · rw [hy, abs_zero]
    --> ⊢ 0 ≤ chiBound m
    have := g.F_pos
    --> this : 0 < F
    exact div_nonneg (add_nonneg (by unfold nullBound; positivity) (sum_nonneg fun _ _ => abs_nonneg _))
      (g.cof 0 (by have := g.n_le; omega)).le

lemma Good.near (g : Good m) (hy : |y| ≤ 1) (h : |Lp F m (cen m + rad m * y) (order m)| ≤ nullBound m) : Near m y := by
  refine ⟨g, hy, ?_⟩
  --> ⊢ |ev (chi m) (deg m + 1) y| ≤ chiBound m
  have hn := g.n_le
  --> hn : deg m ≤ order m
  rw [(g.null y 0).1] at h
  --> h : |ev (nullL m) (order m + 1) y| ≤ nullBound m
  have h1 := ev_le (fun k => nullL m k - conv (cofactor m) (order m + 1 - deg m) (chi m) (deg m + 1) k) (order m + 1) hy
  --> h1 : |ev (fun k => nullL m k - conv (cofactor m) (order m + 1 - deg m) (chi m) (deg m + 1) k) (order m + 1) y| ≤ nrm (fun k => nullL m k - conv (cofactor m) (order m + 1 - deg m) (chi m) (deg m + 1) k) (order m + 1)
  rw [ev_sub, ev_conv _ _ _ _ (by omega), abs_sub_comm] at h1
  --> h1 : |ev (cofactor m) (order m + 1 - deg m) y * ev (chi m) (deg m + 1) y - ev (nullL m) (order m + 1) y| ≤ …
  have h2 := abs_add_le' h h1
  --> h2 : |ev (nullL m) (order m + 1) y + (ev (cofactor m) (order m + 1 - deg m) y * ev (chi m) (deg m + 1) y - ev (nullL m) (order m + 1) y)| ≤ nullBound m + nrm (fun k => nullL m k - conv (cofactor m) (order m + 1 - deg m) (chi m) (deg m + 1) k) (order m + 1)
  rw [add_sub_cancel, abs_mul] at h2
  --> h2 : |…| * |ev (chi m) (deg m + 1) y| ≤ …
  have h3 : ev (cofactorShift m) (order m + 1 - deg m) (1 - y) = (-1) ^ deg m * ev (cofactor m) (order m + 1 - deg m) y := by
    conv_rhs => rw [show y = -(1 - y) + 1 by ring, ev_shift, ← ev_smul]
    --> ⊢ … = ev (fun k => (-1) ^ deg m * ∑ i ∈ range (order m + 1 - deg m - k), ↑((k + i).choose k) * cofactor m (k + i)) (order m + 1 - deg m) (-(1 - y))
    refine sum_congr rfl fun k _ => ?_
    --> k : ℕ;  x✝ : k ∈ range (order m + 1 - deg m)
    --> ⊢ cofactorShift m k * (1 - y) ^ k = … k * (-(1 - y)) ^ k
    simp only [cofactorShift, pascal_eq]; rw [neg_pow (1 - y), pow_add]; /-> ⊢ ((-1) ^ k * (-1) ^ deg m * ∑ x ∈ range (order m + 1 - deg m - k), ↑((k + x).choose k) * cofactor m (k + x)) * (1 - y) ^ k = ((-1) ^ deg m * ∑ x ∈ range (order m + 1 - deg m - k), ↑((k + x).choose k) * cofactor m (k + x)) * ((-1) ^ k * (1 - y) ^ k) -/ ring
  have h4 := (ev_ge (y := 1 - y) (by omega) g.cof (by linarith [abs_le.1 hy])).trans (le_abs_self _)
  --> h4 : cofactorShift m 0 ≤ |ev (cofactorShift m) (order m + 1 - deg m) (1 - y)|
  rw [h3, abs_mul, abs_neg_one_pow, one_mul] at h4
  --> h4 : cofactorShift m 0 ≤ |ev (cofactor m) (order m + 1 - deg m) y|
  exact (le_div_iff₀' (g.cof 0 (by omega))).2 ((mul_le_mul_of_nonneg_right h4 (abs_nonneg _)).trans h2)

lemma Near.red (h : Near m y) (a r : ℕ → ℝ) (la : ℕ) (hl : la ≤ invLen m) (e : r = red (chi m) (Numerics.inv m) (deg m) a la) :
    |ev a la y - ev r (deg m) y| ≤ eta m * nrm a la := e ▸ red_spec (Numerics.inv m) h.n_pos h.le h.small a hl

lemma Near.bound (h : Near m y) (a r : ℕ → ℝ) (la : ℕ) (hl : la ≤ invLen m) (e : r = Rotor.red (chi m) (Numerics.inv m) (deg m) a la) :
    |ev a la y| ≤ nrm r (deg m) + eta m * nrm a la :=
  abs_le_of (abs_add_le' (ev_le r (deg m) h.le) (h.red a r la hl e)) (by ring) rfl

lemma Good.part (g : Good m) (r : ℕ) : part m r = red (chiP m) (invP m) (deg m) (fun i => taylor m (8 * i + r)) (taylorLen m) := by
  have hs := g.slope_pos
  --> hs : 0 < Numerics.slope m
  have h0 : ∀ j n : ℕ, taylor m (j + n) * ∏ i ∈ range n, ((j : ℝ) + i + 1) = taylor m j * (-Numerics.slope m) ^ n := fun j n => by
    --> j n : ℕ  ⊢ taylor m (j + n) * ∏ i ∈ range n, (↑j + ↑i + 1) = taylor m j * (-Numerics.slope m) ^ n
    induction n with
    --> ⊢ taylor m (j + 0) * ∏ i ∈ range 0, (↑j + ↑i + 1) = taylor m j * (-Numerics.slope m) ^ 0
    | zero => simp
    | succ n ih =>
      --> ih : taylor m (j + n) * ∏ i ∈ range n, (↑j + ↑i + 1) = taylor m j * (-Numerics.slope m) ^ n
      --> ⊢ taylor m (j + (n + 1)) * ∏ i ∈ range (n + 1), (↑j + ↑i + 1) = taylor m j * (-Numerics.slope m) ^ (n + 1)
      rw [pow_succ, ← mul_assoc, ← ih, prod_range_succ]
      --> ⊢ taylor m (j + (n + 1)) * ((∏ x ∈ range n, (↑j + ↑x + 1)) * (↑j + ↑n + 1)) = (taylor m (j + n) * ∏ i ∈ range n, (↑j + ↑i + 1)) * -Numerics.slope m
      simp only [taylor, ← add_assoc, Nat.factorial_succ, pow_succ]; push_cast; /-> ⊢ Real.exp (-beta * cen m) * ((-Numerics.slope m) ^ (j + n) * -Numerics.slope m) / ((↑j + ↑n + 1) * ↑(j + n).factorial) * … = (Real.exp (-beta * cen m) * (-Numerics.slope m) ^ (j + n) / ↑(j + n).factorial * ∏ x ∈ range n, (↑j + ↑x + 1)) * -Numerics.slope m -/ field_simp
  have h1 : ∀ k i, taylor m (8 * i + r) * horner m r k i =
      Numerics.slope m ^ (8 * i) * Numerics.slope m ^ (8 * k) * ∑ j ∈ range i, taylor m (8 * j + r) * invP m (j + k) ∨
      taylorLen m + deg m < i + k := fun k i => by
    --> k i : ℕ
    --> ⊢ taylor m (8 * i + r) * horner m r k i = Numerics.slope m ^ (8 * i) * Numerics.slope m ^ (8 * k) * ∑ j ∈ range i, taylor m (8 * j + r) * invP m (j + k) ∨ taylorLen m + deg m < i + k
    induction i with
    --> ⊢ taylor m (8 * 0 + r) * horner m r k 0 = Numerics.slope m ^ (8 * 0) * Numerics.slope m ^ (8 * k) * ∑ j ∈ range 0, … ∨ taylorLen m + deg m < 0 + k
    | zero => left; rw [horner]; /-> ⊢ (taylor m (8 * 0 + r) * if 0 = 0 then 0 else (horner m r k (0 - 1) + lifted m (0 - 1 + k)) * octet (8 * (0 - 1) + r)) = … -/ simp
    | succ i ih =>
      --> ih : taylor m (8 * i + r) * horner m r k i = Numerics.slope m ^ (8 * i) * Numerics.slope m ^ (8 * k) * ∑ j ∈ range i, taylor m (8 * j + r) * invP m (j + k) ∨ taylorLen m + deg m < i + k
      --> ⊢ taylor m (8 * (i + 1) + r) * horner m r k (i + 1) = Numerics.slope m ^ (8 * (i + 1)) * Numerics.slope m ^ (8 * k) * ∑ j ∈ range (i + 1), … ∨ taylorLen m + deg m < i + 1 + k
      refine or_iff_not_imp_right.2 fun hi => ?_
      --> hi : ¬taylorLen m + deg m < i + 1 + k
      --> ⊢ taylor m (8 * (i + 1) + r) * horner m r k (i + 1) = Numerics.slope m ^ (8 * (i + 1)) * Numerics.slope m ^ (8 * k) * ∑ j ∈ range (i + 1), taylor m (8 * j + r) * invP m (j + k)
      have h2 := h0 (8 * i + r) 8
      --> h2 : taylor m (8 * i + r + 8) * ∏ i_1 ∈ range 8, (↑(8 * i + r) + ↑i_1 + 1) = taylor m (8 * i + r) * (-Numerics.slope m) ^ 8
      rw [horner, if_neg i.succ_ne_zero, Nat.add_sub_cancel, lifted, if_pos (by omega), sum_range_succ, octet,
        show 8 * (i + 1) + r = 8 * i + r + 8 by ring, mul_left_comm, h2]
      --> ⊢ (horner m r k i + Numerics.slope m ^ (8 * (i + k)) * invP m (i + k)) * (taylor m (8 * i + r) * (-Numerics.slope m) ^ 8) = … * (∑ x ∈ range i, taylor m (8 * x + r) * invP m (x + k) + taylor m (8 * i + r) * invP m (i + k))
      linear_combination Numerics.slope m ^ 8 * ih.resolve_right (by omega)
  funext k
  --> k : ℕ
  --> ⊢ Numerics.part m r k = red (chiP m) (invP m) (deg m) (fun i => taylor m (8 * i + r)) (taylorLen m) k
  refine if_congr Iff.rfl (sum_congr rfl fun i _ => congrArg _ (if_ctx_congr Iff.rfl (fun hi => ?_) fun _ => rfl)) rfl
  --> i : ℕ;  x✝ : i ∈ range (deg m - k);  hi : i < deg m
  --> ⊢ last m r * horner m r i (taylorLen m) / Numerics.slope m ^ (8 * i) = ∑ j ∈ range (taylorLen m), (fun i => taylor m (8 * i + r)) j * invP m (j + i)
  rw [Numerics.last, div_mul_eq_mul_div, (h1 _ _).resolve_right (by omega)]; /-> ⊢ (Numerics.slope m ^ (8 * taylorLen m) * Numerics.slope m ^ (8 * i) * ∑ j ∈ range (taylorLen m), taylor m (8 * j + r) * invP m (j + i)) / Numerics.slope m ^ (8 * taylorLen m) / Numerics.slope m ^ (8 * i) = … -/ field_simp

lemma Near.exp (h : Near m y) : |Real.exp (-beta * (cen m + rad m * y)) - ev (fall m) (deg m) y| ≤ expErr m ∧
    |Real.exp (-beta * (cen m + rad m * -y)) - ev (rise m) (deg m) y| ≤ expErr m := by
  have hs := h.slope_pos
  --> hs : 0 < Numerics.slope m
  have h1 : |ev (chiP m) (deg m + 1) (y ^ 8)| ≤ chiPBound m := by
    refine abs_le_of (h.bound (spread m) (spreadR m) (8 * deg m + 1) h.n_lt rfl) ?_ rfl
    --> ⊢ ev (chiP m) (deg m + 1) (y ^ 8) = ev (spread m) (8 * deg m + 1) y
    rw [ev, ev, sum_range_succ, sum_range_succ, sum_eight]
    --> ⊢ ∑ x ∈ range (deg m), chiP m x * (y ^ 8) ^ x + chiP m (deg m) * (y ^ 8) ^ deg m = ∑ r ∈ range 8, ∑ i ∈ range (deg m), spread m (8 * i + r) * y ^ (8 * i + r) + spread m (8 * deg m) * y ^ (8 * deg m)
    simp [spread, sum_range_succ, pow_mul]
  have key : ∀ u : ℝ, |u| ≤ 1 → u ^ 8 = y ^ 8 → |Real.exp (-beta * (cen m + rad m * u)) - ev (merged m) (8 * deg m) u| ≤
      2 * |taylor m (8 * taylorLen m)| + etaP m * (Real.exp (-beta * cen m) * Real.exp (Numerics.slope m)) := fun u hu e => by
    --> u : ℝ;  hu : |u| ≤ 1;  e : u ^ 8 = y ^ 8
    --> ⊢ |Real.exp (-beta * (cen m + rad m * u)) - ev (merged m) (8 * deg m) u| ≤ 2 * |taylor m (8 * taylorLen m)| + etaP m * (Real.exp (-beta * cen m) * Real.exp (Numerics.slope m))
    have hp : ∀ r : ℕ, |u ^ r| ≤ 1 := fun r => by rw [abs_pow]; /-> r : ℕ  ⊢ |u| ^ r ≤ 1 -/ exact pow_le_one₀ (abs_nonneg _) hu
    have h2 : |Real.exp (-beta * cen m) * Real.exp (-Numerics.slope m * u) - ev (taylor m) (8 * taylorLen m) u| ≤
        2 * |taylor m (8 * taylorLen m)| := taylor_spec _ _ hu (by rw [abs_neg, abs_of_pos hs]; /-> ⊢ 2 * Numerics.slope m ≤ ↑(8 * taylorLen m) -/ exact h.t_le)
    rw [← Real.exp_add, show -beta * cen m + -Numerics.slope m * u = -beta * (cen m + rad m * u) by unfold Numerics.slope; ring] at h2
    --> h2 : |Real.exp (-beta * (cen m + rad m * u)) - ev (taylor m) (8 * taylorLen m) u| ≤ 2 * |taylor m (8 * taylorLen m)|
    refine (abs_sub_le _ _ _).trans (add_le_add h2 ?_)
    --> ⊢ |ev (taylor m) (8 * taylorLen m) u - ev (merged m) (8 * deg m) u| ≤ …
    have h3 : nrm (taylor m) (8 * taylorLen m) ≤ Real.exp (-beta * cen m) * Real.exp (Numerics.slope m) := by
      refine le_trans (le_of_eq ?_) (mul_le_mul_of_nonneg_left (Real.sum_le_exp_of_nonneg hs.le (8 * taylorLen m)) (Real.exp_pos _).le)
      --> ⊢ nrm (taylor m) (8 * taylorLen m) = Real.exp (-beta * cen m) * ∑ i ∈ range (8 * taylorLen m), Numerics.slope m ^ i / ↑i.factorial
      simp [nrm, taylor, mul_sum, abs_div, abs_of_pos hs, mul_div_assoc]
    have h4 : 0 ≤ etaP m := by have := (abs_nonneg _).trans h1; unfold etaP; /-> this : 0 ≤ chiPBound m  ⊢ 0 ≤ ∑ k ∈ range (deg m), |(if k = 0 then 1 else 0) - ∑ i ∈ range (deg m - k), chiP m (k + i + 1) * invP m i| + ∑ k ∈ range (taylorLen m), (chiPBound m * |invP m k| + |∑ i ∈ range (deg m + 1), chiP m i * invP m (k + i)|) -/ positivity
    refine le_trans ?_ (mul_le_mul_of_nonneg_left h3 h4)
    --> ⊢ |ev (taylor m) (8 * taylorLen m) u - ev (merged m) (8 * deg m) u| ≤ etaP m * nrm (taylor m) (8 * taylorLen m)
    rw [ev_eight, ev_eight, nrm, sum_eight, mul_sum, ← sum_sub_distrib]
    --> ⊢ |∑ x ∈ range 8, (u ^ x * ev (fun i => taylor m (8 * i + x)) (taylorLen m) (u ^ 8) - u ^ x * ev (fun i => merged m (8 * i + x)) (deg m) (u ^ 8))| ≤ ∑ i ∈ range 8, etaP m * ∑ i_1 ∈ range (taylorLen m), |taylor m (8 * i_1 + i)|
    refine (abs_sum_le_sum_abs _ _).trans (sum_le_sum fun r hr => ?_)
    --> r : ℕ;  hr : r ∈ range 8
    --> ⊢ |u ^ r * ev (fun i => taylor m (8 * i + r)) (taylorLen m) (u ^ 8) - u ^ r * ev (fun i => merged m (8 * i + r)) (deg m) (u ^ 8)| ≤ etaP m * ∑ i ∈ range (taylorLen m), |taylor m (8 * i + r)|
    have h5 : (fun i => merged m (8 * i + r)) = Numerics.part m r := funext fun i => by
      --> i : ℕ  ⊢ merged m (8 * i + r) = part m r i
      have := mem_range.1 hr; /-> this : r < 8 -/ exact congrArg₂ (Numerics.part m) (by omega) (by omega)
    rw [h5, h.part, ← mul_sub]
    --> ⊢ |u ^ r * (… - ev (Rotor.red (chiP m) (invP m) (deg m) (fun i => taylor m (8 * i + r)) (taylorLen m)) (deg m) (u ^ 8))| ≤ …
    exact abs_le_of (abs_mul_le (hp r) (red_spec (invP m) h.n_pos (hp 8) (e ▸ h1) _ le_rfl)) rfl (one_mul _)
  refine ⟨(abs_sub_le _ _ _).trans (add_le_add (key y h.le rfl) (h.red (merged m) _ _ h.n_lt.le rfl)),
    (abs_sub_le _ _ _).trans (add_le_add (key (-y) (by simpa using h.le) (by ring)) ?_)⟩
  --> ⊢ |ev (merged m) (8 * deg m) (-y) - ev (rise m) (deg m) y| ≤ eta m * ∑ i ∈ range (8 * deg m), |merged m i|
  refine abs_le_of (h.red (mirrored m) (rise m) _ h.n_lt.le rfl) ?_ (by simp [nrm, mirrored])
  --> ⊢ ev (merged m) (8 * deg m) (-y) - ev (rise m) (deg m) y = ev (mirrored m) (8 * deg m) y - ev (rise m) (deg m) y
  exact congrArg (· - _) (sum_congr rfl fun k _ => by rw [mirrored, neg_pow y]; /-> k : ℕ;  x✝ : k ∈ range (8 * deg m)  ⊢ merged m k * ((-1) ^ k * y ^ k) = (-1) ^ k * merged m k * y ^ k -/ ring)

def quotientSize (m r : ℕ) (a : ℕ → ℝ) : ℝ :=
  2 * (nrm (red (chi m) (Numerics.inv m) (deg m) (conv (sigma m r) (deg m) a (deg m)) (2 * deg m)) (deg m)
    + eta m * nrm (conv (sigma m r) (deg m) a (deg m)) (2 * deg m))

lemma Near.div (h : Near m y) (r : ℕ) (hr : r < 2) (d : ℕ → ℝ) (e : d = Numerics.divisor m r) (a : ℕ → ℝ) {x b : ℝ}
    (hx : |ev d (deg m) y * x - ev a (deg m) y| ≤ b) : |x| ≤ quotientSize m r a + sigmaNorm m r * b := by
  have h1 := h.red (unityRaw m r) (unity m r) (2 * deg m) (by have := h.n_lt; omega) rfl
  --> h1 : |ev (unityRaw m r) (2 * deg m) y - ev (unity m r) (deg m) y| ≤ eta m * nrm (unityRaw m r) (2 * deg m)
  have h2 := (abs_add_le' (ev_le _ _ h.le) h1).trans (h.unit r hr)
  --> h2 : |ev (fun i => unity m r i - if i = 0 then 1 else 0) (deg m) y + (ev (unityRaw m r) (2 * deg m) y - ev (unity m r) (deg m) y)| ≤ 0.5
  have h3 : ev (unityRaw m r) (2 * deg m) y = _ := ev_conv (sigma m r) (deg m) (Numerics.divisor m r) (deg m) (by omega) y
  --> h3 : ev (unityRaw m r) (2 * deg m) y = ev (sigma m r) (deg m) y * ev (divisor m r) (deg m) y
  rw [ev_sub, ev_one h.n_pos, h3, ← e, ← abs_neg] at h2
  --> h2 : |(-(ev (unity m r) (deg m) y - 1 + (ev (sigma m r) (deg m) y * ev d (deg m) y - ev (unity m r) (deg m) y)))| ≤ 0.5
  have h5 := h.bound (conv (sigma m r) (deg m) a (deg m)) _ (2 * deg m) (by have := h.n_lt; omega) rfl
  --> h5 : |ev (conv (sigma m r) (deg m) a (deg m)) (2 * deg m) y| ≤ nrm (Rotor.red (chi m) (inv m) (deg m) (conv (sigma m r) (deg m) a (deg m)) (2 * deg m)) (deg m) + eta m * nrm (conv (sigma m r) (deg m) a (deg m)) (2 * deg m)
  rw [ev_conv _ _ _ _ (by omega)] at h5
  --> h5 : |ev (sigma m r) (deg m) y * ev a (deg m) y| ≤ …
  have h4 : |x| ≤ _ := abs_le_of (abs_add_le' h5 (abs_add_le' (abs_mul_le (ev_le (sigma m r) (deg m) h.le) hx)
    (abs_mul_le h2 (le_refl |x|)))) (by ring) rfl
  --> h4 : |x| ≤ nrm (Rotor.red (chi m) (inv m) (deg m) (conv (sigma m r) (deg m) a (deg m)) (2 * deg m)) (deg m) + eta m * nrm (conv (sigma m r) (deg m) a (deg m)) (2 * deg m) + (nrm (sigma m r) (deg m) * b + 0.5 * |x|)
  rw [quotientSize, show sigmaNorm m r = 2 * nrm (sigma m r) (deg m) from rfl]
  --> ⊢ |x| ≤ 2 * (nrm (Rotor.red (chi m) (inv m) (deg m) (conv (sigma m r) (deg m) a (deg m)) (2 * deg m)) (deg m) + eta m * nrm (conv (sigma m r) (deg m) a (deg m)) (2 * deg m)) + 2 * nrm (sigma m r) (deg m) * b
  linarith

lemma Near.pair (h : Near m y) (hζ : |ζ| ≤ 1) (a b ra rb : ℕ → ℝ) (N : ℕ) (hN : N < invLen m)
    (ea : ra = Rotor.red (chi m) (Numerics.inv m) (deg m) a (N + 1)) (eb : rb = Rotor.red (chi m) (Numerics.inv m) (deg m) b (N + 1 - 1)) :
    |ev a (N + 1) y + ζ * ev b (N + 1 - 1) y - (ev ra (deg m) y + ζ * ev rb (deg m) y)| ≤ eta m * (nrm a (N + 1) + nrm b (N + 1 - 1)) :=
  abs_le_of (abs_add_le' (h.red a ra _ hN ea) (abs_mul_le hζ (h.red b rb _ (by omega) eb))) (by ring) (by ring)

/-- A state in the window. -/
structure Low (m : ℕ) (y ζ : ℝ) : Prop extends Near m y where
  ζ_le : |ζ| ≤ 1
  zeta : |ev (nullRA m) (deg m) y + ζ * ev (nullRB m) (deg m) y| ≤ zetaErr m

lemma Good.low (g : Good m) (S : Moments F) {i} (hi : S.sec i = m) (hy : |yy m (S.E i)| ≤ 1) : Low m (yy m (S.E i)) (S.ζ i) := by
  have e := g.energy (S.E i)
  --> e : cen m + rad m * yy m (S.E i) = S.E i
  obtain ⟨h1, h2⟩ := S.null i (order m) (cen m + rad m) (by nlinarith [(abs_le.1 hy).2, g.r_pos])
  --> h1 : |Lp F (↑(S.sec i)) (S.E i) (order m)| ≤ nullSize F (S.sec i) (order m) (cen m + rad m)
  --> h2 : |Vp F (↑(S.sec i)) (S.E i) (S.ζ i) (order m)| ≤ ↑(order m) * nullSize F (S.sec i) (order m) (cen m + rad m)
  rw [hi, ← e] at h1 h2
  --> h1 : |Lp F (↑m) (cen m + rad m * yy m (S.E i)) (order m)| ≤ nullSize F m (order m) (cen m + rad m)
  --> h2 : |Vp F (↑m) (cen m + rad m * yy m (S.E i)) (S.ζ i) (order m)| ≤ ↑(order m) * nullSize F m (order m) (cen m + rad m)
  have h := g.near hy h1
  --> h : Near m (yy m (S.E i))
  have h3 := h.pair (S.ζ_le i) (nullA m) (nullB m) (nullRA m) (nullRB m) _ g.o_lt rfl rfl
  --> h3 : |ev (nullA m) (order m + 1) (yy m (S.E i)) + S.ζ i * ev (nullB m) (order m + 1 - 1) (yy m (S.E i)) - (ev (nullRA m) (deg m) (yy m (S.E i)) + S.ζ i * ev (nullRB m) (deg m) (yy m (S.E i)))| ≤ eta m * (nrm (nullA m) (order m + 1) + nrm (nullB m) (order m + 1 - 1))
  rw [← (g.null _ _).2, abs_sub_comm] at h3
  --> h3 : |… + … - Vp F (↑m) (cen m + rad m * yy m (S.E i)) (S.ζ i) (order m)| ≤ …
  exact ⟨h, S.ζ_le i, abs_le_of (abs_add_le' h2 h3) (by ring) rfl⟩

def ruleVal (j : ℕ) (y ζ : ℝ) : ℝ := ev (ruleA j) (jobLen j + 1) y + ζ * ev (ruleB j) (jobLen j + 1 - 1) y

def grow (m : ℕ) (y : ℝ) : ℝ := Real.exp (gamma * rad m / 4 * (y - 1))

lemma Good.beyond (g : Good m) (hy : 1 ≤ y) (a : ℕ → ℝ) (n : ℕ) :
    |ev a n y| ≤ (∑ k ∈ range n, |∑ i ∈ range (n - k), pascal (k + i) k * a (k + i)| * reach m k) * grow m y := by
  simp only [pascal_eq]; /-> ⊢ |ev a n y| ≤ (∑ x ∈ range n, |∑ x_1 ∈ range (n - x), ↑((x + x_1).choose x) * a (x + x_1)| * reach m x) * grow m y -/ exact ev_beyond a n (div_pos (mul_pos g.g_pos g.r_pos) four_pos) hy

lemma ruleVal_far (j) (g : Good (sec (j / 2))) (hy : 1 ≤ y) (hζ : |ζ| ≤ 1) : |ruleVal j y ζ| ≤ ruleFar j * grow (sec (j / 2)) y :=
  abs_le_of (abs_add_le' (g.beyond hy _ _) (abs_mul_le hζ (g.beyond hy _ _))) rfl (by rw [one_mul, ← add_mul]; /-> ⊢ (∑ k ∈ range (jobLen j + 1), |∑ i ∈ range (jobLen j + 1 - k), pascal (k + i) k * ruleA j (k + i)| * reach (sec (j / 2)) k + ∑ k ∈ range (jobLen j + 1 - 1), |∑ i ∈ range (jobLen j + 1 - 1 - k), pascal (k + i) k * ruleB j (k + i)| * reach (sec (j / 2)) k) * grow (sec (j / 2)) y = ruleFar j * grow (sec (j / 2)) y -/ rfl)

lemma Low.rule (h : Low m y ζ) (j) : |ruleVal j y ζ| ≤ ruleNorm j :=
  abs_le_of (abs_add_le' (ev_le _ _ h.le) (abs_mul_le h.ζ_le (ev_le _ _ h.le))) rfl (by rw [one_mul]; /-> ⊢ nrm (ruleA j) (jobLen j + 1) + nrm (ruleB j) (jobLen j + 1 - 1) = ruleNorm j -/ rfl)

lemma Low.flow {j p : ℕ} (hj : j / 2 = p) (h : Low (sec p) y ζ) (hl : polyLen (sec (mate p)) < invLen (sec p)) {o : ℝ}
    (ho : |o - ev (poly p 0) (polyLen (sec p)) y| ≤ nearErr p) :
    |o * (ev (nullRB (sec p)) (deg (sec p)) y * ruleVal j y ζ) - ev (flow j) (deg (sec p)) y| ≤ flowErr j := by
  subst hj
  --> h : Low (sec (j / 2)) y ζ;  hl : polyLen (sec (mate (j / 2))) < invLen (sec (j / 2))
  --> ho : |o - ev (poly (j / 2) 0) (polyLen (sec (j / 2))) y| ≤ nearErr (j / 2)
  --> ⊢ |o * (ev (nullRB (sec (j / 2))) (deg (sec (j / 2))) y * ruleVal j y ζ) - ev (Numerics.flow j) (deg (sec (j / 2))) y| ≤ flowErr j
  generalize hm : sec (j / 2) = m at *
  --> m : ℕ;  hm : sec (j / 2) = m;  h : Low m y ζ;  hl : polyLen (sec (mate (j / 2))) < invLen m
  --> ho : |o - ev (poly (j / 2) 0) (polyLen m) y| ≤ nearErr (j / 2)
  --> ⊢ |o * (ev (nullRB m) (deg m) y * ruleVal j y ζ) - ev (Numerics.flow j) (deg m) y| ≤ flowErr j
  obtain rfl : jobSec j = m := hm
  --> ⊢ |o * (ev (nullRB (jobSec j)) (deg (jobSec j)) y * ruleVal j y ζ) - ev (Numerics.flow j) (deg (jobSec j)) y| ≤ flowErr j
  have hn := h.n_lt
  --> hn : 8 * deg (jobSec j) < invLen (jobSec j)
  have h1 := abs_add_le' ho (h.red (poly (j / 2) 0) (damped (j / 2)) _ h.p_le rfl)
  --> h1 : |o - ev (poly (j / 2) 0) (polyLen (jobSec j)) y + (ev (poly (j / 2) 0) (polyLen (jobSec j)) y - ev (damped (j / 2)) (deg (jobSec j)) y)| ≤ nearErr (j / 2) + eta (jobSec j) * nrm (poly (j / 2) 0) (polyLen (jobSec j))
  have h2 := h.pair h.ζ_le (ruleA j) (ruleB j) (ruleRA j) (ruleRB j) (jobLen j) hl rfl rfl
  --> h2 : |ev (ruleA j) (jobLen j + 1) y + ζ * ev (ruleB j) (jobLen j + 1 - 1) y - (ev (ruleRA j) (deg (jobSec j)) y + ζ * ev (ruleRB j) (deg (jobSec j)) y)| ≤ eta (jobSec j) * (nrm (ruleA j) (jobLen j + 1) + nrm (ruleB j) (jobLen j + 1 - 1))
  have h3 := h.red (flowRaw j) (Numerics.flow j) (3 * deg (jobSec j)) (by omega) rfl
  --> h3 : |ev (flowRaw j) (3 * deg (jobSec j)) y - ev (Numerics.flow j) (deg (jobSec j)) y| ≤ eta (jobSec j) * nrm (flowRaw j) (3 * deg (jobSec j))
  have h4 : ev (flowRaw j) (3 * deg (jobSec j)) y = _ :=
    ev_conv (damped (j / 2)) (deg (jobSec j)) (cross j) (2 * deg (jobSec j)) (by omega) y
  --> h4 : ev (flowRaw j) (3 * deg (jobSec j)) y = ev (damped (j / 2)) (deg (jobSec j)) y * ev (cross j) (2 * deg (jobSec j)) y
  have h5 : cross j = fun k => conv (nullRB (jobSec j)) (deg (jobSec j)) (ruleRA j) (deg (jobSec j)) k
    - conv (nullRA (jobSec j)) (deg (jobSec j)) (ruleRB j) (deg (jobSec j)) k := rfl
  rw [h4, h5, ev_sub, ev_conv _ _ _ _ (by omega), ev_conv _ _ _ _ (by omega)] at h3
  --> h3 : |ev (damped (j / 2)) (deg (jobSec j)) y * (ev (nullRB (jobSec j)) (deg (jobSec j)) y * ev (ruleRA j) (deg (jobSec j)) y - ev (nullRA (jobSec j)) (deg (jobSec j)) y * ev (ruleRB j) (deg (jobSec j)) y) - …| ≤ …
  have b := fun a => ev_le a (deg (jobSec j)) h.le
  --> b : ∀ (a : ℕ → ℝ), |ev a (deg (jobSec j)) y| ≤ nrm a (deg (jobSec j))
  exact abs_le_of (abs_add_le' (abs_add_le' (abs_mul_le h1 (abs_mul_le (b (nullRB (jobSec j))) (h.rule j)))
    (abs_mul_le (b (damped (j / 2))) (abs_add_le' (abs_mul_le (b (ruleRB j)) h.zeta) (abs_mul_le (b (nullRB (jobSec j))) h2)))) h3)
    (by unfold ruleVal; ring) rfl

lemma Low.source (h : Low m y ζ) :
    |Real.exp (-beta * (cen m + rad m * y)) * (ev (nullRB m) (deg m) y * (ζ - center)) - ev (source m) (deg m) y| ≤ sourceErr m := by
  have h1 := h.red (sourceRaw m) (Numerics.source m) (2 * deg m) (by have := h.n_lt; omega) rfl
  --> h1 : |ev (sourceRaw m) (2 * deg m) y - ev (Numerics.source m) (deg m) y| ≤ eta m * nrm (sourceRaw m) (2 * deg m)
  have h2 : ev (sourceRaw m) (2 * deg m) y = _ :=
    ev_conv (fall m) (deg m) (fun k => -center * nullRB m k - nullRA m k) (deg m) (by omega) y
  --> h2 : ev (sourceRaw m) (2 * deg m) y = ev (fall m) (deg m) y * ev (fun k => -center * nullRB m k - nullRA m k) (deg m) y
  rw [h2, ev_sub, ev_smul] at h1
  --> h1 : |ev (fall m) (deg m) y * (-center * ev (nullRB m) (deg m) y - ev (nullRA m) (deg m) y) - ev (Numerics.source m) (deg m) y| ≤ …
  exact abs_le_of (abs_add_le' (abs_add_le' (abs_mul_le h.exp.1 (abs_mul_le (ev_le (nullRB m) (deg m) h.le)
    (abs_add_le' h.ζ_le (abs_neg center).le))) (abs_mul_le (ev_le (fall m) (deg m) h.le) h.zeta)) h1) (by ring) rfl

structure Fits (S : Moments F) (p : ℕ) (P : S.Probe) : Prop where
  up : P.up beta = fun i => ev (poly p 0) (polyLen (sec p)) (yy (sec p) (S.E i))
  gap : P.gap beta = fun i => ev (poly p 1) (polyLen (sec p)) (yy (sec p) (S.E i))
  near : ∀ i, Near (sec p) (yy (sec p) (S.E i)) → |Real.exp (-beta * S.E i) * P.own i - P.up beta i| ≤ nearErr p ∧
    |Real.exp (-beta * S.E i) * P.tilt beta i| ≤ nearErr p
  far : ∀ i, 1 ≤ yy (sec p) (S.E i) → |P.own i| + |P.tilt beta i| ≤ farNorm p * grow (sec p) (yy (sec p) (S.E i)) ^ 3

lemma probe_exists (S : Moments F) (p : ℕ) (g : Good (sec p)) (hε : 0 < least p)
    (hp : psd (deg (sec p)) fun a b => bez p (deg (sec p) - 1 - a) b - if a = 0 ∧ b = 0 then least p else 0) : ∃ P, Fits S p P := by
  have e0 : ∀ r, poly p r = conv (filtSq (sec p)) (2 * filtLen (sec p) - 1) (Numerics.inner p r) (2 * deg (sec p)) := fun _ => rfl
  have e1 : Numerics.inner p 0 = fun k => conv (der (chi (sec p))) (deg (sec p)) (rho p) (deg (sec p)) k
    - conv (chi (sec p)) (deg (sec p) + 1) (der (rho p)) (deg (sec p) - 1) k := funext fun _ => if_pos rfl
  have e2 : Numerics.inner p 1 = fun k => Numerics.slope (sec p) * conv (chi (sec p)) (deg (sec p) + 1) (rho p) (deg (sec p)) k :=
    funext fun _ => if_neg one_ne_zero
  have e3 : raisedRaw p = conv (rise (sec p)) (deg (sec p)) (rho p) (deg (sec p)) := rfl
  have e4 : raised p = red (chi (sec p)) (Numerics.inv (sec p)) (deg (sec p)) (raisedRaw p) (2 * deg (sec p)) := rfl
  have e5 : weightMax p = Real.exp (2 * beta * cen (sec p)) * (quotientSize (sec p) 0 (raised p) + sigmaNorm (sec p) 0 *
    (eta (sec p) * nrm (raisedRaw p) (2 * deg (sec p)) + expErr (sec p) * nrm (rho p) (deg (sec p)))) := rfl
  have e6 : nearErr p = filtNorm (sec p) * (Numerics.slope (sec p) * chiBound (sec p) * nrm (rho p) (deg (sec p)) + deg (sec p) * weightMax p *
    Real.exp (-beta * (cen (sec p) - rad (sec p))) * (Numerics.slope (sec p) * chiBound (sec p)) ^ 2) := rfl
  have e7 : farNorm p = weightMax p * filtFar (sec p) * dchiFar (sec p) * (dchiFar (sec p) + Numerics.slope (sec p) * chiFar (sec p)) := rfl
  obtain ⟨s, κ, w, hc, h1, h2⟩ := gauss (ρ := rho p) g.n_pos g.monic fun s hs =>
    hermite (M := bez p) g.n_pos g.monic hε (fun a ha b hb => by rw [bez, if_pos ⟨ha, hb⟩]) hp hs
  --> s : Finset ℝ;  κ : ℝ → Polynomial ℝ;  w : ℝ → ℝ;  hc : #s = deg (sec p)
  --> h1 : ∀ x ∈ s, 0 < w x ∧ w x * ev (der (chi (sec p))) (deg (sec p)) x = ev (rho p) (deg (sec p)) x ∧ ∀ (y : ℝ), ev (chi (sec p)) (deg (sec p) + 1) y = (y - x) * Polynomial.eval y (κ x)
  --> h2 : ∀ (y : ℝ), ev (rho p) (deg (sec p)) y = ∑ x ∈ s, w x * Polynomial.eval y (κ x) ∧ ev (der (chi (sec p))) (deg (sec p)) y = ∑ x ∈ s, Polynomial.eval y (κ x) ∧ ev (der (chi (sec p))) (deg (sec p)) y * ev (rho p) (deg (sec p)) y - ev (chi (sec p)) (deg (sec p) + 1) y * ev (der (rho p)) (deg (sec p) - 1) y = ∑ x ∈ s, w x * Polynomial.eval y (κ x) ^ 2
  suffices ∃ P : S.Probe, ∀ i, ∀ y, yy (sec p) (S.E i) = y → P.up beta i = ev (poly p 0) (polyLen (sec p)) y ∧
      P.gap beta i = ev (poly p 1) (polyLen (sec p)) y ∧
      (Near (sec p) y → |Real.exp (-beta * S.E i) * P.own i - P.up beta i| ≤ nearErr p ∧
        |Real.exp (-beta * S.E i) * P.tilt beta i| ≤ nearErr p) ∧
      (1 ≤ y → |P.own i| + |P.tilt beta i| ≤ farNorm p * grow (sec p) y ^ 3) by
    --> this : ∃ P, ∀ (i : S.σ) (y : ℝ), yy (sec p) (S.E i) = y → P.up beta i = ev (poly p 0) (polyLen (sec p)) y ∧ P.gap beta i = ev (poly p 1) (polyLen (sec p)) y ∧ (Near (sec p) y → |Real.exp (-beta * S.E i) * P.own i - P.up beta i| ≤ nearErr p ∧ |Real.exp (-beta * S.E i) * P.tilt beta i| ≤ nearErr p) ∧ (1 ≤ y → |P.own i| + |P.tilt beta i| ≤ farNorm p * grow (sec p) y ^ 3)
    obtain ⟨P, h⟩ := this
    --> P : S.Probe
    --> h : ∀ (i : S.σ) (y : ℝ), yy (sec p) (S.E i) = y → P.up beta i = ev (poly p 0) (polyLen (sec p)) y ∧ P.gap beta i = ev (poly p 1) (polyLen (sec p)) y ∧ (Near (sec p) y → |Real.exp (-beta * S.E i) * P.own i - P.up beta i| ≤ nearErr p ∧ |Real.exp (-beta * S.E i) * P.tilt beta i| ≤ nearErr p) ∧ (1 ≤ y → |P.own i| + |P.tilt beta i| ≤ farNorm p * grow (sec p) y ^ 3)
    exact ⟨P, funext fun i => (h i _ rfl).1, funext fun i => (h i _ rfl).2.1, fun i => (h i _ rfl).2.2.1, fun i => (h i _ rfl).2.2.2⟩
  clear hp
  generalize sec p = m at *
  --> m : ℕ;  g : Good m
  --> e0 : ∀ (r : ℕ), poly p r = conv (filtSq m) (2 * filtLen m - 1) (Numerics.inner p r) (2 * deg m)
  --> e1 : Numerics.inner p 0 = fun k => conv (der (chi m)) (deg m) (rho p) (deg m) k - conv (chi m) (deg m + 1) (der (rho p)) (deg m - 1) k
  --> e2 : Numerics.inner p 1 = fun k => Numerics.slope m * conv (chi m) (deg m + 1) (rho p) (deg m) k
  --> e3 : raisedRaw p = conv (rise m) (deg m) (rho p) (deg m)
  --> e4 : raised p = red (chi m) (inv m) (deg m) (raisedRaw p) (2 * deg m)
  --> e5 : weightMax p = Real.exp (2 * beta * cen m) * (quotientSize m 0 (raised p) + sigmaNorm m 0 * (eta m * nrm (raisedRaw p) (2 * deg m) + expErr m * nrm (rho p) (deg m)))
  --> e6 : nearErr p = filtNorm m * (Numerics.slope m * chiBound m * nrm (rho p) (deg m) + ↑(deg m) * weightMax p * Real.exp (-beta * (cen m - rad m)) * (Numerics.slope m * chiBound m) ^ 2)
  --> e7 : farNorm p = weightMax p * filtFar m * dchiFar m * (dchiFar m + Numerics.slope m * chiFar m)
  --> hc : #s = deg m
  --> h1 : ∀ x ∈ s, 0 < w x ∧ w x * ev (der (chi m)) (deg m) x = ev (rho p) (deg m) x ∧ ∀ (y : ℝ), ev (chi m) (deg m + 1) y = (y - x) * Polynomial.eval y (κ x)
  --> h2 : ∀ (y : ℝ), ev (rho p) (deg m) y = … ∧ ev (der (chi m)) (deg m) y = ∑ x ∈ s, Polynomial.eval y (κ x) ∧ ev (der (chi m)) (deg m) y * ev (rho p) (deg m) y - ev (chi m) (deg m + 1) y * ev (der (rho p)) (deg m - 1) y = …
  --> ⊢ ∃ P, ∀ (i : S.σ) (y : ℝ), yy m (S.E i) = y → P.up beta i = ev (poly p 0) (polyLen m) y ∧ P.gap beta i = ev (poly p 1) (polyLen m) y ∧ (Near m y → …) ∧ (1 ≤ y → |P.own i| + |P.tilt beta i| ≤ farNorm p * grow m y ^ 3)
  have hn := g.n_pos
  --> hn : 0 < deg m
  have hf := g.f_pos
  --> hf : 0 < filtLen m
  have hs := g.slope_pos
  --> hs : 0 < Numerics.slope m
  have node : ∀ x ∈ s, Near m x := fun x hx => g.root (by simp [(h1 x hx).2.2])
  have hw : ∀ x ∈ s, w x * Real.exp (beta * (cen m + rad m * x)) ≤ weightMax p := fun x hx => by
    --> x : ℝ;  hx : x ∈ s  ⊢ w x * Real.exp (beta * (cen m + rad m * x)) ≤ weightMax p
    have h := node x hx
    --> h : Near m x
    have h3 := h.red _ _ _ (by have := g.n_lt; omega) e4
    --> h3 : |ev (raisedRaw p) (2 * deg m) x - ev (raised p) (deg m) x| ≤ eta m * nrm (raisedRaw p) (2 * deg m)
    conv_lhs at h3 => rw [e3, ev_conv _ _ _ _ (by omega)]
    --> h3 : |ev (rise m) (deg m) x * ev (rho p) (deg m) x - ev (raised p) (deg m) x| ≤ …
    have h4 := h.div 0 two_pos (der (chi m)) (funext fun _ => (if_pos rfl).symm) (raised p) (x := w x * Real.exp (-beta * (cen m + rad m * -x)))
      (abs_le_of (abs_add_le' h3 (abs_mul_le h.exp.2 (ev_le (rho p) (deg m) h.le))) (by rw [← (h1 x hx).2.1]; ring) rfl)
    --> h4 : |w x * Real.exp (-beta * (cen m + rad m * -x))| ≤ quotientSize m 0 (raised p) + sigmaNorm m 0 * (eta m * nrm (raisedRaw p) (2 * deg m) + expErr m * nrm (rho p) (deg m))
    rw [e5]
    --> ⊢ … ≤ Real.exp (2 * beta * cen m) * (quotientSize m 0 (raised p) + sigmaNorm m 0 * (eta m * nrm (raisedRaw p) (2 * deg m) + expErr m * nrm (rho p) (deg m)))
    refine le_trans (le_of_eq ?_) (mul_le_mul_of_nonneg_left ((le_abs_self _).trans h4) (Real.exp_pos _).le)
    --> ⊢ … = Real.exp (2 * beta * cen m) * (w x * Real.exp (-beta * (cen m + rad m * -x)))
    rw [mul_left_comm, ← Real.exp_add]; congr 2; /-> ⊢ beta * (cen m + rad m * x) = 2 * beta * cen m + -beta * (cen m + rad m * -x) -/ ring
  have pby : S.PB fun i => yy m (S.E i) := (Moments.PB.E.sub (.const _)).mul (.const _)
  refine ⟨⟨s, fun x => cen m + rad m * x, fun x i => w x * Real.exp (beta * (cen m + rad m * x)) *
    (ev (filt m) (filtLen m) (yy m (S.E i)) ^ 2 * (κ x).eval (yy m (S.E i)) ^ 2), fun x hx i => by have := (h1 x hx).1; /-> x : ℝ;  hx : x ∈ s;  i : S.σ;  this : 0 < w x  ⊢ 0 ≤ w x * Real.exp (beta * (cen m + rad m * x)) * (ev (filt m) (filtLen m) (yy m (S.E i)) ^ 2 * Polynomial.eval (yy m (S.E i)) (κ x) ^ 2) -/ positivity,
    fun x => (Moments.PB.const _).mul (((Moments.PB.sum _ fun k _ => (Moments.PB.const _).mul (pby.pow k)).pow 2).mul
      ((pby.eval _).pow 2))⟩, fun i y hy => ?_⟩
  --> i : S.σ;  y : ℝ;  hy : yy m (S.E i) = y  ⊢ (long)
  have hE := g.energy (S.E i)
  --> hE : cen m + rad m * yy m (S.E i) = S.E i  ⊢ (long)
  simp only [Moments.Probe.own, Moments.Probe.up, Moments.Probe.gap, Moments.Probe.tilt, hy] at hE ⊢
  --> hE : cen m + rad m * y = S.E i  ⊢ (long)
  have hΦ : ev (filt m) (filtLen m) y ^ 2 = ev (filtSq m) (2 * filtLen m - 1) y :=
    (sq _).trans (ev_conv (filt m) (filtLen m) (filt m) (filtLen m) (by omega) y).symm
  have hu : ∀ x, beta * (S.E i - (cen m + rad m * x)) = Numerics.slope m * (y - x) := fun x => by rw [← hE, Numerics.slope]; /-> x : ℝ  ⊢ beta * (cen m + rad m * y - (cen m + rad m * x)) = beta * rad m * (y - x) -/ ring
  have hcancel : ∀ w t a : ℝ, w * Real.exp (beta * t) * a * Real.exp (-beta * t) = w * a := fun w t a => by
    --> h1 : ∀ x ∈ s, 0 < w✝ x ∧ w✝ x * ev (der (chi m)) (deg m) x = ev (rho p) (deg m) x ∧ …
    --> h2 : ∀ (y : ℝ), ev (rho p) (deg m) y = ∑ x ∈ s, w✝ x * Polynomial.eval y (κ x) ∧ … ∧ … = ∑ x ∈ s, w✝ x * Polynomial.eval y (κ x) ^ 2
    --> hw : ∀ x ∈ s, w✝ x * Real.exp (beta * (cen m + rad m * x)) ≤ weightMax p;  w t a : ℝ
    --> ⊢ w * Real.exp (beta * t) * a * Real.exp (-beta * t) = w * a
    rw [neg_mul, Real.exp_neg]; /-> ⊢ w * Real.exp (beta * t) * a * (Real.exp (beta * t))⁻¹ = w * a -/ field_simp
  simp only [hΦ, hu, hcancel]
  obtain ⟨r1, r2, r3⟩ := h2 y
  --> r1 : ev (rho p) (deg m) y = ∑ x ∈ s, w x * Polynomial.eval y (κ x)
  --> r2 : ev (der (chi m)) (deg m) y = ∑ x ∈ s, Polynomial.eval y (κ x)
  --> r3 : ev (der (chi m)) (deg m) y * ev (rho p) (deg m) y - ev (chi m) (deg m + 1) y * ev (der (rho p)) (deg m - 1) y = ∑ x ∈ s, w x * Polynomial.eval y (κ x) ^ 2
  --> ⊢ (long)
  have hl : 2 * filtLen m - 1 + 2 * deg m ≤ polyLen m + 1 := by unfold polyLen; /-> ⊢ 2 * filtLen m - 1 + 2 * deg m ≤ 2 * filtLen m - 2 + 2 * deg m + 1 -/ omega
  rw [e0, e0, ev_conv _ _ _ _ hl, ev_conv _ _ _ _ hl, e1, e2, ev_sub, ev_smul, ev_conv _ _ _ _ (by omega), ev_conv _ _ _ _ (by omega),
    ev_conv _ _ _ _ (by omega), r3]
  set Φ := ev (filtSq m) (2 * filtLen m - 1) y
  have hgap : ∑ x ∈ s, w x * (Φ * (κ x).eval y ^ 2) * (Numerics.slope m * (y - x)) =
      Φ * (Numerics.slope m * (ev (chi m) (deg m + 1) y * ev (rho p) (deg m) y)) := by
    simp only [r1, mul_sum]; /-> ⊢ … = ∑ i ∈ s, Φ * (Numerics.slope m * (ev (chi m) (deg m + 1) y * (w i * Polynomial.eval y (κ i)))) -/ exact sum_congr rfl fun x hx => by rw [(h1 x hx).2.2]; /-> x : ℝ;  hx : x ∈ s  ⊢ … = Φ * (Numerics.slope m * ((y - x) * Polynomial.eval y (κ x) * (w x * Polynomial.eval y (κ x)))) -/ ring
  refine ⟨by rw [mul_sum]; exact sum_congr rfl fun x _ => by ring, hgap, fun h => ?_, fun h => ?_⟩
  --> h : Near m y
  --> ⊢ |Real.exp (-beta * S.E i) * ∑ x ∈ s, w x * Real.exp (beta * (cen m + rad m * x)) * (Φ * Polynomial.eval y (κ x) ^ 2) - ∑ x ∈ s, w x * (Φ * Polynomial.eval y (κ x) ^ 2)| ≤ nearErr p ∧ |Real.exp (-beta * S.E i) * ∑ x ∈ s, w x * Real.exp (beta * (cen m + rad m * x)) * (Φ * Polynomial.eval y (κ x) ^ 2) * (Numerics.slope m * (y - x))| ≤ nearErr p
  · have hex : ∀ x, Real.exp (-(Numerics.slope m * (y - x))) = Real.exp (beta * (cen m + rad m * x)) * Real.exp (-beta * S.E i) :=
      fun x => by rw [← Real.exp_add, ← hu]; congr 1; /-> x : ℝ  ⊢ -(beta * (S.E i - (cen m + rad m * x))) = beta * (cen m + rad m * x) + -beta * S.E i -/ ring
    have top : ∀ x ∈ s, ∀ u, |u| ≤ 1 → w x * Real.exp (beta * (cen m + rad m * x)) * Real.exp (-beta * (cen m + rad m * u)) ≤
        weightMax p * Real.exp (-beta * (cen m - rad m)) := fun x hx u hu => by
      --> x : ℝ;  hx : x ∈ s;  u : ℝ;  hu : |u| ≤ 1
      --> ⊢ … * Real.exp (-beta * (cen m + rad m * u)) ≤ weightMax p * Real.exp (-beta * (cen m - rad m))
      have := (h1 x hx).1
      --> this : 0 < w x
      refine mul_le_mul_of_nonneg (hw x hx) (Real.exp_le_exp.2 ?_) (by positivity) (Real.exp_pos _).le
      --> ⊢ -beta * (cen m + rad m * u) ≤ -beta * (cen m - rad m)
      linarith [mul_le_mul_of_nonneg_left (abs_le.1 hu).1 (mul_pos g.b_pos g.r_pos).le]
    have h3 := fun x hx => tangent_gap (u := Numerics.slope m * (y - x)) (h1 x hx).1.le
      (le_trans (by simpa using (hcancel (w x) (cen m + rad m * x) 1).ge) (top x hx x (node x hx).le))
      (by rw [hex, ← mul_assoc, ← hE]; /-> x : ℝ;  hx : x ∈ s  ⊢ … * Real.exp (-beta * (cen m + rad m * y)) ≤ weightMax p * Real.exp (-beta * (cen m - rad m)) -/ exact top x hx y h.le)
    --> h3 : ∀ x ∈ s, |w x * (Real.exp (-(Numerics.slope m * (y - x))) - 1 + Numerics.slope m * (y - x))| ≤ weightMax p * Real.exp (-beta * (cen m - rad m)) * (Numerics.slope m * (y - x)) ^ 2 ∧ |w x * (Numerics.slope m * (y - x) * (Real.exp (-(Numerics.slope m * (y - x))) - 1))| ≤ weightMax p * Real.exp (-beta * (cen m - rad m)) * (Numerics.slope m * (y - x)) ^ 2
    have hAχ := abs_mul_le (abs_of_pos hs).le h.small
    --> hAχ : |Numerics.slope m * ev (chi m) (deg m + 1) y| ≤ Numerics.slope m * chiBound m
    have fin : ∀ t : ℝ → ℝ, (∀ x ∈ s, |t x| ≤ weightMax p * Real.exp (-beta * (cen m - rad m)) * (Numerics.slope m * (y - x)) ^ 2) →
        |∑ x ∈ s, (w x * (Φ * (κ x).eval y ^ 2) * (Numerics.slope m * (y - x)) + Φ * (t x * (κ x).eval y ^ 2))| ≤ nearErr p := fun t ht => by
      --> t : ℝ → ℝ
      --> ht : ∀ x ∈ s, |t x| ≤ weightMax p * Real.exp (-beta * (cen m - rad m)) * (Numerics.slope m * (y - x)) ^ 2
      --> ⊢ |∑ x ∈ s, (… * (Numerics.slope m * (y - x)) + Φ * (t x * Polynomial.eval y (κ x) ^ 2))| ≤ nearErr p
      have h4 : |∑ x ∈ s, t x * (κ x).eval y ^ 2| ≤
          ∑ x ∈ s, weightMax p * Real.exp (-beta * (cen m - rad m)) * (Numerics.slope m * chiBound m) ^ 2 :=
        (abs_sum_le_sum_abs _ _).trans (sum_le_sum fun x hx => by
          --> x : ℝ;  hx : x ∈ s
          --> ⊢ |t x * Polynomial.eval y (κ x) ^ 2| ≤ weightMax p * Real.exp (-beta * (cen m - rad m)) * (Numerics.slope m * chiBound m) ^ 2
          have h5 := pow_le_pow_left₀ (abs_nonneg _) hAχ 2
          --> h5 : |Numerics.slope m * ev (chi m) (deg m + 1) y| ^ 2 ≤ (Numerics.slope m * chiBound m) ^ 2
          rw [sq_abs, (h1 x hx).2.2] at h5
          --> h5 : (Numerics.slope m * ((y - x) * Polynomial.eval y (κ x))) ^ 2 ≤ (Numerics.slope m * chiBound m) ^ 2
          have := (h1 x hx).1
          --> this : 0 < w x
          exact (abs_mul_le (ht x hx) (abs_sq _).le).trans (le_trans (le_of_eq (by ring))
            (mul_le_mul_of_nonneg_left h5 (le_trans (by positivity) (top x hx y h.le)))))
      rw [sum_const, hc, nsmul_eq_mul] at h4
      --> h4 : … ≤ ↑(deg m) * (… * (Numerics.slope m * chiBound m) ^ 2)
      rw [sum_add_distrib, hgap, ← mul_sum, e6]
      --> ⊢ |Φ * (Numerics.slope m * (ev (chi m) (deg m + 1) y * ev (rho p) (deg m) y)) + Φ * ∑ i ∈ s, t i * Polynomial.eval y (κ i) ^ 2| ≤ filtNorm m * (Numerics.slope m * chiBound m * nrm (rho p) (deg m) + ↑(deg m) * weightMax p * Real.exp (-beta * (cen m - rad m)) * (Numerics.slope m * chiBound m) ^ 2)
      exact abs_le_of (abs_mul_le (show |Φ| ≤ filtNorm m from ev_le _ _ h.le)
        (abs_add_le' (abs_mul_le hAχ (ev_le (rho p) (deg m) h.le)) h4)) (by ring) (by ring)
    constructor
    --> ⊢ |Real.exp (-beta * S.E i) * ∑ x ∈ s, w x * Real.exp (beta * (cen m + rad m * x)) * (Φ * Polynomial.eval y (κ x) ^ 2) - ∑ x ∈ s, w x * (Φ * Polynomial.eval y (κ x) ^ 2)| ≤ nearErr p
    · rw [abs_sub_comm, mul_sum, ← sum_sub_distrib]
      --> ⊢ |∑ x ∈ s, (… - Real.exp (-beta * S.E i) * (w x * Real.exp (beta * (cen m + rad m * x)) * (Φ * Polynomial.eval y (κ x) ^ 2)))| ≤ nearErr p
      exact abs_le_of (fin _ fun x hx => (abs_neg _).le.trans (h3 x hx).1) (sum_congr rfl fun x _ => by rw [hex]; ring) rfl
    --> ⊢ |Real.exp (-beta * S.E i) * ∑ x ∈ s, w x * Real.exp (beta * (cen m + rad m * x)) * (Φ * Polynomial.eval y (κ x) ^ 2) * (Numerics.slope m * (y - x))| ≤ nearErr p
    · rw [mul_sum]
      --> ⊢ |∑ i_1 ∈ s, Real.exp (-beta * S.E i) * (w i_1 * Real.exp (beta * (cen m + rad m * i_1)) * (Φ * Polynomial.eval y (κ i_1) ^ 2) * (Numerics.slope m * (y - i_1)))| ≤ nearErr p
      exact abs_le_of (fin _ fun x hx => (h3 x hx).2) (sum_congr rfl fun x _ => by rw [hex]; ring) rfl
  --> h : 1 ≤ y
  --> ⊢ |∑ x ∈ s, w x * Real.exp (beta * (cen m + rad m * x)) * (Φ * Polynomial.eval y (κ x) ^ 2)| + |∑ x ∈ s, w x * Real.exp (beta * (cen m + rad m * x)) * (Φ * Polynomial.eval y (κ x) ^ 2) * (Numerics.slope m * (y - x))| ≤ farNorm p * grow m y ^ 3
  · have k0 : ∀ x ∈ s, 0 ≤ (κ x).eval y := fun x hx => by
      --> x : ℝ;  hx : x ∈ s  ⊢ 0 ≤ Polynomial.eval y (κ x)
      have := g.chi_pos h
      --> this : 0 < ev (chi m) (deg m + 1) y
      rw [(h1 x hx).2.2] at this
      --> this : 0 < (y - x) * Polynomial.eval y (κ x)
      exact (pos_of_mul_pos_right this (by linarith [(abs_le.1 (node x hx).le).2])).le
    have hd : _ ≤ dchiFar m * grow m y := (le_abs_self _).trans (g.beyond h (der (chi m)) (deg m))
    --> hd : ev (der (chi m)) (deg m) y ≤ dchiFar m * grow m y
    have hΦ' : |Φ| ≤ filtFar m * grow m y := g.beyond h _ _
    have hχ : _ ≤ chiFar m * grow m y := g.beyond h (chi m) (deg m + 1)
    --> hχ : |ev (chi m) (deg m + 1) y| ≤ chiFar m * grow m y
    rw [r2] at hd
    --> hd : ∑ x ∈ s, Polynomial.eval y (κ x) ≤ dchiFar m * grow m y
    have h3 : ∀ x ∈ s, |w x * Real.exp (beta * (cen m + rad m * x)) * Φ * (κ x).eval y| ≤
        weightMax p * (filtFar m * grow m y) * (κ x).eval y := fun x hx =>
      abs_mul_le (abs_mul_le ((abs_of_pos (mul_pos (h1 x hx).1 (Real.exp_pos _))).le.trans (hw x hx)) hΦ')
        (abs_of_nonneg (k0 x hx)).le
    obtain ⟨x0, hx0⟩ := card_pos.1 (hc ▸ hn)
    --> x0 : ℝ;  hx0 : x0 ∈ s
    have w0 : 0 ≤ weightMax p := (mul_pos (h1 x0 hx0).1 (Real.exp_pos _)).le.trans (hw x0 hx0)
    refine le_trans ?_ ((mul_le_mul_of_nonneg_left hd (mul_nonneg (mul_nonneg w0 ((abs_nonneg _).trans hΦ'))
      (add_nonneg ((sum_nonneg k0).trans hd) (mul_nonneg hs.le ((abs_nonneg _).trans hχ))))).trans (le_of_eq (by rw [e7]; /-> ⊢ weightMax p * (filtFar m * grow m y) * (dchiFar m * grow m y + Numerics.slope m * (chiFar m * grow m y)) * (dchiFar m * grow m y) = weightMax p * filtFar m * dchiFar m * (dchiFar m + Numerics.slope m * chiFar m) * grow m y ^ 3 -/ ring)))
    --> ⊢ … ≤ weightMax p * (filtFar m * grow m y) * (dchiFar m * grow m y + Numerics.slope m * (chiFar m * grow m y)) * ∑ x ∈ s, Polynomial.eval y (κ x)
    refine (add_le_add (abs_sum_le_sum_abs _ _) (abs_sum_le_sum_abs _ _)).trans ?_
    --> ⊢ ∑ i ∈ s, |w i * Real.exp (beta * (cen m + rad m * i)) * (Φ * Polynomial.eval y (κ i) ^ 2)| + ∑ i ∈ s, |w i * Real.exp (beta * (cen m + rad m * i)) * (Φ * Polynomial.eval y (κ i) ^ 2) * (Numerics.slope m * (y - i))| ≤ …
    rw [← sum_add_distrib, mul_sum]
    --> ⊢ ∑ x ∈ s, (|w x * Real.exp (beta * (cen m + rad m * x)) * (Φ * Polynomial.eval y (κ x) ^ 2)| + |w x * Real.exp (beta * (cen m + rad m * x)) * (Φ * Polynomial.eval y (κ x) ^ 2) * (Numerics.slope m * (y - x))|) ≤ ∑ i ∈ s, … * Polynomial.eval y (κ i)
    refine sum_le_sum fun x hx => ?_
    --> x : ℝ;  hx : x ∈ s  ⊢ … + … ≤ … * Polynomial.eval y (κ x)
    have h4 := (abs_of_nonneg (k0 x hx)).le.trans ((single_le_sum k0 hx).trans hd)
    --> h4 : |Polynomial.eval y (κ x)| ≤ dchiFar m * grow m y
    exact (add_le_add (abs_le_of (abs_mul_le (h3 x hx) h4) (by ring) rfl) (abs_le_of (abs_mul_le (h3 x hx)
      (abs_mul_le (abs_of_pos hs).le hχ)) (by rw [(h1 x hx).2.2]; ring) rfl)).trans (le_of_eq (by ring))

lemma mate_facts (p : ℕ) : mate p / 2 = p / 2 ∧ mate (mate p) = p ∧ (side (mate p) + 1) / 2 = sec (mate p) ∧
    Adj (sec p) (sec (mate p)) (sideMu (side (mate p)) - 1) := by
  have h : mate p / 2 = p / 2 := by unfold mate; /-> ⊢ (p + 1 - 2 * (p % 2)) / 2 = p / 2 -/ omega
  refine ⟨h, by unfold mate; omega, by unfold side sec; omega, ?_⟩
  --> ⊢ Adj (sec p) (sec (mate p)) (sideMu (side (mate p)) - 1)
  have h1 : side (mate p) / 2 = link (p / 2) := by rw [side, h]; /-> ⊢ (2 * link (p / 2) + mate p % 2) / 2 = link (p / 2) -/ omega
  have h2 : side (mate p) % 2 = 1 - p % 2 := by unfold side mate; /-> ⊢ (2 * link ((p + 1 - 2 * (p % 2)) / 2) + (p + 1 - 2 * (p % 2)) % 2) % 2 = 1 - p % 2 -/ omega
  have h3 : mate p % 2 = 1 - p % 2 := by unfold mate; /-> ⊢ (p + 1 - 2 * (p % 2)) % 2 = 1 - p % 2 -/ omega
  rw [sideMu, h1, h2, sec, sec, h, h3]
  --> ⊢ Adj (link (p / 2) + p % 2) (link (p / 2) + (1 - p % 2)) ((if 1 - p % 2 = 1 then ↑(link (p / 2)) + 1 else -↑(link (p / 2))) - 1)
  rcases Nat.mod_two_eq_zero_or_one p with e | e
  --> e : p % 2 = 0
  · left; /-> ⊢ link (p / 2) + (1 - p % 2) = link (p / 2) + p % 2 + 1 ∧ … - 1 = ↑(link (p / 2) + p % 2) -/ simp [e]
  --> e : p % 2 = 1
  · right; simp [e]; /-> ⊢ -↑(link (p / 2)) - 1 = -1 + -↑(link (p / 2)) -/ ring

lemma across_eq (S : Moments F) {j p r : ℕ} (hp : j / 2 = p) (hr : j % 2 = r) (g : Good (sec p)) {i} (hi : S.sec i = sec p) :
    S.across (sec p) (sec (mate p)) (fun i => ev (poly (mate p) r) (polyLen (sec (mate p))) (yy (sec (mate p)) (S.E i))) i =
      ruleVal j (yy (sec p) (S.E i)) (S.ζ i) := by
  subst hp hr
  --> g : Good (sec (j / 2));  hi : S.sec i = sec (j / 2)
  --> ⊢ S.across (sec (j / 2)) (sec (mate (j / 2))) (fun i => ev (poly (mate (j / 2)) (j % 2)) (polyLen (sec (mate (j / 2)))) (yy (sec (mate (j / 2))) (S.E i))) i = ruleVal j (yy (sec (j / 2)) (S.E i)) (S.ζ i)
  have hw : den ≠ 0 := (div_ne_zero_iff.1 g.F_pos.ne').2
  obtain ⟨-, -, hs, ha⟩ := mate_facts (j / 2)
  --> hs : (side (mate (j / 2)) + 1) / 2 = sec (mate (j / 2))
  --> ha : Adj (sec (j / 2)) (sec (mate (j / 2))) (sideMu (side (mate (j / 2))) - 1)
  have h1 := (rules_spec (sideMu (jobSide j) - 1) (cen (sec (j / 2))) g.r_pos g.s_pos (jobLen j) (ruleCoef j) (ruleSumL j) (ruleSumV j)
    (ruleL j) (ruleA j) (ruleB j) (by intros; rw [ruleSumL]; rfl) (by intros; rw [ruleSumV]; rfl) rfl rfl (fun k hk => if_pos hk)
    (yy (sec (j / 2)) (S.E i)) (S.ζ i)).2
  --> h1 : ∑ d ∈ range (jobLen j + 1), ruleCoef j d * Vp F (sideMu (jobSide j) - 1) (cen (sec (j / 2)) + rad (sec (j / 2)) * yy (sec (j / 2)) (S.E i)) (S.ζ i) d = ev (ruleA j) (jobLen j + 1) (yy (sec (j / 2)) (S.E i)) + S.ζ i * ev (ruleB j) (jobLen j + 1 - 1) (yy (sec (j / 2)) (S.E i))
  rw [ruleVal, ← h1, g.energy, sum_range_succ', show ruleCoef j 0 = 0 from if_pos rfl, zero_mul, add_zero]
  --> ⊢ … = ∑ k ∈ range (jobLen j), ruleCoef j (k + 1) * Vp F (sideMu (jobSide j) - 1) (S.E i) (S.ζ i) (k + 1)
  let c : ℕ → ℝ := fun d => ∑ k ∈ range (jobLen j - d), scaled j (d + k) * (den * den) ^ (d + k) * Ex (jobSide j) (d + k) d
  refine ((hasSum_sum (s := range (jobLen j)) fun d _ => (Moments.ker_rule ha hi d).mul_left (c d)).congr_fun fun i' => ?_).tsum_eq.trans
    (sum_congr rfl fun d _ => ?_)
  --> i' : S.σ
  --> ⊢ S.ker (sec (j / 2)) (sec (mate (j / 2))) i i' * … i' = ∑ i_1 ∈ range (jobLen j), c i_1 * (S.ker (sec (j / 2)) (sec (mate (j / 2))) i i' * Lp F (sideMu (side (mate (j / 2))) - 1 + 1) (S.E i') i_1)
  · simp only [mul_left_comm (c _), ← mul_sum]
    --> ⊢ … * ev (poly (mate (j / 2)) (j % 2)) (polyLen (sec (mate (j / 2)))) (yy (sec (mate (j / 2))) (S.E i')) = … * ∑ i ∈ range (jobLen j), c i * Lp F … (S.E i') i
    rw [ev_triangle fun k => scaled j k * (den * den) ^ k]
    --> ⊢ … = … * ∑ j_1 ∈ range (jobLen j), scaled j j_1 * (den * den) ^ j_1 * ∑ k ∈ range (j_1 + 1), Ex (jobSide j) j_1 k * Lp F … (S.E i') k
    refine congrArg _ (sum_congr rfl fun k hk => ?_)
    --> k : ℕ;  hk : k ∈ range (jobLen j)
    --> ⊢ poly (mate (j / 2)) (j % 2) k * yy (sec (mate (j / 2))) (S.E i') ^ k = scaled j k * (den * den) ^ k * ∑ k_1 ∈ range (k + 1), Ex (jobSide j) k k_1 * Lp F … (S.E i') k_1
    have h2 := Ex_spec (side (mate (j / 2))) (S.E i') k
    --> h2 : (S.E i' - cen ((side (mate (j / 2)) + 1) / 2)) ^ k = ∑ d ∈ range (k + 1), Ex (side (mate (j / 2))) k d * Lp F (sideMu (side (mate (j / 2))) + 0) (S.E i') d
    rw [add_zero, hs] at h2
    --> h2 : (S.E i' - cen (sec (mate (j / 2)))) ^ k = ∑ d ∈ range (k + 1), Ex (side (mate (j / 2))) k d * Lp F (sideMu (side (mate (j / 2)))) (S.E i') d
    rw [sub_add_cancel, jobSide, ← h2, scaled, unscale, yy, div_pow, mul_pow _ (rad _), ← div_div]
    --> ⊢ poly (mate (j / 2)) (j % 2) k * ((S.E i' - cen (sec (mate (j / 2)))) ^ k / rad (sec (mate (j / 2))) ^ k) = poly (mate (j / 2)) (j % 2) k * (1 / (den * den) ^ k / rad (sec (mate (j / 2))) ^ k) * (den * den) ^ k * (S.E i' - cen (sec (mate (j / 2)))) ^ k
    have := pow_ne_zero k (mul_ne_zero hw hw)
    --> this : (den * den) ^ k ≠ 0
    generalize (den * den) ^ k = w at this ⊢
    --> w : ℝ;  this : w ≠ 0
    --> ⊢ … = poly (mate (j / 2)) (j % 2) k * (1 / w / rad (sec (mate (j / 2))) ^ k) * w * …
    field_simp
  --> d : ℕ;  x✝ : d ∈ range (jobLen j)
  --> ⊢ c d * (Vp F (sideMu (side (mate (j / 2))) - 1) (S.E i) (S.ζ i) (d + 1) / (↑d + 1)) = ruleCoef j (d + 1) * Vp F (sideMu (jobSide j) - 1) (S.E i) (S.ζ i) (d + 1)
  · rw [ruleCoef, if_neg d.succ_ne_zero, Nat.add_sub_cancel, sum_congr rfl fun k hk => by
      --> k : ℕ;  hk : k ∈ range (jobLen j - d)  ⊢ scaled j (d + k) * expand (jobSide j) (d + k) d = ?m.426 k
      rw [expand_eq hw _ _ _ (by omega) (by rw [jobSide, hs]; have := mem_range.1 hk; unfold jobLen at this; /-> this : k < polyLen (sec (mate (j / 2))) - d  ⊢ d + k < polyLen (sec (mate (j / 2))) -/ omega)]]
    --> ⊢ … = (∑ k ∈ range (jobLen j - d), scaled j (d + k) * ((den * den) ^ (d + k) * Ex (jobSide j) (d + k) d)) / ↑(d + 1) * …
    simp only [c, jobSide, Nat.cast_succ, mul_assoc (scaled _ _)]; /-> ⊢ (∑ k ∈ range (jobLen j - d), scaled j (d + k) * ((den * den) ^ (d + k) * Ex (side (mate (j / 2))) (d + k) d)) * … = (∑ k ∈ range (jobLen j - d), scaled j (d + k) * ((den * den) ^ (d + k) * Ex (side (mate (j / 2))) (d + k) d)) / (↑d + 1) * Vp F (sideMu (side (mate (j / 2))) - 1) (S.E i) (S.ζ i) (d + 1) -/ ring

lemma cost_nonneg (m a b) : 0 ≤ cost m a b := by unfold cost; /-> ⊢ 0 ≤ |a| * Real.exp (theta * (cen m + rad m)) + |b| * Real.exp (-gamma * (cen m + rad m)) -/ positivity

lemma Good.cost (g : Good m) (hθ : 0 < theta) {E u a b : ℝ} (hE : lam m - F ≤ E) (h1 : |yy m E| ≤ 1 → |Real.exp (-beta * E) * u| ≤ a)
    (h2 : 1 ≤ yy m E → |u| ≤ b * Real.exp (gamma * rad m * (yy m E - 1))) : |u| ≤ cost m a b * Real.exp (gamma * E) := by
  have e := g.energy E
  --> e : cen m + rad m * yy m E = E
  have hr := g.r_pos
  --> hr : 0 < rad m
  rw [Numerics.cost, add_mul]
  --> ⊢ |u| ≤ |a| * Real.exp (theta * (cen m + rad m)) * Real.exp (gamma * E) + |b| * Real.exp (-gamma * (cen m + rad m)) * Real.exp (gamma * E)
  rcases le_total (yy m E) 1 with h | h
  --> h : yy m E ≤ 1
  · refine le_add_of_le_of_nonneg ?_ (by positivity)
    --> ⊢ |u| ≤ |a| * Real.exp (theta * (cen m + rad m)) * Real.exp (gamma * E)
    have h3 := (h1 (abs_le.2 ⟨by nlinarith [g.bottom], h⟩)).trans (le_abs_self _)
    --> h3 : |Real.exp (-beta * E) * u| ≤ |a|
    rw [mul_assoc, ← Real.exp_add]
    --> ⊢ |u| ≤ |a| * Real.exp (theta * (cen m + rad m) + gamma * E)
    refine abs_le_of (abs_mul_le h3 ((Real.abs_exp (beta * E)).le.trans (Real.exp_le_exp.2 ?_))) ?_ rfl
    --> ⊢ beta * E ≤ theta * (cen m + rad m) + gamma * E
    · have : E ≤ cen m + rad m := by nlinarith
      unfold gamma; /-> ⊢ beta * E ≤ theta * (cen m + rad m) + (beta - theta) * E -/ nlinarith
    --> ⊢ u = Real.exp (-beta * E) * u * Real.exp (beta * E)
    · rw [neg_mul, Real.exp_neg]; /-> ⊢ u = (Real.exp (beta * E))⁻¹ * u * Real.exp (beta * E) -/ field_simp
  --> h : 1 ≤ yy m E
  · refine le_add_of_nonneg_of_le (by positivity) ((h2 h).trans ?_)
    --> ⊢ b * Real.exp (gamma * rad m * (yy m E - 1)) ≤ |b| * Real.exp (-gamma * (cen m + rad m)) * Real.exp (gamma * E)
    rw [mul_assoc |b|, ← Real.exp_add]
    --> ⊢ b * Real.exp (gamma * rad m * (yy m E - 1)) ≤ |b| * Real.exp (-gamma * (cen m + rad m) + gamma * E)
    exact mul_le_mul (le_abs_self _) (le_of_eq (by congr 1; linear_combination gamma * e)) (Real.exp_pos _).le (abs_nonneg _)

theorem certified (h : Facts) (S : Moments F) : |S.mean (1 / T) - center| ≤ error := by
  have hg := fun m => good h (m := m)
  --> hg : ∀ m < M, Good m
  obtain ⟨⟨-, hT, hθ, hθ', hγ⟩, hlink, -, hlen, -, -, -, hpsd, -⟩ := h
  --> hT : 0 < T;  hθ : 0 < theta;  hθ' : theta ≤ 0.5;  hγ : 0 < gamma;  hlink : ∀ q < Q, link q + 1 < M
  --> hlen : ∀ p < 2 * Q, polyLen (sec (mate p)) < invLen (sec p)
  --> hpsd : ∀ p < 2 * Q, 0 < least p ∧ psd (deg (sec p)) fun a b => bez p (deg (sec p) - 1 - a) b - if a = 0 ∧ b = 0 then least p else 0
  have hβ : 0 < beta := one_div_pos.2 hT
  have hsec : ∀ p < 2 * Q, sec p < M := fun p hp => by have := hlink (p / 2) (by omega); unfold sec; /-> p : ℕ;  hp : p < 2 * Q;  this : link (p / 2) + 1 < M  ⊢ link (p / 2) + p % 2 < M -/ omega
  have hmate : ∀ p < 2 * Q, mate p < 2 * Q := fun p hp => by unfold mate; /-> p : ℕ;  hp : p < 2 * Q  ⊢ p + 1 - 2 * (p % 2) < 2 * Q -/ omega
  have : Nonempty S.Probe := ⟨⟨∅, id, fun _ _ => 0, by simp, fun _ => .const 0⟩⟩
  choose! P hP using fun p hp => probe_exists S p (hg _ (hsec p hp)) (hpsd p hp).1 (hpsd p hp).2
  --> P : ℕ → S.Probe;  hP : ∀ p < 2 * Q, Fits S p (P p)
  clear hpsd
  obtain ⟨U, hU⟩ : ∃ U : ℕ → S.σ → ℝ, ∀ p, U p = S.across (sec p) (sec (mate p)) ((P (mate p)).up beta) := ⟨_, fun _ => rfl⟩
  obtain ⟨V, hV⟩ : ∃ V : ℕ → S.σ → ℝ, ∀ p, V p = S.across (sec p) (sec (mate p)) ((P (mate p)).gap beta) := ⟨_, fun _ => rfl⟩
  have U0 : ∀ p i, S.sec i ≠ sec p → U p i = 0 := fun p i h => hU p ▸ Moments.across_zero h
  have V0 : ∀ p i, S.sec i ≠ sec p → V p i = 0 := fun p i h => hV p ▸ Moments.across_zero h
  have U1 : ∀ p < 2 * Q, ∀ i, S.sec i = sec p → U p i = ruleVal (2 * p) (yy (sec p) (S.E i)) (S.ζ i) := fun p hp i hi => by
    --> p : ℕ;  hp : p < 2 * Q;  i : S.σ;  hi : S.sec i = sec p
    --> ⊢ U p i = ruleVal (2 * p) (yy (sec p) (S.E i)) (S.ζ i)
    rw [hU, (hP _ (hmate p hp)).up]; /-> ⊢ S.across (sec p) (sec (mate p)) (fun i => ev (poly (mate p) 0) (polyLen (sec (mate p))) (yy (sec (mate p)) (S.E i))) i = … -/ exact across_eq S (by omega) (by omega) (hg _ (hsec p hp)) hi
  have V1 : ∀ p < 2 * Q, ∀ i, S.sec i = sec p → V p i = ruleVal (2 * p + 1) (yy (sec p) (S.E i)) (S.ζ i) := fun p hp i hi => by
    --> p : ℕ;  hp : p < 2 * Q;  i : S.σ;  hi : S.sec i = sec p
    --> ⊢ V p i = ruleVal (2 * p + 1) (yy (sec p) (S.E i)) (S.ζ i)
    rw [hV, (hP _ (hmate p hp)).gap]; /-> ⊢ S.across (sec p) (sec (mate p)) (fun i => ev (poly (mate p) 1) (polyLen (sec (mate p))) (yy (sec (mate p)) (S.E i))) i = … -/ exact across_eq S (by omega) (by omega) (hg _ (hsec p hp)) hi
  have far : ∀ p < 2 * Q, ∀ j i (u : ℝ), j / 2 = p → 1 ≤ yy (sec p) (S.E i) → u = (P p).own i ∨ u = (P p).tilt beta i →
      |u * ruleVal j (yy (sec p) (S.E i)) (S.ζ i)| ≤ farNorm p * ruleFar j * Real.exp (gamma * rad (sec p) * (yy (sec p) (S.E i) - 1)) := by
    intro p hp j i u hj hy hu
    --> p : ℕ;  hp : p < 2 * Q;  j : ℕ;  i : S.σ;  u : ℝ;  hj : j / 2 = p;  hy : 1 ≤ yy (sec p) (S.E i)
    --> hu : u = (P p).own i ∨ u = (P p).tilt beta i
    have h1 : |u| ≤ _ := le_trans (by rcases hu with rfl | rfl <;> simp) ((hP p hp).far i hy)
    --> h1 : |u| ≤ farNorm p * grow (sec p) (yy (sec p) (S.E i)) ^ 3
    subst hj
    --> hp : j / 2 < 2 * Q;  hy : 1 ≤ yy (sec (j / 2)) (S.E i)
    --> hu : u = (P (j / 2)).own i ∨ u = (P (j / 2)).tilt beta i
    --> h1 : |u| ≤ farNorm (j / 2) * grow (sec (j / 2)) (yy (sec (j / 2)) (S.E i)) ^ 3
    --> ⊢ |u * ruleVal j (yy (sec (j / 2)) (S.E i)) (S.ζ i)| ≤ farNorm (j / 2) * ruleFar j * Real.exp (gamma * rad (sec (j / 2)) * (yy (sec (j / 2)) (S.E i) - 1))
    refine abs_le_of (abs_mul_le h1 (ruleVal_far j (hg _ (hsec _ hp)) hy (S.ζ_le i))) rfl ?_
    --> ⊢ farNorm (j / 2) * grow (sec (j / 2)) (yy (sec (j / 2)) (S.E i)) ^ 3 * (ruleFar j * grow (sec (j / 2)) (yy (sec (j / 2)) (S.E i))) = …
    rw [mul_mul_mul_comm, ← pow_succ, grow, ← Real.exp_nat_mul]; congr 2; push_cast; /-> ⊢ 4 * (gamma * rad (sec (j / 2)) / 4 * (yy (sec (j / 2)) (S.E i) - 1)) = gamma * rad (sec (j / 2)) * (yy (sec (j / 2)) (S.E i) - 1) -/ ring
  have hsrc : ∀ i, |mult (S.sec i) * (S.ζ i - center)| ≤ mult (S.sec i) * (1 + |center|) := fun i =>
    abs_mul_le (abs_of_pos (one_pos.trans_le (Moments.one_le_mult _))).le ((abs_sub _ _).trans (by linarith [S.ζ_le i]))
  refine Moments.duality (β := beta) hθ (by linarith) hγ Q (fun p i => (P p).own i * U p i)
    (fun p i => (P p).own i * V p i - (P p).tilt beta i * U p i) orient (fun p => cost (sec p) (slackLow p) (slackHigh p))
    (residueCost + tailCost) center (fun p _ => ?_) (fun p _ => ?_) (fun q => ?_) (fun i => ?_) fun p hp i => ?_
  --> p : ℕ;  x✝ : p < 2 * Q
  --> ⊢ (S.PB fun i => (P p).own i * U p i) ∧ S.PB fun i => (P p).own i * V p i - (P p).tilt beta i * U p i
  · have a := fun v => (Moments.across_spec (S := S) (v := v) (mate_facts p).2.2.2)
    --> a : ∀ (v : S.σ → ℝ), S.PB v → (∀ (i : S.σ), HasSum (fun j => S.ker (sec p) (sec (mate p)) i j * v j) (S.across (sec p) (sec (mate p)) v i)) ∧ S.PB (S.across (sec p) (sec (mate p)) v)
    rw [hU, hV]
    --> ⊢ (S.PB fun i => (P p).own i * S.across (sec p) (sec (mate p)) ((P (mate p)).up beta) i) ∧ S.PB fun i => (P p).own i * S.across (sec p) (sec (mate p)) ((P (mate p)).gap beta) i - (P p).tilt beta i * S.across (sec p) (sec (mate p)) ((P (mate p)).up beta) i
    exact ⟨(P p).pb_own.mul (a _ ((P _).pb_up _)).2, ((P p).pb_own.mul (a _ ((P _).pb_gap _)).2).sub (((P p).pb_tilt _).mul (a _ ((P _).pb_up _)).2)⟩
  --> p : ℕ;  x✝ : p < 2 * Q
  --> ⊢ (S.av beta fun i => (P p).own i * U p i - ((P p).own i * V p i - (P p).tilt beta i * U p i)) ≤ S.av beta fun i => (P (p + 1 - 2 * (p % 2))).own i * U (p + 1 - 2 * (p % 2)) i
  · rw [show p + 1 - 2 * (p % 2) = mate p from rfl]
    --> ⊢ … ≤ S.av beta fun i => (P (mate p)).own i * U (mate p) i
    simp only [hU, hV, (mate_facts p).2.1]
    --> ⊢ (S.av beta fun i => (P p).own i * S.across (sec p) (sec (mate p)) ((P (mate p)).up beta) i - ((P p).own i * S.across (sec p) (sec (mate p)) ((P (mate p)).gap beta) i - (P p).tilt beta i * S.across (sec p) (sec (mate p)) ((P (mate p)).up beta) i)) ≤ S.av beta fun i => (P (mate p)).own i * S.across (sec (mate p)) (sec p) ((P p).up beta) i
    exact Moments.energy_entropy hβ (mate_facts p).2.2.2 (P p) (P (mate p))
  --> q : ℕ  ⊢ orient (2 * q) = 1 ∧ orient (2 * q + 1) = -1 ∨ orient (2 * q) = -1 ∧ orient (2 * q + 1) = 1
  · simp only [orient, show 2 * q / 2 = q by omega, show (2 * q + 1) / 2 = q by omega, pow_add, pow_mul]
    --> ⊢ ((-1) ^ 2) ^ q * (-1) ^ Numerics.flip q = 1 ∧ ((-1) ^ 2) ^ q * (-1) ^ 1 * (-1) ^ Numerics.flip q = -1 ∨ ((-1) ^ 2) ^ q * (-1) ^ Numerics.flip q = -1 ∧ ((-1) ^ 2) ^ q * (-1) ^ 1 * (-1) ^ Numerics.flip q = 1
    rcases neg_one_pow_eq_or ℝ (Numerics.flip q) with h | h <;> simp [h]
  --> i : S.σ
  --> ⊢ |mult (S.sec i) * (S.ζ i - center) + ∑ p ∈ range (2 * Q), orient p * ((P p).own i * U p i)| ≤ (residueCost + tailCost) * Real.exp ((beta - theta) * S.E i)
  · have t0 : 0 ≤ tailCost := by unfold tailCost; /-> ⊢ 0 ≤ 2 * (1 + |center|) * Real.exp (-gamma * (Numerics.lam ↑M - F)) -/ positivity
    have hs := hsrc i
    --> hs : |mult (S.sec i) * (S.ζ i - center)| ≤ mult (S.sec i) * (1 + |center|)
    have hl := S.low i
    --> hl : lam ↑(S.sec i) - F ≤ S.E i
    generalize hi : S.sec i = m at hs hl
    --> m : ℕ;  hi : S.sec i = m;  hs : |mult m * (S.ζ i - center)| ≤ mult m * (1 + |center|)
    --> hl : lam ↑m - F ≤ S.E i  ⊢ |mult m * (S.ζ i - center) + …| ≤ …
    change _ ≤ _ * Real.exp (gamma * _)
    --> ⊢ … ≤ (residueCost + tailCost) * Real.exp (gamma * S.E i)
    rcases lt_or_ge m M with hm | hm
    --> hm : m < M
    · have g := hg m hm
      --> g : Good m
      refine (g.cost (a := residueLow m) (b := residueHigh m) hθ hl (fun hy => ?_) fun hy => ?_).trans (mul_le_mul_of_nonneg_right
        (le_add_of_le_of_nonneg (single_le_sum (f := fun m => cost m (residueLow m) (residueHigh m)) (fun _ _ => cost_nonneg ..)
          (mem_range.2 hm)) t0) (Real.exp_pos _).le)
      --> hy : |yy m (S.E i)| ≤ 1
      --> ⊢ |Real.exp (-beta * S.E i) * (mult m * (S.ζ i - center) + …)| ≤ residueLow m
      · have h := g.low S hi hy
        --> h : Low m (yy m (S.E i)) (S.ζ i)
        have h1 := abs_mul_le (abs_of_pos (one_pos.trans_le (Moments.one_le_mult m))).le h.source
        --> h1 : |mult m * (Real.exp (-beta * (cen m + rad m * yy m (S.E i))) * (ev (nullRB m) (deg m) (yy m (S.E i)) * (S.ζ i - center)) - ev (source m) (deg m) (yy m (S.E i)))| ≤ mult m * sourceErr m
        rw [g.energy] at h1
        --> h1 : |mult m * (Real.exp (-beta * S.E i) * … - …)| ≤ mult m * sourceErr m
        have h2 : |∑ p ∈ range (2 * Q), (ev (nullRB m) (deg m) (yy m (S.E i)) * Real.exp (-beta * S.E i) * (orient p * ((P p).own i * U p i))
            - if sec p = m then orient p * ev (flow (2 * p)) (deg m) (yy m (S.E i)) else 0)| ≤
            ∑ p ∈ range (2 * Q), if sec p = m then flowErr (2 * p) else 0 := (abs_sum_le_sum_abs _ _).trans (sum_le_sum fun p hp => by
          --> p : ℕ;  hp : p ∈ range (2 * Q)
          --> ⊢ |ev (nullRB m) (deg m) (yy m (S.E i)) * Real.exp (-beta * S.E i) * (orient p * ((P p).own i * U p i)) - if sec p = m then orient p * ev (flow (2 * p)) (deg m) (yy m (S.E i)) else 0| ≤ if sec p = m then flowErr (2 * p) else 0
          rw [mem_range] at hp
          --> hp : p < 2 * Q
          split_ifs with e
          --> e : sec p = m  ⊢ |… - …| ≤ flowErr (2 * p)
          · subst e
            --> hi : S.sec i = sec p;  hs : |mult (sec p) * (S.ζ i - center)| ≤ mult (sec p) * (1 + |center|)
            --> hl : lam ↑(sec p) - F ≤ S.E i;  hm : sec p < M;  g : Good (sec p);  hy : |yy (sec p) (S.E i)| ≤ 1
            --> h : Low (sec p) (yy (sec p) (S.E i)) (S.ζ i)
            --> h1 : |mult (sec p) * (Real.exp (-beta * S.E i) * (ev (nullRB (sec p)) (deg (sec p)) (yy (sec p) (S.E i)) * (S.ζ i - center)) - ev (source (sec p)) (deg (sec p)) (yy (sec p) (S.E i)))| ≤ mult (sec p) * sourceErr (sec p)
            --> ⊢ |ev (nullRB (sec p)) (deg (sec p)) (yy (sec p) (S.E i)) * Real.exp (-beta * S.E i) * (orient p * ((P p).own i * U p i)) - orient p * ev (flow (2 * p)) (deg (sec p)) (yy (sec p) (S.E i))| ≤ flowErr (2 * p)
            have h3 := ((hP p hp).near i h.toNear).1
            --> h3 : |Real.exp (-beta * S.E i) * (P p).own i - (P p).up beta i| ≤ nearErr p
            rw [(hP p hp).up] at h3
            --> h3 : |… - (fun i => ev (poly p 0) (polyLen (sec p)) (yy (sec p) (S.E i))) i| ≤ nearErr p
            rw [U1 p hp i hi]
            --> ⊢ |… * (orient p * ((P p).own i * ruleVal (2 * p) (yy (sec p) (S.E i)) (S.ζ i))) - …| ≤ flowErr (2 * p)
            exact abs_le_of (abs_mul_le (show |orient p| ≤ 1 from (abs_neg_one_pow _).le)
              (h.flow (j := 2 * p) (by omega) (hlen p hp) h3)) (by ring) (one_mul _)
          --> e : ¬sec p = m
          --> ⊢ |ev (nullRB m) (deg m) (yy m (S.E i)) * Real.exp (-beta * S.E i) * (orient p * ((P p).own i * U p i)) - 0| ≤ 0
          · simp [U0 p i (by omega)])
        have h3 : ∀ y, ev (residue m) (deg m) y = mult m * ev (source m) (deg m) y +
            ∑ p ∈ range (2 * Q), if sec p = m then orient p * ev (flow (2 * p)) (deg m) y else 0 := fun y => by
          --> y : ℝ
          --> ⊢ ev (residue m) (deg m) y = mult m * ev (source m) (deg m) y + ∑ p ∈ range (2 * Q), if sec p = m then orient p * ev (flow (2 * p)) (deg m) y else 0
          rw [← ev_smul]; refine ev_add.trans (congrArg _ ?_)
          --> ⊢ ev (fun k => ∑ p ∈ range (2 * Q), if sec p = m then orient p * flow (2 * p) k else 0) (deg m) y = …
          simp only [ev, sum_mul]; rw [sum_comm]
          --> ⊢ ∑ y_1 ∈ range (2 * Q), ∑ x ∈ range (deg m), (if sec y_1 = m then orient y_1 * flow (2 * y_1) x else 0) * y ^ x = ∑ p ∈ range (2 * Q), if sec p = m then orient p * ∑ i ∈ range (deg m), flow (2 * p) i * y ^ i else 0
          refine sum_congr rfl fun p _ => ?_
          --> p : ℕ;  x✝ : p ∈ range (2 * Q)
          --> ⊢ ∑ x ∈ range (deg m), (if sec p = m then orient p * flow (2 * p) x else 0) * y ^ x = …
          split_ifs <;> simp [mul_sum, mul_assoc]
        exact h.div 1 one_lt_two (nullRB m) (funext fun _ => (if_neg one_ne_zero).symm)
          (residue m) (abs_le_of (abs_add_le' h1 h2) (by rw [h3, sum_sub_distrib, ← mul_sum]; ring) rfl)
      --> hy : 1 ≤ yy m (S.E i)  ⊢ … ≤ residueHigh m * Real.exp (gamma * rad m * (yy m (S.E i) - 1))
      · rw [residueHigh, add_mul, sum_mul]
        --> ⊢ … ≤ Numerics.mult m * (1 + |center|) * … + ∑ i_1 ∈ range (2 * Q), (if sec i_1 = m then farNorm i_1 * ruleFar (2 * i_1) else 0) * Real.exp (gamma * rad m * (yy m (S.E i) - 1))
        refine abs_add_le' (hs.trans (le_mul_of_one_le_right ((abs_nonneg _).trans hs) (Real.one_le_exp
          (mul_nonneg (mul_pos hγ g.r_pos).le (by linarith))))) ((abs_sum_le_sum_abs _ _).trans (sum_le_sum fun p hp => ?_))
        --> p : ℕ;  hp : p ∈ range (2 * Q)
        --> ⊢ |orient p * ((P p).own i * U p i)| ≤ (if sec p = m then farNorm p * ruleFar (2 * p) else 0) * …
        rw [mem_range] at hp
        --> hp : p < 2 * Q
        split_ifs with e
        --> e : sec p = m  ⊢ |orient p * ((P p).own i * U p i)| ≤ farNorm p * ruleFar (2 * p) * …
        · subst e
          --> hi : S.sec i = sec p;  hs : |mult (sec p) * (S.ζ i - center)| ≤ mult (sec p) * (1 + |center|)
          --> hl : lam ↑(sec p) - F ≤ S.E i;  hm : sec p < M;  g : Good (sec p);  hy : 1 ≤ yy (sec p) (S.E i)
          --> ⊢ |orient p * ((P p).own i * U p i)| ≤ farNorm p * ruleFar (2 * p) * Real.exp (gamma * rad (sec p) * (yy (sec p) (S.E i) - 1))
          rw [U1 p hp i hi, abs_mul, orient, abs_neg_one_pow, one_mul]
          --> ⊢ |(P p).own i * ruleVal (2 * p) (yy (sec p) (S.E i)) (S.ζ i)| ≤ …
          exact far p hp _ i _ (by omega) hy (.inl rfl)
        --> e : ¬sec p = m
        --> ⊢ |orient p * ((P p).own i * U p i)| ≤ 0 * Real.exp (gamma * rad m * (yy m (S.E i) - 1))
        · simp [U0 p i (by omega)]
    --> hm : M ≤ m
    · rw [sum_eq_zero fun p hp => by simp [U0 p i (by have := hsec p (mem_range.1 hp); omega)], add_zero]
      --> ⊢ |mult m * (S.ζ i - center)| ≤ (residueCost + tailCost) * Real.exp (gamma * S.E i)
      refine hs.trans (le_trans ?_ (mul_le_mul_of_nonneg_right (le_add_of_nonneg_left (sum_nonneg fun _ _ => cost_nonneg ..)) (Real.exp_pos _).le))
      --> ⊢ mult m * (1 + |center|) ≤ tailCost * Real.exp (gamma * S.E i)
      rw [tailCost, mul_assoc, ← Real.exp_add]
      --> ⊢ mult m * (1 + |center|) ≤ 2 * (1 + |center|) * Real.exp (-gamma * (Numerics.lam ↑M - F) + gamma * S.E i)
      refine le_trans (mul_le_mul_of_nonneg_right ((le_abs_self _).trans (Moments.mult_le m)) (by positivity))
        (le_mul_of_one_le_right (by positivity) (Real.one_le_exp ?_))
      --> ⊢ 0 ≤ -gamma * (Numerics.lam ↑M - F) + gamma * S.E i
      have : Numerics.lam M ≤ lam m := by unfold lam Numerics.lam; /-> ⊢ ↑M * (↑M + 1) ≤ ↑m * (↑m + 1) -/ gcongr
      nlinarith
  --> p : ℕ;  hp : p < 2 * Q;  i : S.σ
  --> ⊢ |(P p).own i * V p i - (P p).tilt beta i * U p i| ≤ cost (sec p) (slackLow p) (slackHigh p) * Real.exp ((beta - theta) * S.E i)
  · by_cases hi : S.sec i = sec p
    --> hi : S.sec i = sec p
    · have g := hg _ (hsec p hp)
      --> g : Good (sec p)
      rw [U1 p hp i hi, V1 p hp i hi]
      --> ⊢ |(P p).own i * ruleVal (2 * p + 1) (yy (sec p) (S.E i)) (S.ζ i) - (P p).tilt beta i * ruleVal (2 * p) (yy (sec p) (S.E i)) (S.ζ i)| ≤ …
      refine g.cost hθ (hi ▸ S.low i) (fun hy => ?_) fun hy => ?_
      --> hy : |yy (sec p) (S.E i)| ≤ 1  ⊢ |Real.exp (-beta * S.E i) * (… - …)| ≤ slackLow p
      · have h := g.low S hi hy
        --> h : Low (sec p) (yy (sec p) (S.E i)) (S.ζ i)
        obtain ⟨h1, h2⟩ := (hP p hp).near i h.toNear
        --> h1 : |Real.exp (-beta * S.E i) * (P p).own i - (P p).up beta i| ≤ nearErr p
        --> h2 : |Real.exp (-beta * S.E i) * (P p).tilt beta i| ≤ nearErr p
        rw [(hP p hp).up] at h1
        --> h1 : |… - (fun i => ev (poly p 0) (polyLen (sec p)) (yy (sec p) (S.E i))) i| ≤ nearErr p
        rw [mul_sub, ← mul_assoc _ ((P p).tilt _ _)]
        --> ⊢ |Real.exp (-beta * S.E i) * ((P p).own i * …) - Real.exp (-beta * S.E i) * (P p).tilt beta i * …| ≤ slackLow p
        exact (abs_sub _ _).trans (add_le_add (h.div 1 one_lt_two (nullRB (sec p)) (funext fun _ => (if_neg one_ne_zero).symm)
          (flow (2 * p + 1)) (abs_le_of (h.flow (j := 2 * p + 1) (by omega) (hlen p hp) h1) (by ring) rfl))
          (abs_mul_le h2 (h.rule _)))
      --> hy : 1 ≤ yy (sec p) (S.E i)
      --> ⊢ … ≤ slackHigh p * Real.exp (gamma * rad (sec p) * (yy (sec p) (S.E i) - 1))
      · exact (abs_sub _ _).trans ((add_le_add (far p hp _ i _ (by omega) hy (.inl rfl)) (far p hp _ i _ (by omega) hy (.inr rfl))).trans
          (add_mul _ _ _).ge)
    --> hi : ¬S.sec i = sec p
    · simpa [U0 p i hi, V0 p i hi] using mul_nonneg (cost_nonneg (sec p) (slackLow p) (slackHigh p)) (Real.exp_pos ((beta - theta) * S.E i)).le

lemma ends (h : Facts) : 0 < F ∧ 0 < T ∧ lower ≤ center - error ∧ center + error < upper :=
  ⟨h.1.1, h.1.2.1, h.2.2.2.2.2.2.2.2.1⟩

end Rotor
end

/-! ## The bounds -/

theorem Rotor.bounds (h : Facts) (hF : field = Numerics.F) (hT : temperature = Numerics.T) {lo hi : ℝ}
    (hlo : Numerics.lower = lo) (hhi : Numerics.upper = hi) : Claim lo ∧ ¬Claim hi := by
  obtain ⟨F0, T0, h1, h2⟩ := Rotor.ends h
  --> F0 : 0 < Numerics.F;  T0 : 0 < Numerics.T;  h1 : Numerics.lower ≤ Numerics.center - Numerics.error
  --> h2 : Numerics.center + Numerics.error < Numerics.upper
  refine Rotor.claims (hF ▸ F0) (hT ▸ T0) ?_
  --> ⊢ ∀ (S : States field), lo ≤ S.mean (1 / temperature) ∧ S.mean (1 / temperature) < hi
  rw [hF, hT]
  --> ⊢ ∀ (S : States Numerics.F), lo ≤ S.mean (1 / Numerics.T) ∧ S.mean (1 / Numerics.T) < hi
  intro S
  --> S : States Numerics.F
  have h3 : |S.mean (1 / Numerics.T) - Numerics.center| ≤ Numerics.error := Rotor.certified h (S.moments F0)
  rw [abs_le] at h3
  --> h3 : -Numerics.error ≤ … ∧ S.mean (1 / Numerics.T) - Numerics.center ≤ Numerics.error
  constructor <;> linarith [h3.1, h3.2]

theorem main : Facts → Claim (0.53860033850131223268428180777851314852116441719499748545232654525354768732626679285249847907909245912406268443609512755225424029495320984845048129941651117289351739025707326198072490902827176028226581653261519309882712128240072003384672358685196434266924500426282501410978333247830501562006165550912775634564043932022352146453863832567624928708906978648786859620186487581591790829325179384484955165977930260130971980581306582440658649665274103746158147358209391427615052225960561088378414168923322310926663482133553083100880040531141527840995691093025180621240167593718782621485730270240045715976604182353841277376389847176974346793794967759911608856071400255124939417428285026368632163459194861867767522225754726205353493565341126806792593942380156314455816877683444337004435213537190394726764007102430701224746806687675653040592981884816773535038631323105698303292360760697596019499475031514155334178367277341730576835121210164693539062819714891440918809304058719953166025380765848457270579853734712295250358846068814698565097874007502408738424604373241458201330399357807823265416238908531108858208720315248366123684523151350792374275457092481776997406866510663695476416360030657703093653649759186609604800290635237388305741562344883164228211546839926425213909533711994075945412401358894919349923760856327811078697723474670982162623828619845773411175948774667273093392021152962051161541931682576060625539097070682479689662800159442344803807308193396788436191596856491022491350552417231429467439511693296858377382019592361849639561914887870174195860540378056101763602554242945093293336948737707970601414932009439435207138292712531802735028088992037157246393987959280261038964340676732349083430237178344358642870135062914986620323798799070384105107993111309472039461200101284302111362626253719905460863335823816811061238330939071927963337746317102532156462595106462135479574217442145526730396198512515130879230226435213410856767917010645229758934087810016395691935147016399921867511555999598902255347691319612866945983862826854791479417547224900617119784501220015430143863542512723392335956102647113412877073272535059337636763701903402891719229793185770905248401824817963808472104336421827818869342964897138265711883503988532849754523993039801253508313164636281446953397197711018922856648369909887096682142031166959981233166227257563479275643604837800206357740946945808964449806061937433427398184445718549914318603139157627455594949470809892261908537025500323464896874245081025905141) ∧ ¬Claim (0.53860033850131223268428180777851314852116441719499748545232654525354768732626679285249847907909245912406268443609512755225424029495320984845048129941651117289351739025707326198072490902827176028226581653261519309882712128240072003384672358685196434266924500426282501410978333247830501562006165550912775634564043932022352146453863832567624928708906978648786859620186487581591790829325179384484955165977930260130971980581306582440658649665274103746158147358209391427615052225960561088378414168923322310926663482133553083100880040531141527840995691093025180621240167593718782621485730270240045715976604182353841277376389847176974346793794967759911608856071400255124939417428285026368632163459194861867767522225754726205353493565341126806792593942380156314455816877683444337004435213537190394726764007102430701224746806687675653040592981884816773535038631323105698303292360760697596019499475031514155334178367277341730576835121210164693539062819714891440918809304058719953166025380765848457270579853734712295250358846068814698565097874007502408738424604373241458201330399357807823265416238908531108858208720315248366123684523151350792374275457092481776997406866510663695476416360030657703093653649759186609604800290635237388305741562344883164228211546839926425213909533711994075945412401358894919349923760856327811078697723474670982162623828619845773411175948774667273093392021152962051161541931682576060625539097070682479689662800159442344803807308193396788436191596856491022491350552417231429467439511693296858377382019592361849639561914887870174195860540378056101763602554242945093293336948737707970601414932009439435207138292712531802735028088992037157246393987959280261038964340676732349083430237178344358642870135062914986620323798799070384105107993111309472039461200101284302111362626253719905460863335823816811061238330939071927963337746317102532156462595106462135479574217442145526730396198512515130879230226435213410856767917010645229758934087810016395691935147016399921867511555999598902255347691319612866945983862826854791479417547224900617119784501220015430143863542512723392335956102647113412877073272535059337636763701903402891719229793185770905248401824817963808472104336421827818869342964897138265711883503988532849754523993039801253508313164636281446953397197711018922856648369909887096682142031166959981233166227257563479275643604837800206357740946945808964449806061937433427398184445718549914318603139157627455594949470809892261908537025500323464896874245081027281311) :=
  fun h => Rotor.bounds h (by norm_num [field, Numerics.F, Numerics.num, Numerics.den]) (by norm_num [temperature, Numerics.T]) rfl rfl
```
